# Hooke's atom with four electrons: bounds proved in Lean

## Problem

I want a rigorous lower bound on the ground-state energy of Hooke's atom, or harmonium, with four electrons. They move in three dimensions and are held by a spring in place of a nucleus, so that in atomic units H = ∑ (-∇² + ω²r²)/2 plus the repulsion 1/r of each pair, with ω = 0.5. It is a model of a spherical quantum dot, and a test for theories of electron correlation. Two of the electrons are in an open p shell, and the ground state is a triplet, as Hund's rule says, but the bound must hold for every spin. The known value, from my own variational calculation, is 6.3489 hartree.

For this problem, please use inequalities of the kind of Hall and Post's, which bound the energy by those of systems with fewer particles, and give the tightest bound that they can give.

## Result

The exact value is between 6.34882960849530719 and 6.34882960849586760. The bounds differ by 8.8e-14 of the upper one. The known value quoted above is only approximate. The proof may go beyond the method asked for, which alone could give a much weaker bound.

## The claim in Lean 4

```lean
import Mathlib

open MeasureTheory

abbrev Space := EuclideanSpace ℝ (Fin 3)

/-- The number of electrons. -/
abbrev electrons : ℕ := 4

/-- The frequency of the harmonic potential. -/
noncomputable def frequency : ℝ := 0.5

/-- The potential energy of electrons at `x`. -/
noncomputable def potential {N : ℕ} (x : Fin N → Space) : ℝ :=
  ∑ i, ((∑ j ∈ Finset.Iio i, 1 / ‖x i - x j‖) + frequency ^ 2 * ‖x i‖ ^ 2 / 2)

noncomputable def kinetic {N : ℕ} (ψ : (Fin N → Space) → ℝ) (x : Fin N → Space) : ℝ :=
  ∑ i, ∑ k, fderiv ℝ ψ x (Pi.single i (EuclideanSpace.single k 1)) ^ 2 / 2

/-- Every state of `N` electrons, of which the first `up` have spin up, has energy at least `E`. -/
def EnergyAtLeast (N up : ℕ) (E : ℝ) : Prop :=
  ∀ ψ : (Fin N → Space) → ℝ, ContDiff ℝ (⊤ : ℕ∞) ψ → HasCompactSupport ψ →
    (∀ i j : Fin N, i ≠ j → (i.val < up ↔ j.val < up) → ∀ x, ψ (x ∘ Equiv.swap i j) = -ψ x) →
    E * ∫ x, ψ x ^ 2 ≤ ∫ x, (kinetic ψ x + potential x * ψ x ^ 2)

/-- Half of the electrons, rounded down, have spin up. Every spin multiplet has such a member. -/
def Claim (bound : ℝ) : Prop :=
  EnergyAtLeast electrons (electrons / 2) bound
```

## Numerical facts

These assertions were checked in ball arithmetic. The proof assumes them, as the proposition `Facts` about exact real numbers, with their definitions in the namespace `Numerics`. A body of `...` stands for an array in the certificate.

```python
bits = 128
count = 4
omega = 0.5
lower = 6.34882960849530719
upper = 6.34882960849586760

# The number of electrons is read from the data, so that Lean never unfolds it.  The last line checks it.
def particles() -> Nat: ...
N = particles()

# In units of the basis frequency, the Hamiltonian is a constant, plus the quanta, plus coupling/r + spring r^2 for each pair.
# A "case" c is one Hall-Post decomposition of it.  Its multipliers act on the shells with fewer than top(c) quanta.
def ncases() -> Nat: ...
def top(c: Nat) -> Nat: ...
def coupling(c: Nat) -> Real: ...
def spring(c: Nat) -> Real: ...
def target(c: Nat) -> Real: ...
def alpha(c: Nat) -> Real: ...
def beta(c: Nat) -> Real: ...
def gamma(c: Nat) -> Real: ...
def delta(c: Nat) -> Real: ...
def kappa(c: Nat) -> Real: ...
def fermi() -> Nat: ...

# Above those shells, a pair with n quanta, whose spectators have j, gets this share of (quanta - target).
def portion(c: Nat, j: Nat, n: Nat) -> Real:
    return alpha(c) * n + beta(c) * (j + n) + delta(c) * (-1) ** n - gamma(c)

filling = real(N) * fermi() - 2 * sum(real(fermi() - (x + y + z)) for x in range(fermi()) for y in range(fermi()) for z in range(fermi()))
exchange = N // 2 + (N - real(N // 2) ** 2 - (real(N) - N // 2) ** 2) / 2
npairs = N * (real(N) - 1) / 2

# The two-body problem.  Its Hermite functions come in 8 blocks, by their parities.
def L() -> Nat: ...
def norb() -> Nat: ...
def nprobe() -> Nat: ...
def orbital(b: Nat, u: Nat, k: Nat) -> Nat: ...
def place(x: Nat, y: Nat, z: Nat) -> Nat: ...
def inverse(b: Nat, u: Nat, v: Nat) -> Real: ...
def probe(k: Nat, b: Nat, w: Nat, l: Nat) -> Nat: ...
def above(k: Nat, b: Nat, w: Nat) -> Nat: ...
def below(k: Nat, b: Nat, w: Nat) -> Nat: ...
def W(c: Nat, j: Nat, b: Nat, u: Nat, v: Nat) -> Real: ...

assert all(0 <= alpha(c) and 0 <= beta(c) and 0 <= delta(c) and 0 <= kappa(c) and 0 <= coupling(c) and 0 <= spring(c) and top(c) <= L()
           and alpha(c) * N / 2 + beta(c) * npairs + kappa(c) <= 1
           and target(c) <= gamma(c) * npairs + kappa(c) * filling - delta(c) * exchange
           and gamma(c) + delta(c) <= (alpha(c) + beta(c)) * L() for c in range(ncases()))

def block(x: Nat, y: Nat, z: Nat) -> Nat:
    return x % 2 + 2 * (y % 2) + 4 * (z % 2)

assert all(all(orbital(b, u, k) < L() for k in range(3)) and block(orbital(b, u, 0), orbital(b, u, 1), orbital(b, u, 2)) == b
           and place(orbital(b, u, 0), orbital(b, u, 1), orbital(b, u, 2)) == u for b in range(8) for u in range(norb()))
assert all(L() <= x + y + z or (place(x, y, z) < norb() and orbital(block(x, y, z), place(x, y, z), 0) == x
           and orbital(block(x, y, z), place(x, y, z), 1) == y and orbital(block(x, y, z), place(x, y, z), 2) == z)
           for x in range(L()) for y in range(L()) for z in range(L()))
assert all(above(k, b, w) < norb() and below(k, b, w) < norb() and place(probe(k, b, w, 0), probe(k, b, w, 1), probe(k, b, w, 2)) == w
           and all(orbital(b, above(k, b, w), l) == (probe(k, b, w, k) + 1 if l == k else probe(k, b, w, l)) for l in range(3))
           and (probe(k, b, w, k) == 0
                or all(orbital(b, below(k, b, w), l) == (probe(k, b, w, k) - 1 if l == k else probe(k, b, w, l)) for l in range(3)))
           for k in range(3) for b in range(8) for w in range(nprobe()))

# The integral of two Hermite functions and exp(-s x^2/2) is the sum of P(n, m, a) (1 + s)^(-a - 1/2).
@table(L(), L(), L())
def P(n: Nat, m: Nat, a: Nat) -> Real:
    return (((1 if a == 0 else 0) if m == 0 else
             (0 if m == 1 else sqrt(m - 1) * ((0 if a == 0 else P(n, m - 2, a - 1)) - P(n, m - 2, a))) / sqrt(m)) if n == 0 else
            ((0 if n == 1 else sqrt(n - 1) * ((0 if a == 0 else P(n - 2, m, a - 1)) - P(n - 2, m, a)))
             + (0 if m == 0 else sqrt(m) * (0 if a == 0 else P(n - 1, m - 1, a - 1)))) / sqrt(n))

@table(3 * L())
def rho0(d: Nat) -> Real:
    return sqrt(2 / pi) * (2 * real(d) + 2) * prod((2 * real(k) + 2) / (2 * real(k) + 3) for k in range(d))

@table(L(), L(), 2 * L())
def rho1(n: Nat, m: Nat, d: Nat) -> Real:
    return sum(P(n, m, a) * rho0(d + a) for a in range(L()))

@table(L(), L(), L(), L(), L())
def rho2(n: Nat, m: Nat, n2: Nat, m2: Nat, d: Nat) -> Real:
    return sum(P(n, m, a) * rho1(n2, m2, d + a) for a in range(L()))

# The matrix of rho = r / sqrt(2).
@table(8, norb(), norb())
def rho(b: Nat, u: Nat, v: Nat) -> Real:
    return sum(P(orbital(b, u, 0), orbital(b, v, 0), a) * rho2(orbital(b, u, 1), orbital(b, v, 1), orbital(b, u, 2), orbital(b, v, 2), a) for a in range(L()))

@table(8, norb(), norb())
def defect(b: Nat, u: Nat, v: Nat) -> Real:
    return (2 if u == v else 0) - sum(rho(b, u, w) * inverse(b, w, v) for w in range(norb()))

# Operators of finite rank below 1/rho and rho^2.
@table(8, norb(), norb())
def coulomb(b: Nat, u: Nat, v: Nat) -> Real:
    return sum(inverse(b, w, u) * defect(b, w, v) for w in range(norb()))

@table(3, 8, nprobe(), norb())
def ladder(k: Nat, b: Nat, w: Nat, u: Nat) -> Real:
    return (sqrt(probe(k, b, w, k) + 1) if u == above(k, b, w) else 0) + (sqrt(probe(k, b, w, k)) if u == below(k, b, w) else 0)

@table(8, norb(), norb())
def hooke(b: Nat, u: Nat, v: Nat) -> Real:
    return sum(ladder(k, b, w, u) * ladder(k, b, w, v) for k in range(3) for w in range(nprobe()))

def level(b: Nat, u: Nat) -> Nat:
    return orbital(b, u, 0) + orbital(b, u, 1) + orbital(b, u, 2)

root2 = sqrt(2)

# The two-body inequalities.
assert all(psd(norb(), lambda u, v: ((0 if j + level(b, u) < top(c) else portion(c, j, level(b, u))) if u == v else 0)
               + coupling(c) / root2 * coulomb(b, u, v) + 2 * spring(c) * hooke(b, u, v)
               - (W(c, j, b, u, v) if j + level(b, u) < top(c) and j + level(b, v) < top(c) else 0))
           for c in range(ncases()) for j in range(top(c) + 1) for b in range(8))

# All the products of Hermite functions in the low shells.  No Coulomb integral appears from here to the end of this part.
def nrows(c: Nat) -> Nat: ...
def topmost() -> Nat: ...
def occ(p: Nat, i: Nat, k: Nat) -> Nat: ...
def binom(n: Nat, k: Nat) -> Nat: ...

def degree(p: Nat) -> Nat:
    return sum(occ(p, i, 0) + occ(p, i, 1) + occ(p, i, 2) for i in range(N))

# The number of row p, after a quantum is added to coordinate more.
def number(p: Nat, more: Nat) -> Nat:
    return sum(binom(sum(occ(p, u // 3, u % 3) for u in range(t + 1)) + (t + 1 if more <= t else t), t + 1) for t in range(3 * N))

assert all((top(c) == 0 or (0 < nrows(c) and degree(0) == 0)) and
           all(degree(p) < top(c) and number(p, 3 * N) == p and (top(c) <= degree(p) + 1 or
               all(number(p, 3 * i + k) < nrows(c) and
                   all(occ(number(p, 3 * i + k), j, l) == occ(p, j, l) + (1 if j == i and l == k else 0) for j in range(N) for l in range(3))
                   for i in range(N) for k in range(3)))
               for p in range(nrows(c))) for c in range(ncases()))

@table(topmost(), topmost(), topmost())
def bracket(a: Nat, b: Nat, m: Nat) -> Real:
    return (sum((choose(a, p) * choose(b, q) * (-1) ** (a - p) if p + q == m else 0) for p in range(a + 1) for q in range(b + 1))
            * (sqrt(factorial(a + b - m)) * sqrt(factorial(m))) / (sqrt(factorial(a)) * sqrt(factorial(b)) * sqrt(2) ** (a + b)))

def bracket3(p: Nat, i: Nat, j: Nat, x: Nat, y: Nat, z: Nat) -> Real:
    return bracket(occ(p, i, 0), occ(p, j, 0), x) * bracket(occ(p, i, 1), occ(p, j, 1), y) * bracket(occ(p, i, 2), occ(p, j, 2), z)

def multiplier(c: Nat, j: Nat, x: Nat, y: Nat, z: Nat, x2: Nat, y2: Nat, z2: Nat) -> Real:
    return W(c, j, block(x, y, z), place(x, y, z), place(x2, y2, z2)) if block(x, y, z) == block(x2, y2, z2) else 0

def both(p: Nat, i: Nat, j: Nat, k: Nat) -> Nat:
    return occ(p, i, k) + occ(p, j, k)

def unlike(p: Nat, q: Nat, i: Nat) -> Nat:
    return 0 if occ(p, i, 0) == occ(q, i, 0) and occ(p, i, 1) == occ(q, i, 1) and occ(p, i, 2) == occ(q, i, 2) else 1

def pairterm(c: Nat, p: Nat, q: Nat, i: Nat, j: Nat) -> Real:
    return sum(bracket3(p, i, j, x, y, z) * bracket3(q, i, j, x, y, z)
               * multiplier(c, degree(p) - (both(p, i, j, 0) - x + (both(p, i, j, 1) - y) + (both(p, i, j, 2) - z)),
                            both(p, i, j, 0) - x, both(p, i, j, 1) - y, both(p, i, j, 2) - z,
                            both(q, i, j, 0) - x, both(q, i, j, 1) - y, both(q, i, j, 2) - z)
               for x in range(both(p, i, j, 0) + 1) for y in range(both(p, i, j, 1) + 1) for z in range(both(p, i, j, 2) + 1)
               ) if sum((0 if l == i or l == j else unlike(p, q, l)) for l in range(N)) == 0 else 0

# A sector has given parities, perhaps a sign tau under reversing the electrons' order, and perhaps one coefficient that vanishes.
# In it, row p has the coefficient phase(s, p) times that of the first member of its orbit.  "move" says why.
def nsectors() -> Nat: ...
def caseof(s: Nat) -> Nat: ...
def parity(s: Nat, k: Nat) -> Nat: ...
def tau(s: Nat) -> Real: ...
def dropped(s: Nat) -> Nat: ...
def bonus(s: Nat) -> Real: ...  # What the reserved part of the repulsion adds to the five lowest shells.
def norbits(s: Nat) -> Nat: ...
def members(s: Nat, a: Nat) -> Nat: ...
def member(s: Nat, a: Nat, g: Nat) -> Nat: ...
def orbit(s: Nat, p: Nat) -> Nat: ...
def seat(s: Nat, p: Nat) -> Nat: ...
def phase(s: Nat, p: Nat) -> Real: ...
def move(s: Nat, p: Nat) -> Nat: ...
def partner(s: Nat, p: Nat) -> Nat: ...
def steps(s: Nat, p: Nat) -> Nat: ...
def swap1(s: Nat, p: Nat) -> Nat: ...
def swap2(s: Nat, p: Nat) -> Nat: ...

def character(s: Nat, p: Nat) -> Real:
    return tau(s) if move(s, p) == 2 else -1

assert all(caseof(s) < ncases() and
           all((phase(s, p) == 1 and member(s, orbit(s, p), 0) == p) if move(s, p) == 0 else
               (phase(s, p) == 0 and (p == dropped(s) or sum((sum(occ(p, i, k) for i in range(N)) + parity(s, k)) % 2 for k in range(3)) != 0))
               if move(s, p) == 1 else
               ((tau(s) != 0 and all(occ(partner(s, p), i, k) == occ(p, N - (i + 1), k) for i in range(N) for k in range(3))) if move(s, p) == 2 else
                (swap1(s, p) < N and swap2(s, p) < swap1(s, p) and (swap1(s, p) < N // 2 or N // 2 <= swap2(s, p)) and
                 all(occ(partner(s, p), i, k) == occ(p, swap2(s, p) if i == swap1(s, p) else swap1(s, p) if i == swap2(s, p) else i, k)
                     for i in range(N) for k in range(3))))
               and (((partner(s, p) < nrows(caseof(s)) and steps(s, partner(s, p)) < steps(s, p))
                     and orbit(s, partner(s, p)) == orbit(s, p) and phase(s, partner(s, p)) == character(s, p) * phase(s, p))
                    or (partner(s, p) == p and character(s, p) != 1 and phase(s, p) == 0))
               for p in range(nrows(caseof(s)))) and
           all(phase(s, p) == 0 or (orbit(s, p) < norbits(s) and seat(s, p) < members(s, orbit(s, p)) and member(s, orbit(s, p), seat(s, p)) == p)
               for p in range(nrows(caseof(s)))) and
           all(member(s, a, g) < nrows(caseof(s)) and orbit(s, member(s, a, g)) == a and seat(s, member(s, a, g)) == g
               for a in range(norbits(s)) for g in range(members(s, a)))
           for s in range(nsectors()))

def element(s: Nat, p: Nat, q: Nat) -> Real:
    return 0 if 2 < sum(unlike(p, q, l) for l in range(N)) else phase(s, p) * phase(s, q) * (
        (degree(p) - target(caseof(s)) if p == q else 0) + sum(pairterm(caseof(s), p, q, i, j) for i in range(N) for j in range(i))
        + (bonus(s) if p == q and degree(p) < 5 else 0))

# For fermions, the multipliers and the low shells' quanta add up to at least the target.
# (The two short loops leave the cores to each matrix.)
assert all(nsectors() <= 4 * s + t or
           psd(norbits(4 * s + t), lambda a, b: sum(element(4 * s + t, member(4 * s + t, a, g), member(4 * s + t, b, h))
                                                    for g in range(members(4 * s + t, a)) for h in range(members(4 * s + t, b))))
           for s in range(nsectors() // 4 + 1) for t in range(4))

# ---- One more multiplier, in the sector of the triplet ground state of four electrons ----
# It is a sum of correlated Gaussians with three spin components.  Each integral below has the distance of only one pair.
def ng() -> Nat: ...
def width(i: Nat, k: Nat) -> Real: ...
def weight(i: Nat, s: Nat, a: Nat) -> Real: ...
def shift() -> Real: ...

strength = sqrt(2 / omega)
elow = lower / omega - 6
ehigh = upper / omega - 6
offset = 6 * shift() - elow - 9 / 2
third = sqrt(2 / pi) / 3
reserve = strength - coupling(caseof(7))

# Sector 7 holds the ground state, and sectors 11 and 13 are its rotations.
assert 16 <= nsectors() and ehigh <= target(caseof(7)) and 0 < reserve and lower <= upper and bonus(7) <= 1.258 * reserve and 5 <= top(caseof(7)) and all(
    parity(s, 0) == s // 2 % 2 and parity(s, 1) == s // 4 % 2 and parity(s, 2) == s // 8 and tau(s) == (-1) ** (s % 2)
    and spring(caseof(s)) == 0 and coupling(caseof(s)) <= strength and elow <= target(caseof(s))
    and (s == 7 or s == 11 or s == 13 or (bonus(s) == 0 and nrows(caseof(s)) <= dropped(s))) for s in range(16))

# The 24 permutations.  The first 4 keep the pair (0, 1).
def perm(g: Nat, i: Nat) -> Nat:
    return (5641636062506050020 if g < 8 else 9767506244600885880 if g < 16 else 14539371352771302300) // 4 ** (4 * (g % 8) + i) % 4

def jacobi(a: Nat, i: Nat) -> Real:
    return 1 if i == 0 or i == a + 1 else -1

@table(24, 3, 3)
def turn(g: Nat, a: Nat, b: Nat) -> Real:
    return sum(jacobi(a, i) * jacobi(b, perm(g, i)) for i in range(4)) / 4

@table(ng(), 24, 3, 3)
def A(i: Nat, g: Nat, a: Nat, b: Nat) -> Real:
    return sum(turn(g, c, a) * width(i, c if c == d else c + d + 2) * turn(g, d, b) for c in range(3) for d in range(3))

@table(ng(), 24, 3, 3)
def C(i: Nat, g: Nat, a: Nat, b: Nat) -> Real:
    return sum(turn(g, c, a) * weight(i, c, d) * turn(g, d, b) for c in range(3) for d in range(3))

# The shifted oscillator turns the prefactor C into C times the quadratic form B, plus E.
@table(ng(), 4, 6)
def B(i: Nat, g: Nat, k: Nat) -> Real:
    return (1 / 4 - (A(i, g, 0, 0) * A(i, g, 0, 0) + A(i, g, 0, 1) * A(i, g, 0, 1) + A(i, g, 0, 2) * A(i, g, 0, 2)) if k == 0 else
            1 / 4 - (A(i, g, 0, 1) * A(i, g, 0, 1) + A(i, g, 1, 1) * A(i, g, 1, 1) + A(i, g, 1, 2) * A(i, g, 1, 2)) if k == 1 else
            1 / 4 - (A(i, g, 0, 2) * A(i, g, 0, 2) + A(i, g, 1, 2) * A(i, g, 1, 2) + A(i, g, 2, 2) * A(i, g, 2, 2)) if k == 2 else
            -(A(i, g, 0, 0) * A(i, g, 0, 1) + A(i, g, 0, 1) * A(i, g, 1, 1) + A(i, g, 0, 2) * A(i, g, 1, 2)) if k == 3 else
            -(A(i, g, 0, 0) * A(i, g, 0, 2) + A(i, g, 0, 1) * A(i, g, 1, 2) + A(i, g, 0, 2) * A(i, g, 2, 2)) if k == 4 else
            -(A(i, g, 0, 1) * A(i, g, 0, 2) + A(i, g, 1, 1) * A(i, g, 1, 2) + A(i, g, 1, 2) * A(i, g, 2, 2)))

@table(ng(), 4, 3, 3)
def E(i: Nat, g: Nat, s: Nat, a: Nat) -> Real:
    return (5 * (A(i, g, 0, 0) + A(i, g, 1, 1) + A(i, g, 2, 2)) + offset) * C(i, g, s, a) - 2 * (
        A(i, g, 0, a) * C(i, g, s, 0) + A(i, g, min(a, 1), max(a, 1)) * C(i, g, s, 1) + A(i, g, a, 2) * C(i, g, s, 2))

assert all(0 < A(i, g, 0, 0) and 0 < A(i, g, 0, 0) * A(i, g, 1, 1) - A(i, g, 0, 1) * A(i, g, 0, 1)
           and 0 < A(i, g, 0, 0) * (A(i, g, 1, 1) * A(i, g, 2, 2) - A(i, g, 1, 2) * A(i, g, 1, 2))
           + A(i, g, 0, 1) * (A(i, g, 0, 2) * A(i, g, 1, 2) - A(i, g, 0, 1) * A(i, g, 2, 2))
           + A(i, g, 0, 2) * (A(i, g, 0, 1) * A(i, g, 1, 2) - A(i, g, 0, 2) * A(i, g, 1, 1)) for i in range(ng()) for g in range(24))

# The moments of degrees 2 and 4 of r times the remainder, against the oscillator's ground state, nearly vanish.
def tolerance() -> Real: ...

def pick(s: Nat, w: Nat, t: Nat, a: Nat) -> Real:
    return 1 if t == s and a == w else 0

@table(3, 3, 3, 3)
def spot(x: Nat, y: Nat, a: Nat, b: Nat) -> Real:
    return (pick(x, y, a, b) + pick(x, y, b, a)) / 2

def UC(s: Nat, w: Nat, j: Nat, g: Nat, a: Nat, b: Nat) -> Real:
    return pick(s, w, 0, a) * C(j, g, 0, b) + pick(s, w, 1, a) * C(j, g, 1, b) + pick(s, w, 2, a) * C(j, g, 2, b)

def UE(s: Nat, w: Nat, j: Nat, g: Nat, a: Nat, b: Nat) -> Real:
    return pick(s, w, 0, a) * E(j, g, 0, b) + pick(s, w, 1, a) * E(j, g, 1, b) + pick(s, w, 2, a) * E(j, g, 2, b)

def ker2u(s: Nat, w: Nat, j: Nat, g: Nat) -> Real:
    a = 1 / 2 + A(j, g, 0, 0)
    b = 1 / 2 + A(j, g, 1, 1)
    c = 1 / 2 + A(j, g, 2, 2)
    d = 0 + A(j, g, 0, 1)
    e = 0 + A(j, g, 0, 2)
    f = 0 + A(j, g, 1, 2)
    Ja = b * c - f * f
    Jb = a * c - e * e
    Jc = a * b - d * d
    Jd = e * f - d * c
    Je = d * f - e * b
    Jf = d * e - f * a
    D = a * Ja + d * Jd + e * Je
    m = Jb + Jc + 2 * Jf
    Ga = UC(s, w, j, g, 0, 0)
    Gb = UC(s, w, j, g, 1, 1)
    Gc = UC(s, w, j, g, 2, 2)
    Gd = UC(s, w, j, g, 0, 1) + UC(s, w, j, g, 1, 0)
    Ge = UC(s, w, j, g, 0, 2) + UC(s, w, j, g, 2, 0)
    Gf = UC(s, w, j, g, 1, 2) + UC(s, w, j, g, 2, 1)
    k1 = (Ga * a + Gb * b + Gc * c + Gd * d + Ge * e + Gf * f) / (D * D * sqrt(D))
    k2 = (4 * (Ga * a + Gb * b + Gc * c + Gd * d + Ge * e + Gf * f) / D - (Gb + Gc + Gf) / m) * sqrt(m) / (D * D)
    return strength * k1 - shift() * (2 * third) * k2

def ker2w(s: Nat, w: Nat, j: Nat, g: Nat) -> Real:
    a = 1 / 2 + A(j, g, 0, 0)
    b = 1 / 2 + A(j, g, 1, 1)
    c = 1 / 2 + A(j, g, 2, 2)
    d = 0 + A(j, g, 0, 1)
    e = 0 + A(j, g, 0, 2)
    f = 0 + A(j, g, 1, 2)
    Ja = b * c - f * f
    Jb = a * c - e * e
    Jc = a * b - d * d
    Jd = e * f - d * c
    Je = d * f - e * b
    Jf = d * e - f * a
    D = a * Ja + d * Jd + e * Je
    m = Jb + Jc + 2 * Jf
    Ga = UC(s, w, j, g, 0, 0)
    Gb = UC(s, w, j, g, 1, 1)
    Gc = UC(s, w, j, g, 2, 2)
    Gd = UC(s, w, j, g, 0, 1) + UC(s, w, j, g, 1, 0)
    Ge = UC(s, w, j, g, 0, 2) + UC(s, w, j, g, 2, 0)
    Gf = UC(s, w, j, g, 1, 2) + UC(s, w, j, g, 2, 1)
    Ha = UE(s, w, j, g, 0, 0)
    Hb = UE(s, w, j, g, 1, 1)
    Hc = UE(s, w, j, g, 2, 2)
    Hd = UE(s, w, j, g, 0, 1) + UE(s, w, j, g, 1, 0)
    He = UE(s, w, j, g, 0, 2) + UE(s, w, j, g, 2, 0)
    Hf = UE(s, w, j, g, 1, 2) + UE(s, w, j, g, 2, 1)
    t = (Ja * B(j, g, 0) + Jb * B(j, g, 1) + Jc * B(j, g, 2) + 2 * (Jd * B(j, g, 3) + Je * B(j, g, 4) + Jf * B(j, g, 5))) / D
    p = ((a * B(j, g, 2) + B(j, g, 0) * c - 2 * e * B(j, g, 4)) + (a * B(j, g, 1) + B(j, g, 0) * b - 2 * d * B(j, g, 3)) + 2 * (d * B(j, g, 4) + B(j, g, 3) * e - f * B(j, g, 0) - B(j, g, 5) * a)) / m
    k1 = (4 * ((6 * t - p) * (Ga * a + Gb * b + Gc * c + Gd * d + Ge * e + Gf * f) - 2 * (Ga * B(j, g, 0) + Gb * B(j, g, 1) + Gc * B(j, g, 2) + Gd * B(j, g, 3) + Ge * B(j, g, 4) + Gf * B(j, g, 5))) / D - (Gb + Gc + Gf) * (4 * t + p) / m) * sqrt(m) / (D * D)
    k2 = (4 * (Ha * a + Hb * b + Hc * c + Hd * d + He * e + Hf * f) / D - (Hb + Hc + Hf) / m) * sqrt(m) / (D * D)
    return 2 * third * (k1 + k2)

def ker4u(x: Nat, y: Nat, s: Nat, w: Nat, j: Nat, g: Nat) -> Real:
    a = 1 / 2 + A(j, g, 0, 0)
    b = 1 / 2 + A(j, g, 1, 1)
    c = 1 / 2 + A(j, g, 2, 2)
    d = 0 + A(j, g, 0, 1)
    e = 0 + A(j, g, 0, 2)
    f = 0 + A(j, g, 1, 2)
    Ja = b * c - f * f
    Jb = a * c - e * e
    Jc = a * b - d * d
    Jd = e * f - d * c
    Je = d * f - e * b
    Jf = d * e - f * a
    D = a * Ja + d * Jd + e * Je
    m = Jb + Jc + 2 * Jf
    Ga = UC(s, w, j, g, 0, 0)
    Gb = UC(s, w, j, g, 1, 1)
    Gc = UC(s, w, j, g, 2, 2)
    Gd = UC(s, w, j, g, 0, 1) + UC(s, w, j, g, 1, 0)
    Ge = UC(s, w, j, g, 0, 2) + UC(s, w, j, g, 2, 0)
    Gf = UC(s, w, j, g, 1, 2) + UC(s, w, j, g, 2, 1)
    t = (Ja * spot(x, y, 0, 0) + Jb * spot(x, y, 1, 1) + Jc * spot(x, y, 2, 2) + 2 * (Jd * spot(x, y, 0, 1) + Je * spot(x, y, 0, 2) + Jf * spot(x, y, 1, 2))) / D
    p = ((a * spot(x, y, 2, 2) + spot(x, y, 0, 0) * c - 2 * e * spot(x, y, 0, 2)) + (a * spot(x, y, 1, 1) + spot(x, y, 0, 0) * b - 2 * d * spot(x, y, 0, 1)) + 2 * (d * spot(x, y, 0, 2) + spot(x, y, 0, 1) * e - f * spot(x, y, 0, 0) - spot(x, y, 1, 2) * a)) / m
    k1 = (5 * t * (Ga * a + Gb * b + Gc * c + Gd * d + Ge * e + Gf * f) - 2 * (Ga * spot(x, y, 0, 0) + Gb * spot(x, y, 1, 1) + Gc * spot(x, y, 2, 2) + Gd * spot(x, y, 0, 1) + Ge * spot(x, y, 0, 2) + Gf * spot(x, y, 1, 2))) / (D * D * sqrt(D))
    k2 = (4 * ((6 * t - p) * (Ga * a + Gb * b + Gc * c + Gd * d + Ge * e + Gf * f) - 2 * (Ga * spot(x, y, 0, 0) + Gb * spot(x, y, 1, 1) + Gc * spot(x, y, 2, 2) + Gd * spot(x, y, 0, 1) + Ge * spot(x, y, 0, 2) + Gf * spot(x, y, 1, 2))) / D - (Gb + Gc + Gf) * (4 * t + p) / m) * sqrt(m) / (D * D)
    return strength * k1 - shift() * (2 * third) * k2

def ker4w(x: Nat, y: Nat, s: Nat, w: Nat, j: Nat, g: Nat) -> Real:
    a = 1 / 2 + A(j, g, 0, 0)
    b = 1 / 2 + A(j, g, 1, 1)
    c = 1 / 2 + A(j, g, 2, 2)
    d = 0 + A(j, g, 0, 1)
    e = 0 + A(j, g, 0, 2)
    f = 0 + A(j, g, 1, 2)
    Ja = b * c - f * f
    Jb = a * c - e * e
    Jc = a * b - d * d
    Jd = e * f - d * c
    Je = d * f - e * b
    Jf = d * e - f * a
    D = a * Ja + d * Jd + e * Je
    m = Jb + Jc + 2 * Jf
    Ga = UC(s, w, j, g, 0, 0)
    Gb = UC(s, w, j, g, 1, 1)
    Gc = UC(s, w, j, g, 2, 2)
    Gd = UC(s, w, j, g, 0, 1) + UC(s, w, j, g, 1, 0)
    Ge = UC(s, w, j, g, 0, 2) + UC(s, w, j, g, 2, 0)
    Gf = UC(s, w, j, g, 1, 2) + UC(s, w, j, g, 2, 1)
    Ha = UE(s, w, j, g, 0, 0)
    Hb = UE(s, w, j, g, 1, 1)
    Hc = UE(s, w, j, g, 2, 2)
    Hd = UE(s, w, j, g, 0, 1) + UE(s, w, j, g, 1, 0)
    He = UE(s, w, j, g, 0, 2) + UE(s, w, j, g, 2, 0)
    Hf = UE(s, w, j, g, 1, 2) + UE(s, w, j, g, 2, 1)
    t = (Ja * spot(x, y, 0, 0) + Jb * spot(x, y, 1, 1) + Jc * spot(x, y, 2, 2) + 2 * (Jd * spot(x, y, 0, 1) + Je * spot(x, y, 0, 2) + Jf * spot(x, y, 1, 2))) / D
    p = ((a * spot(x, y, 2, 2) + spot(x, y, 0, 0) * c - 2 * e * spot(x, y, 0, 2)) + (a * spot(x, y, 1, 1) + spot(x, y, 0, 0) * b - 2 * d * spot(x, y, 0, 1)) + 2 * (d * spot(x, y, 0, 2) + spot(x, y, 0, 1) * e - f * spot(x, y, 0, 0) - spot(x, y, 1, 2) * a)) / m
    t2 = (Ja * B(j, g, 0) + Jb * B(j, g, 1) + Jc * B(j, g, 2) + 2 * (Jd * B(j, g, 3) + Je * B(j, g, 4) + Jf * B(j, g, 5))) / D
    p2 = ((a * B(j, g, 2) + B(j, g, 0) * c - 2 * e * B(j, g, 4)) + (a * B(j, g, 1) + B(j, g, 0) * b - 2 * d * B(j, g, 3)) + 2 * (d * B(j, g, 4) + B(j, g, 3) * e - f * B(j, g, 0) - B(j, g, 5) * a)) / m
    tt = ((b * B(j, g, 2) + B(j, g, 1) * c - 2 * f * B(j, g, 5)) * spot(x, y, 0, 0) + (a * B(j, g, 2) + B(j, g, 0) * c - 2 * e * B(j, g, 4)) * spot(x, y, 1, 1) + (a * B(j, g, 1) + B(j, g, 0) * b - 2 * d * B(j, g, 3)) * spot(x, y, 2, 2) + 2 * ((e * B(j, g, 5) + B(j, g, 4) * f - d * B(j, g, 2) - B(j, g, 3) * c) * spot(x, y, 0, 1) + (d * B(j, g, 5) + B(j, g, 3) * f - e * B(j, g, 1) - B(j, g, 4) * b) * spot(x, y, 0, 2) + (d * B(j, g, 4) + B(j, g, 3) * e - f * B(j, g, 0) - B(j, g, 5) * a) * spot(x, y, 1, 2))) / D - t * t2
    pp = ((B(j, g, 0) * spot(x, y, 2, 2) + spot(x, y, 0, 0) * B(j, g, 2) - 2 * B(j, g, 4) * spot(x, y, 0, 2)) + (B(j, g, 0) * spot(x, y, 1, 1) + spot(x, y, 0, 0) * B(j, g, 1) - 2 * B(j, g, 3) * spot(x, y, 0, 1)) + 2 * (B(j, g, 3) * spot(x, y, 0, 2) + spot(x, y, 0, 1) * B(j, g, 4) - B(j, g, 5) * spot(x, y, 0, 0) - spot(x, y, 1, 2) * B(j, g, 0))) / m - p * p2
    k1 = (4 * (((6 * t - p) * (6 * t2 - p2) - 2 * (6 * tt - pp)) * (Ga * a + Gb * b + Gc * c + Gd * d + Ge * e + Gf * f) - 2 * (6 * t - p) * (Ga * B(j, g, 0) + Gb * B(j, g, 1) + Gc * B(j, g, 2) + Gd * B(j, g, 3) + Ge * B(j, g, 4) + Gf * B(j, g, 5)) - 2 * (6 * t2 - p2) * (Ga * spot(x, y, 0, 0) + Gb * spot(x, y, 1, 1) + Gc * spot(x, y, 2, 2) + Gd * spot(x, y, 0, 1) + Ge * spot(x, y, 0, 2) + Gf * spot(x, y, 1, 2))) / D - (Gb + Gc + Gf) * ((4 * t + p) * (4 * t2 + p2) - 2 * (4 * tt + pp)) / m) * sqrt(m) / (D * D)
    k2 = (4 * ((6 * t - p) * (Ha * a + Hb * b + Hc * c + Hd * d + He * e + Hf * f) - 2 * (Ha * spot(x, y, 0, 0) + Hb * spot(x, y, 1, 1) + Hc * spot(x, y, 2, 2) + Hd * spot(x, y, 0, 1) + He * spot(x, y, 0, 2) + Hf * spot(x, y, 1, 2))) / D - (Hb + Hc + Hf) * (4 * t + p) / m) * sqrt(m) / (D * D)
    return 2 * third * (k1 + k2)

assert all(abs(sum(sum(ker2w(s, w, j, g) for g in range(4)) + sum(ker2u(s, w, j, g) for g in range(24)) for j in range(ng()))) <= tolerance() and
           all(abs(sum(sum(ker4w(x, y, s, w, j, g) for g in range(4)) + sum(ker4u(x, y, s, w, j, g) for g in range(24)) for j in range(ng()))) <= tolerance()
               for x in range(3) for y in range(3)) for s in range(3) for w in range(3))

def CC(i: Nat, j: Nat, g: Nat, a: Nat, b: Nat) -> Real:
    return C(i, 0, 0, a) * C(j, g, 0, b) + C(i, 0, 1, a) * C(j, g, 1, b) + C(i, 0, 2, a) * C(j, g, 2, b)

def EC(i: Nat, j: Nat, g: Nat, a: Nat, b: Nat) -> Real:
    return E(i, 0, 0, a) * C(j, g, 0, b) + E(i, 0, 1, a) * C(j, g, 1, b) + E(i, 0, 2, a) * C(j, g, 2, b)

def CE(i: Nat, j: Nat, g: Nat, a: Nat, b: Nat) -> Real:
    return C(i, 0, 0, a) * E(j, g, 0, b) + C(i, 0, 1, a) * E(j, g, 1, b) + C(i, 0, 2, a) * E(j, g, 2, b)

def EE(i: Nat, j: Nat, g: Nat, a: Nat, b: Nat) -> Real:
    return E(i, 0, 0, a) * E(j, g, 0, b) + E(i, 0, 1, a) * E(j, g, 1, b) + E(i, 0, 2, a) * E(j, g, 2, b)

def inv1(k: Real, D: Real, m: Real, h: Real) -> Real:
    return (k + h * D / m) / sqrt(m)

def lin1(k: Real, D: Real, m: Real, h: Real) -> Real:
    return (k - h * D / m) * sqrt(m)

def inv2(k: Real, D: Real, m: Real, dm: Real, h: Real, dh: Real) -> Real:
    return inv1(k, D, m + dm, h + dh) + inv1(k, D, m - dm, h - dh)

def lin2(k: Real, D: Real, m: Real, dm: Real, h: Real, dh: Real) -> Real:
    return lin1(k, D, m + dm, h + dh) + lin1(k, D, m - dm, h - dh)

@table(ng(), 24, 3, 3)
def AC(i: Nat, g: Nat, s: Nat, a: Nat) -> Real:
    return A(i, g, 0, a) * C(i, g, s, 0) + A(i, g, min(a, 1), max(a, 1)) * C(i, g, s, 1) + A(i, g, a, 2) * C(i, g, s, 2)

@table(ng(), 3, 3)
def Z(i: Nat, s: Nat, a: Nat) -> Real:
    return sum(A(i, 0, min(a, b), max(a, b)) * E(i, 0, s, b) - 2 * B(i, 0, a if a == b else a + b + 2) * C(i, 0, s, b) for b in range(3))

@table(ng(), 24, 3)
def Ce(i: Nat, g: Nat, s: Nat) -> Real:
    return C(i, g, s, 1) + C(i, g, s, 2)

@table(ng(), 3)
def Ee(i: Nat, s: Nat) -> Real:
    return E(i, 0, s, 1) + E(i, 0, s, 2)

@table(ng(), 24, 2)
def Ae(i: Nat, g: Nat, k: Nat) -> Real:
    return A(i, g, 1, 1) + A(i, g, 2, 2) - 2 * A(i, g, 1, 2) if k == 0 else A(i, g, 0, 1) - A(i, g, 0, 2)

@table(ng(), 3)
def Be(i: Nat, k: Nat) -> Real:
    x = B(i, 0, 1) + B(i, 0, 2) - 2 * B(i, 0, 5)
    y = 2 * (B(i, 0, 3) - B(i, 0, 4))
    return x if k == 0 else y if k == 1 else Ae(i, 0, 0) * B(i, 0, 0) - Ae(i, 0, 1) * y

def CAC(i: Nat, j: Nat, g: Nat) -> Real:
    return (AC(i, 0, 0, 0) * C(j, g, 0, 0) + AC(i, 0, 0, 1) * C(j, g, 0, 1) + AC(i, 0, 0, 2) * C(j, g, 0, 2)
            + AC(i, 0, 1, 0) * C(j, g, 1, 0) + AC(i, 0, 1, 1) * C(j, g, 1, 1) + AC(i, 0, 1, 2) * C(j, g, 1, 2)
            + AC(i, 0, 2, 0) * C(j, g, 2, 0) + AC(i, 0, 2, 1) * C(j, g, 2, 1) + AC(i, 0, 2, 2) * C(j, g, 2, 2)
            + C(i, 0, 0, 0) * AC(j, g, 0, 0) + C(i, 0, 0, 1) * AC(j, g, 0, 1) + C(i, 0, 0, 2) * AC(j, g, 0, 2)
            + C(i, 0, 1, 0) * AC(j, g, 1, 0) + C(i, 0, 1, 1) * AC(j, g, 1, 1) + C(i, 0, 1, 2) * AC(j, g, 1, 2)
            + C(i, 0, 2, 0) * AC(j, g, 2, 0) + C(i, 0, 2, 1) * AC(j, g, 2, 1) + C(i, 0, 2, 2) * AC(j, g, 2, 2))

def ZAC(i: Nat, j: Nat, g: Nat) -> Real:
    return (Z(i, 0, 0) * C(j, g, 0, 0) + Z(i, 0, 1) * C(j, g, 0, 1) + Z(i, 0, 2) * C(j, g, 0, 2)
            + Z(i, 1, 0) * C(j, g, 1, 0) + Z(i, 1, 1) * C(j, g, 1, 1) + Z(i, 1, 2) * C(j, g, 1, 2)
            + Z(i, 2, 0) * C(j, g, 2, 0) + Z(i, 2, 1) * C(j, g, 2, 1) + Z(i, 2, 2) * C(j, g, 2, 2)
            + E(i, 0, 0, 0) * AC(j, g, 0, 0) + E(i, 0, 0, 1) * AC(j, g, 0, 1) + E(i, 0, 0, 2) * AC(j, g, 0, 2)
            + E(i, 0, 1, 0) * AC(j, g, 1, 0) + E(i, 0, 1, 1) * AC(j, g, 1, 1) + E(i, 0, 1, 2) * AC(j, g, 1, 2)
            + E(i, 0, 2, 0) * AC(j, g, 2, 0) + E(i, 0, 2, 1) * AC(j, g, 2, 1) + E(i, 0, 2, 2) * AC(j, g, 2, 2))

two = real(2)
four = real(4)
five = real(5)
hexa = real(6)
constQ = 6 * shift() + (ehigh - elow)
constV = strength * third
constS = (strength - reserve) * (ehigh - elow) - 6 * shift() * strength
constT = 5 * strength
constR = 4 * shift() * third

# The Hamiltonian, less the upper bound.
def kerQ(i: Nat, j: Nat, g: Nat) -> Real:
    a = A(i, 0, 0, 0) + A(j, g, 0, 0)
    b = A(i, 0, 1, 1) + A(j, g, 1, 1)
    c = A(i, 0, 2, 2) + A(j, g, 2, 2)
    d = A(i, 0, 0, 1) + A(j, g, 0, 1)
    e = A(i, 0, 0, 2) + A(j, g, 0, 2)
    f = A(i, 0, 1, 2) + A(j, g, 1, 2)
    Ja = b * c - f * f
    Jb = a * c - e * e
    Jc = a * b - d * d
    Jd = e * f - d * c
    Je = d * f - e * b
    Jf = d * e - f * a
    D = a * Ja + d * Jd + e * Je
    Ga = CC(i, j, g, 0, 0)
    Gb = CC(i, j, g, 1, 1)
    Gc = CC(i, j, g, 2, 2)
    Gd = CC(i, j, g, 0, 1) + CC(i, j, g, 1, 0)
    Ge = CC(i, j, g, 0, 2) + CC(i, j, g, 2, 0)
    Gf = CC(i, j, g, 1, 2) + CC(i, j, g, 2, 1)
    o = (Ga * a + Gb * b + Gc * c + Gd * d + Ge * e + Gf * f)
    t = (Ja * B(i, 0, 0) + Jb * B(i, 0, 1) + Jc * B(i, 0, 2) + two * (Jd * B(i, 0, 3) + Je * B(i, 0, 4) + Jf * B(i, 0, 5))) / D
    k = two * o
    return ((ZAC(i, j, g) + (five * t - constQ) * o) / sqrt(D) + constV *
        (inv2(k, D, Jb + Jc, two * Jf, Gb + Gc, Gf) + inv2(k, D, Ja + Jc, two * Je, Ga + Gc, Ge) + inv2(k, D, Ja + Jb, two * Jd, Ga + Gb, Gd))) / (D * D)

@table(ng())
def sumQrow(i: Nat) -> Real:
    return sum((1 if j == i else real(2)) * sum(kerQ(i, j, g) for g in range(24)) for j in range(i + 1))

sumQ = show(sum(sumQrow(i) for i in range(ng())))

# The distance.
def kerR(i: Nat, j: Nat, g: Nat) -> Real:
    a = A(i, 0, 0, 0) + A(j, g, 0, 0)
    b = A(i, 0, 1, 1) + A(j, g, 1, 1)
    c = A(i, 0, 2, 2) + A(j, g, 2, 2)
    d = A(i, 0, 0, 1) + A(j, g, 0, 1)
    e = A(i, 0, 0, 2) + A(j, g, 0, 2)
    f = A(i, 0, 1, 2) + A(j, g, 1, 2)
    Ja = b * c - f * f
    Jb = a * c - e * e
    Jc = a * b - d * d
    Jd = e * f - d * c
    Je = d * f - e * b
    Jf = d * e - f * a
    D = a * Ja + d * Jd + e * Je
    Ga = CC(i, j, g, 0, 0)
    Gb = CC(i, j, g, 1, 1)
    Gc = CC(i, j, g, 2, 2)
    Gd = CC(i, j, g, 0, 1) + CC(i, j, g, 1, 0)
    Ge = CC(i, j, g, 0, 2) + CC(i, j, g, 2, 0)
    Gf = CC(i, j, g, 1, 2) + CC(i, j, g, 2, 1)
    o = (Ga * a + Gb * b + Gc * c + Gd * d + Ge * e + Gf * f)
    k = four * o
    return (lin2(k, D, Jb + Jc, two * Jf, Gb + Gc, Gf) + lin2(k, D, Ja + Jc, two * Je, Ga + Gc, Ge) + lin2(k, D, Ja + Jb, two * Jd, Ga + Gb, Gd)) / (D * D * D)

@table(ng())
def sumRrow(i: Nat) -> Real:
    return sum((1 if j == i else real(2)) * sum(kerR(i, j, g) for g in range(24)) for j in range(i + 1))

sumR = show(sum(sumRrow(i) for i in range(ng())))

# The shifted oscillator on the left, with the weight strength - 2 shift r, plus a multiple of the overlap.
def kerX(i: Nat, j: Nat, g: Nat) -> Real:
    a = A(i, 0, 0, 0) + A(j, g, 0, 0)
    b = A(i, 0, 1, 1) + A(j, g, 1, 1)
    c = A(i, 0, 2, 2) + A(j, g, 2, 2)
    d = A(i, 0, 0, 1) + A(j, g, 0, 1)
    e = A(i, 0, 0, 2) + A(j, g, 0, 2)
    f = A(i, 0, 1, 2) + A(j, g, 1, 2)
    Ja = b * c - f * f
    Jb = a * c - e * e
    Jc = a * b - d * d
    Jd = e * f - d * c
    Je = d * f - e * b
    Jf = d * e - f * a
    D = a * Ja + d * Jd + e * Je
    t = (Ja * B(i, 0, 0) + Jb * B(i, 0, 1) + Jc * B(i, 0, 2) + two * (Jd * B(i, 0, 3) + Je * B(i, 0, 4) + Jf * B(i, 0, 5))) / D
    m = Jb + Jc + two * Jf
    p = (a * Be(i, 0) + Ae(j, g, 0) * B(i, 0, 0) - Ae(j, g, 1) * Be(i, 1) + Be(i, 2)) / m
    o = CAC(i, j, g)
    z = ZAC(i, j, g)
    h = Ce(i, 0, 0) * Ce(j, g, 0) + Ce(i, 0, 1) * Ce(j, g, 1) + Ce(i, 0, 2) * Ce(j, g, 2)
    k = Ee(i, 0) * Ce(j, g, 0) + Ee(i, 1) * Ce(j, g, 1) + Ee(i, 2) * Ce(j, g, 2)
    return ((strength * z + (constT * t + constS) * o) / sqrt(D) - constR * (
        (four * ((hexa * t - p) * o + z) / D - (h * (four * t + p) + k) / m) * sqrt(m))) / (D * D)

@table(ng())
def sumXrow(i: Nat) -> Real:
    return sum(kerX(i, j, g) for j in range(ng()) for g in range(24))

sumX = show(sum(sumXrow(i) for i in range(ng())))

# The shifted oscillator on both sides, with the weight r.
def kerL(i: Nat, j: Nat, g: Nat) -> Real:
    a = A(i, 0, 0, 0) + A(j, g, 0, 0)
    b = A(i, 0, 1, 1) + A(j, g, 1, 1)
    c = A(i, 0, 2, 2) + A(j, g, 2, 2)
    d = A(i, 0, 0, 1) + A(j, g, 0, 1)
    e = A(i, 0, 0, 2) + A(j, g, 0, 2)
    f = A(i, 0, 1, 2) + A(j, g, 1, 2)
    Ja = b * c - f * f
    Jb = a * c - e * e
    Jc = a * b - d * d
    Jd = e * f - d * c
    Je = d * f - e * b
    Jf = d * e - f * a
    D = a * Ja + d * Jd + e * Je
    Ga = CC(i, j, g, 0, 0)
    Gb = CC(i, j, g, 1, 1)
    Gc = CC(i, j, g, 2, 2)
    Gd = CC(i, j, g, 0, 1) + CC(i, j, g, 1, 0)
    Ge = CC(i, j, g, 0, 2) + CC(i, j, g, 2, 0)
    Gf = CC(i, j, g, 1, 2) + CC(i, j, g, 2, 1)
    o = (Ga * a + Gb * b + Gc * c + Gd * d + Ge * e + Gf * f)
    t = (Ja * B(i, 0, 0) + Jb * B(i, 0, 1) + Jc * B(i, 0, 2) + 2 * (Jd * B(i, 0, 3) + Je * B(i, 0, 4) + Jf * B(i, 0, 5))) / D
    m = (Jb + Jc + 2 * Jf)
    p = ((a * B(i, 0, 2) + B(i, 0, 0) * c - 2 * e * B(i, 0, 4)) + (a * B(i, 0, 1) + B(i, 0, 0) * b - 2 * d * B(i, 0, 3)) + 2 * (d * B(i, 0, 4) + B(i, 0, 3) * e - f * B(i, 0, 0) - B(i, 0, 5) * a)) / m
    oB = (Ga * B(i, 0, 0) + Gb * B(i, 0, 1) + Gc * B(i, 0, 2) + Gd * B(i, 0, 3) + Ge * B(i, 0, 4) + Gf * B(i, 0, 5))
    Ha = EC(i, j, g, 0, 0)
    Hb = EC(i, j, g, 1, 1)
    Hc = EC(i, j, g, 2, 2)
    Hd = EC(i, j, g, 0, 1) + EC(i, j, g, 1, 0)
    He = EC(i, j, g, 0, 2) + EC(i, j, g, 2, 0)
    Hf = EC(i, j, g, 1, 2) + EC(i, j, g, 2, 1)
    oH = (Ha * a + Hb * b + Hc * c + Hd * d + He * e + Hf * f)
    Ia = CE(i, j, g, 0, 0)
    Ib = CE(i, j, g, 1, 1)
    Ic = CE(i, j, g, 2, 2)
    Id = CE(i, j, g, 0, 1) + CE(i, j, g, 1, 0)
    Ie = CE(i, j, g, 0, 2) + CE(i, j, g, 2, 0)
    If = CE(i, j, g, 1, 2) + CE(i, j, g, 2, 1)
    Ka = EE(i, j, g, 0, 0)
    Kb = EE(i, j, g, 1, 1)
    Kc = EE(i, j, g, 2, 2)
    Kd = EE(i, j, g, 0, 1) + EE(i, j, g, 1, 0)
    Ke = EE(i, j, g, 0, 2) + EE(i, j, g, 2, 0)
    Kf = EE(i, j, g, 1, 2) + EE(i, j, g, 2, 1)
    t2 = (Ja * B(j, g, 0) + Jb * B(j, g, 1) + Jc * B(j, g, 2) + 2 * (Jd * B(j, g, 3) + Je * B(j, g, 4) + Jf * B(j, g, 5))) / D
    Ma = (b * B(j, g, 2) + B(j, g, 1) * c - 2 * f * B(j, g, 5))
    Mb = (a * B(j, g, 2) + B(j, g, 0) * c - 2 * e * B(j, g, 4))
    Mc = (a * B(j, g, 1) + B(j, g, 0) * b - 2 * d * B(j, g, 3))
    Md = (e * B(j, g, 5) + B(j, g, 4) * f - d * B(j, g, 2) - B(j, g, 3) * c)
    Me = (d * B(j, g, 5) + B(j, g, 3) * f - e * B(j, g, 1) - B(j, g, 4) * b)
    Mf = (d * B(j, g, 4) + B(j, g, 3) * e - f * B(j, g, 0) - B(j, g, 5) * a)
    p2 = (Mb + Mc + 2 * Mf) / m
    tt = (Ma * B(i, 0, 0) + Mb * B(i, 0, 1) + Mc * B(i, 0, 2) + 2 * (Md * B(i, 0, 3) + Me * B(i, 0, 4) + Mf * B(i, 0, 5))) / D - t * t2
    pp = ((B(j, g, 0) * B(i, 0, 2) + B(i, 0, 0) * B(j, g, 2) - 2 * B(j, g, 4) * B(i, 0, 4)) + (B(j, g, 0) * B(i, 0, 1) + B(i, 0, 0) * B(j, g, 1) - 2 * B(j, g, 3) * B(i, 0, 3)) + 2 * (B(j, g, 3) * B(i, 0, 4) + B(i, 0, 3) * B(j, g, 4) - B(j, g, 5) * B(i, 0, 0) - B(i, 0, 5) * B(j, g, 0))) / m - p * p2
    oC = (Ga * B(j, g, 0) + Gb * B(j, g, 1) + Gc * B(j, g, 2) + Gd * B(j, g, 3) + Ge * B(j, g, 4) + Gf * B(j, g, 5))
    oI = (Ia * a + Ib * b + Ic * c + Id * d + Ie * e + If * f)
    oK = (Ka * a + Kb * b + Kc * c + Kd * d + Ke * e + Kf * f)
    HC = (Ha * B(j, g, 0) + Hb * B(j, g, 1) + Hc * B(j, g, 2) + Hd * B(j, g, 3) + He * B(j, g, 4) + Hf * B(j, g, 5))
    IB = (Ia * B(i, 0, 0) + Ib * B(i, 0, 1) + Ic * B(i, 0, 2) + Id * B(i, 0, 3) + Ie * B(i, 0, 4) + If * B(i, 0, 5))
    return (4 * (((6 * t - p) * (6 * t2 - p2) - 2 * (6 * tt - pp)) * o + (6 * t - p) * (oI - 2 * oC) + (6 * t2 - p2) * (oH - 2 * oB) + oK - 2 * (HC + IB)) / D
            - ((Gb + Gc + Gf) * ((4 * t + p) * (4 * t2 + p2) - 2 * (4 * tt + pp)) + (Ib + Ic + If) * (4 * t + p) + (Hb + Hc + Hf) * (4 * t2 + p2)
               + (Kb + Kc + Kf)) / m) * sqrt(m) / (D * D)

@table(ng())
def sumLrow(i: Nat) -> Real:
    return sum((1 if j == i else real(2)) * sum(kerL(i, j, g) for g in range(4)) for j in range(i + 1))

sumL = show(sum(sumLrow(i) for i in range(ng())))

# The upper bound, and the last condition for the pair Hamiltonian to be positive.
assert sumQ < 0
assert show(2 * third * (sumL + shift() ** 2 * sumR) + sumX + (strength - reserve) * sumQ
            + 133923132 * (nrows(caseof(7)) * tolerance() ** 2)) <= 0
assert N == count
```

The certificate's arrays, by value or by size: particles = 4; ncases = 3; top = [8, 7, 8]; L = 20; topmost = 8; nsectors = 16; coupling = [1.9999999999998, 1.9999999999998, 0.418676686427256]; spring = [0.0, 0.0, 0.0]; target = [6.6976992169919995, 6.6976992169919995, 6.6976992169919995]; alpha = [0.39712527931383257, 0.39712527931383257, 0.15941056138083004]; delta = [0.09, 0.0, 0.0]; kappa = [0.0, 0.0, 0.0]; beta = [0.034291573562054145, 0.034291573562054145, 0.11352981287305498]; gamma = [1.1162832028336667, 1.1162832028336667, 1.1162832028336667]; fermi = 1; norb = 220; orbital: 8 × 220 × 3; inverse: 8 × 220 × 220; nprobe = 0; place: 22 × 22 × 22; probe: 3 × 8 × 0 × 3; above: 3 × 8 × 0; below: 3 × 8 × 0; W: 3 × 8 × 8 × 20 × 20; nrows = [50388, 18564, 50388]; occ: 50388 × 4 × 3; binom: 22 × 13; caseof = [0, 0, 1, 1, 1, 1, 0, 2, 1, 1, 0, 2, 0, 2, 1, 1]; parity: 16 × 3; tau = [1.0, -1.0, 1.0, -1.0, 1.0, -1.0, 1.0, -1.0, 1.0, -1.0, 1.0, -1.0, 1.0, -1.0, 1.0, -1.0]; dropped = [50388, 50388, 18564, 18564, 18564, 18564, 50388, 32, 18564, 18564, 50388, 21, 50388, 20, 18564, 18564]; bonus: 16; norbits = [400, 360, 117, 117, 117, 117, 353, 352, 117, 117, 353, 352, 353, 352, 108, 108]; members: 16 × 400; member: 16 × 400 × 8; seat: 16 × 50388; orbit: 16 × 50388; phase: 16 × 50388; move: 16 × 50388; partner: 16 × 50388; steps: 16 × 50388; swap1: 16 × 50388; swap2: 16 × 50388; ng = 3300; width: 3300 × 6; weight: 3300 × 3 × 3; shift = 0.59375; tolerance = 1.140449714219035e-14.

The calls to `show` printed:

```text
[-5.241947455195614614249928e-15 +/- 2.16e-32]
[37.16985653733263111812494 +/- 3.74e-24]
[-8.152756924191183924656716 +/- 3.30e-25]
[2.223121889847712610532130 +/- 4.84e-25]
[-8.128897083851751551441504e-15 +/- 1.12e-31]
```

## Proof

Comments that start with `-->` or `/->` are Lean's own output: what is new in the first goal and its hypotheses before the next tactic, apart from very long entries. In them, … is a subterm that hasn't changed since that goal or hypothesis was last shown.

```lean
/-! # Schwartz functions, weighted inner products and rotations -/
noncomputable section
namespace HP
open MeasureTheory SchwartzMap Finset Function Real Filter Topology

section General
variable {E : Type} [NormedAddCommGroup E] [NormedSpace ℝ E]

lemma exists_gauss {q : E → ℝ} (hq : HasTemperateGrowth q) {ε : ℝ} (hε : 0 < ε)
    (h : ∀ x, q x ≤ -ε * ‖x‖ ^ 2) : ∃ f : 𝓢(E, ℝ), ∀ x, f x = exp (q x) := by
  refine ⟨⟨exp ∘ q, contDiff_exp.comp hq.1, fun k n => ?_⟩, fun _ => rfl⟩
  --> k n : ℕ  ⊢ ∃ C, ∀ (x : E), ‖x‖ ^ k * ‖iteratedFDeriv ℝ n (rexp ∘ q) x‖ ≤ C
  obtain ⟨l, C, hC, hl⟩ := hq.norm_iteratedFDeriv_le_uniform n
  --> l : ℕ;  C : ℝ;  hC : 0 ≤ C;  hl : ∀ N ≤ n, ∀ (x : E), ‖iteratedFDeriv ℝ N q x‖ ≤ C * (1 + ‖x‖) ^ l
  refine ⟨n.factorial * (C + 1) ^ n * exp (((k + l * n : ℕ) : ℝ) ^ 2 / (4 * ε)), fun x => ?_⟩
  --> x : E
  --> ⊢ ‖x‖ ^ k * ‖iteratedFDeriv ℝ n (rexp ∘ q) x‖ ≤ ↑n.factorial * (C + 1) ^ n * rexp (↑(k + l * n) ^ 2 / (4 * ε))
  have h0 := norm_nonneg x
  --> h0 : 0 ≤ ‖x‖
  have h1 : 1 ≤ (1 + ‖x‖) ^ l := one_le_pow₀ (by linarith)
  have hb := norm_iteratedFDeriv_comp_le (n := n) contDiff_exp hq.1 (by exact_mod_cast le_top) x
    (C := exp (q x)) (D := (C + 1) * (1 + ‖x‖) ^ l)
    (fun i _ => by simp [norm_iteratedFDeriv_eq_norm_iteratedDeriv, iteratedDeriv_eq_iterate])
    (fun i hi hn => (hl i hn x).trans (le_trans (by nlinarith) (le_self_pow₀ (by nlinarith) (by omega))))
  --> hb : ‖iteratedFDeriv ℝ n (rexp ∘ q) x‖ ≤ ↑n.factorial * rexp (q x) * ((C + 1) * (1 + ‖x‖) ^ l) ^ n
  have h2 : 1 + ‖x‖ ≤ exp ‖x‖ := by linarith [add_one_le_exp ‖x‖]
  calc _ ≤ exp ‖x‖ ^ k * (n.factorial * exp (q x) * ((C + 1) * exp ‖x‖ ^ l) ^ n) := by
        gcongr ?_ ^ k * ?_
        --> ⊢ ‖x‖ ≤ rexp ‖x‖
        · linarith
        --> ⊢ ‖iteratedFDeriv ℝ n (rexp ∘ q) x‖ ≤ ↑n.factorial * rexp (q x) * ((C + 1) * rexp ‖x‖ ^ l) ^ n
        · exact hb.trans (by gcongr)
    _ = n.factorial * (C + 1) ^ n * exp ((k + l * n : ℕ) * ‖x‖ + q x) := by
        rw [exp_add, exp_nat_mul, mul_pow]; /-> ⊢ rexp ‖x‖ ^ k * (↑n.factorial * rexp (q x) * ((C + 1) ^ n * (rexp ‖x‖ ^ l) ^ n)) = ↑n.factorial * (C + 1) ^ n * (rexp ‖x‖ ^ (k + l * n) * rexp (q x)) -/ ring
    _ ≤ _ := by
        gcongr
        --> ⊢ ↑(k + l * n) * ‖x‖ + q x ≤ ↑(k + l * n) ^ 2 / (4 * ε)
        rw [le_div_iff₀ (by positivity)]
        --> ⊢ (↑(k + l * n) * ‖x‖ + q x) * (4 * ε) ≤ ↑(k + l * n) ^ 2
        nlinarith [h x, sq_nonneg (((k + l * n : ℕ) : ℝ) - 2 * ε * ‖x‖)]

open Classical in
def toS (F : E → ℝ) : 𝓢(E, ℝ) := if h : ∃ f : 𝓢(E, ℝ), ∀ x, f x = F x then h.choose else 0

def mu (p : E → ℝ) : 𝓢(E, ℝ) →ₗ[ℝ] 𝓢(E, ℝ) := (smulLeftCLM ℝ p).toLinearMap

lemma mu_apply {p : E → ℝ} (hp : HasTemperateGrowth p) (f : 𝓢(E, ℝ)) (x : E) :
    mu p f x = p x * f x := smulLeftCLM_apply_apply hp f x

lemma toS_gauss {p q : E → ℝ} (hp : HasTemperateGrowth p) (hq : HasTemperateGrowth q) {ε : ℝ}
    (hε : 0 < ε) (h : ∀ x, q x ≤ -ε * ‖x‖ ^ 2) (x : E) :
    toS (fun x => p x * exp (q x)) x = p x * exp (q x) := by
  obtain ⟨f, hf⟩ := exists_gauss hq hε h
  --> f : 𝓢(E, ℝ);  hf : ∀ (x : E), f x = rexp (q x)
  have : ∃ f : 𝓢(E, ℝ), ∀ x, f x = p x * exp (q x) := ⟨mu p f, fun x => by rw [mu_apply hp, hf]⟩
  rw [toS, dif_pos this]; /-> ⊢ this.choose x = p x * rexp (q x) -/ exact this.choose_spec x

@[fun_prop] lemma tg_div {p : E → ℝ} (hp : HasTemperateGrowth p) (c : ℝ) :
    HasTemperateGrowth fun x => p x / c := by
  simp only [div_eq_mul_inv]; /-> ⊢ HasTemperateGrowth fun x => p x * c⁻¹ -/ fun_prop

def Dv (v : E) : 𝓢(E, ℝ) →ₗ[ℝ] 𝓢(E, ℝ) := (LineDeriv.lineDerivOpCLM ℝ 𝓢(E, ℝ) v).toLinearMap

lemma Dv_apply (v : E) (f : 𝓢(E, ℝ)) (x : E) : Dv v f x = fderiv ℝ f x v := rfl

lemma Dv_eq {v x : E} {f : 𝓢(E, ℝ)} {d : ℝ} (h : HasDerivAt (fun t : ℝ => f (x + t • v)) d 0) :
    Dv v f x = d := by
  rw [Dv_apply, ← f.differentiableAt.lineDeriv_eq_fderiv]; /-> ⊢ lineDeriv ℝ (⇑f) x v = d -/ exact h.deriv

@[simp] lemma sum_app {κ : Type} (s : Finset κ) (f : κ → 𝓢(E, ℝ)) (x : E) :
    (∑ i ∈ s, f i) x = ∑ i ∈ s, f i x := by
  classical
  induction s using Finset.induction_on <;> simp [*]
end General

variable {ι : Type} [Fintype ι] [DecidableEq ι]

abbrev Sch (ι : Type) [Fintype ι] := 𝓢(ι → ℝ, ℝ)

@[fun_prop] lemma tg_coord (i : ι) : HasTemperateGrowth fun x : ι → ℝ => x i :=
  (ContinuousLinearMap.proj (R := ℝ) (φ := fun _ : ι => ℝ) i).hasTemperateGrowth

lemma norm_sq_le (x : ι → ℝ) : ‖x‖ ^ 2 ≤ ∑ i, x i ^ 2 := by
  rw [← Real.le_sqrt (norm_nonneg x) (by positivity), pi_norm_le_iff_of_nonneg (sqrt_nonneg _)]
  --> ⊢ ∀ (i : ι), ‖x i‖ ≤ √(∑ i, x i ^ 2)
  exact fun i => abs_le_sqrt (single_le_sum (f := fun i => x i ^ 2) (fun _ _ => sq_nonneg _) (mem_univ i))

/-- A weight against which Schwartz functions can be integrated. -/
def Wt (w : (ι → ℝ) → ℝ) : Prop := ∀ f : Sch ι, Integrable fun x => w x * f x

lemma Wt.of {w : (ι → ℝ) → ℝ} (h : HasTemperateGrowth w) : Wt w := fun f =>
  (mu w f).integrable.congr (.of_forall (mu_apply h f))

lemma Wt.mul {w p : (ι → ℝ) → ℝ} (hw : Wt w) (h : HasTemperateGrowth p) : Wt fun x => w x * p x :=
  fun f => by simpa [mu_apply h, mul_assoc] using hw (mu p f)

lemma Wt.two {w : (ι → ℝ) → ℝ} (hw : Wt w) (f g : Sch ι) : Integrable fun x => w x * (f x * g x) := by
  simpa [mul_assoc] using hw.mul f.hasTemperateGrowth g

lemma int2 (f g : Sch ι) : Integrable fun x => f x * g x := Wt.of f.hasTemperateGrowth g

open Classical in
def wip (w : (ι → ℝ) → ℝ) : Sch ι →ₗ[ℝ] Sch ι →ₗ[ℝ] ℝ :=
  if h : Wt w then LinearMap.mk₂ ℝ (fun f g => ∫ x, w x * (f x * g x))
    (fun f f' g => by rw [← integral_add (h.two f g) (h.two f' g)]; congr 1; ext x; simp; /-> x : ι → ℝ  ⊢ w x * ((f x + f' x) * g x) = w x * (f x * g x) + w x * (f' x * g x) -/ ring)
    (fun c f g => by rw [← integral_smul]; congr 1; ext x; simp; /-> x : ι → ℝ  ⊢ w x * (c * f x * g x) = c * (w x * (f x * g x)) -/ ring)
    (fun f g g' => by rw [← integral_add (h.two f g) (h.two f g')]; congr 1; ext x; simp; /-> x : ι → ℝ  ⊢ w x * (f x * (g x + g' x)) = w x * (f x * g x) + w x * (f x * g' x) -/ ring)
    (fun c f g => by rw [← integral_smul]; congr 1; ext x; simp; /-> x : ι → ℝ  ⊢ w x * (f x * (c * g x)) = c * (w x * (f x * g x)) -/ ring)
  else 0

lemma wip_apply {w : (ι → ℝ) → ℝ} (h : Wt w) (f g : Sch ι) : wip w f g = ∫ x, w x * (f x * g x) := by
  rw [wip, dif_pos h]; /-> ⊢ ((LinearMap.mk₂ ℝ (fun f g => ∫ (x : ι → ℝ), w x * (f x * g x)) ⋯ ⋯ ⋯ ⋯) f) g = ∫ (x : ι → ℝ), w x * (f x * g x) -/ rfl

lemma wip_comm (w : (ι → ℝ) → ℝ) (f g : Sch ι) : wip w f g = wip w g f := by
  by_cases h : Wt w
  --> h : Wt w
  · simp only [wip_apply h, mul_comm]
  --> h : ¬Wt w
  · simp [wip, h]

lemma wip_nonneg {w : (ι → ℝ) → ℝ} (hw : ∀ x, 0 ≤ w x) (f : Sch ι) : 0 ≤ wip w f f := by
  by_cases h : Wt w
  --> h : Wt w
  · rw [wip_apply h]; /-> ⊢ 0 ≤ ∫ (x : ι → ℝ), w x * (f x * f x) -/ exact integral_nonneg fun x => mul_nonneg (hw x) (mul_self_nonneg _)
  --> h : ¬Wt w
  · simp [wip, h]

def ip : Sch ι →ₗ[ℝ] Sch ι →ₗ[ℝ] ℝ := wip fun _ => 1

lemma ip_apply (f g : Sch ι) : ip f g = ∫ x, f x * g x := by
  rw [ip, wip_apply (.of (.const 1))]; /-> ⊢ ∫ (x : ι → ℝ), 1 * (f x * g x) = ∫ (x : ι → ℝ), f x * g x -/ simp

lemma ip_comm (f g : Sch ι) : ip f g = ip g f := wip_comm _ f g
lemma ip_nonneg (f : Sch ι) : 0 ≤ ip f f := wip_nonneg (fun _ => zero_le_one) f

/-- `F` is integrable, with integral `a`. -/
def HasInt (F : (ι → ℝ) → ℝ) (a : ℝ) : Prop := Integrable F ∧ ∫ x, F x = a

namespace HasInt
variable {F G : (ι → ℝ) → ℝ} {a b : ℝ}
lemma add (h : HasInt F a) (k : HasInt G b) : HasInt (fun x => F x + G x) (a + b) :=
  ⟨h.1.add k.1, by rw [integral_add h.1 k.1, h.2, k.2]⟩
lemma mul (h : HasInt F a) (c : ℝ) : HasInt (fun x => c * F x) (c * a) :=
  ⟨h.1.const_mul c, by rw [integral_const_mul, h.2]⟩
lemma sum {κ : Type} (s : Finset κ) {F : κ → (ι → ℝ) → ℝ} {a : κ → ℝ} (h : ∀ i ∈ s, HasInt (F i) (a i)) :
    HasInt (fun x => ∑ i ∈ s, F i x) (∑ i ∈ s, a i) :=
  ⟨integrable_finsetSum s fun i hi => (h i hi).1, by
    --> ⊢ ∫ (x : ι → ℝ), (fun x => ∑ i ∈ s, F i x) x = ∑ i ∈ s, a i
    rw [integral_finsetSum s fun i hi => (h i hi).1]; /-> ⊢ ∑ i ∈ s, ∫ (a : ι → ℝ), F i a = ∑ i ∈ s, a i -/ exact sum_congr rfl fun i hi => (h i hi).2⟩
lemma congr (h : HasInt F a) (e : ∀ x, F x = G x) : HasInt G a := funext e ▸ h
lemma eq (h : HasInt F a) (k : HasInt G b) (e : ∀ x, F x = G x) : a = b := (h.congr e).2.symm.trans k.2
lemma le (h : HasInt F a) (k : HasInt G b) (e : ∀ᵐ x, F x ≤ G x) : a ≤ b := by
  rw [← h.2, ← k.2]; /-> ⊢ ∫ (x : ι → ℝ), F x ≤ ∫ (x : ι → ℝ), G x -/ exact integral_mono_ae h.1 k.1 e
end HasInt

lemma Wt.has {w : (ι → ℝ) → ℝ} (h : Wt w) (f g : Sch ι) :
    HasInt (fun x => w x * (f x * g x)) (wip w f g) := ⟨h.two f g, (wip_apply h f g).symm⟩
lemma ip_has (f g : Sch ι) : HasInt (fun x => f x * g x) (ip f g) := ⟨int2 f g, (ip_apply f g).symm⟩

lemma eq_zero_of_ip {f : Sch ι} (h : ip f f = 0) : f = 0 := …  -- left out, as it's much like another proof

lemma ip_ext {f g : Sch ι} (h : ∀ k, ip k f = ip k g) : f = g :=
  sub_eq_zero.1 (eq_zero_of_ip (by rw [map_sub (ip _), h, sub_self]))

lemma ip_Dv (v : ι → ℝ) (f g : Sch ι) : ip f (Dv v g) = -ip (Dv v f) g := by
  rw [ip_apply, ip_apply]; /-> ⊢ ∫ (x : ι → ℝ), f x * ((Dv v) g) x = -∫ (x : ι → ℝ), ((Dv v) f) x * g x -/ exact integral_mul_lineDerivOp_right_eq_neg_left f g v

lemma int_Dv (v : ι → ℝ) (f : Sch ι) : ∫ x, Dv v f x = 0 := by
  have := integral_mul_fderiv_eq_neg_fderiv_mul_of_integrable (μ := volume) (f := fun _ : ι → ℝ => (1 : ℝ))
    (g := f) (v := v) (by simp) (by simpa [← Dv_apply] using (Dv v f).integrable) (by simpa using f.integrable)
    (fun _ _ => by simp) (fun _ _ => f.differentiableAt)
  --> this : ∫ (x : ι → ℝ), 1 * (fderiv ℝ (⇑f) x) v = -∫ (x : ι → ℝ), (fderiv ℝ (fun x => 1) x) v * f x
  simpa [Dv_apply] using this

@[fun_prop] lemma tg_dot (v : ι → ℝ) : HasTemperateGrowth fun x : ι → ℝ => v ⬝ᵥ x := by
  unfold dotProduct; /-> ⊢ HasTemperateGrowth fun x => ∑ i, v i * x i -/ fun_prop

/-- The annihilation operator in the direction `v`. -/
def av (v : ι → ℝ) : Sch ι →ₗ[ℝ] Sch ι := Dv v + mu fun x => v ⬝ᵥ x / 2

lemma av_apply (v : ι → ℝ) (f : Sch ι) (x : ι → ℝ) : av v f x = Dv v f x + v ⬝ᵥ x / 2 * f x := by
  simp [av, mu_apply (tg_div (tg_dot v) 2)]

lemma hasDeriv_line (f : Sch ι) (x v : ι → ℝ) : HasDerivAt (fun t : ℝ => f (x + t • v)) (Dv v f x) 0 :=
  f.differentiableAt.hasFDerivAt.hasLineDerivAt v

lemma av_sq (v : ι → ℝ) (f : Sch ι) :
    HasInt (fun x => Dv v f x ^ 2 + (v ⬝ᵥ x) ^ 2 / 4 * f x ^ 2) (ip (av v f) (av v f) + v ⬝ᵥ v / 2 * ip f f) := by
  have h0 : HasInt (Dv v (mu (v ⬝ᵥ ·) (mu f f))) 0 := ⟨SchwartzMap.integrable _, int_Dv _ _⟩
  have := ((ip_has (av v f) (av v f)).add ((ip_has f f).mul (v ⬝ᵥ v / 2))).add (h0.mul (-1 / 2))
  --> this : HasInt (fun x => ((av v) f) x * ((av v) f) x + v ⬝ᵥ v / 2 * (f x * f x) + -1 / 2 * ((Dv v) ((mu fun x => v ⬝ᵥ x) ((mu ⇑f) f))) x) ((ip ((av v) f)) ((av v) f) + v ⬝ᵥ v / 2 * (ip f) f + -1 / 2 * 0)
  rw [mul_zero, add_zero] at this
  --> this : HasInt … ((ip ((av v) f)) ((av v) f) + v ⬝ᵥ v / 2 * (ip f) f)
  refine this.congr fun x => ?_
  --> x : ι → ℝ
  --> ⊢ ((av v) f) x * ((av v) f) x + v ⬝ᵥ v / 2 * (f x * f x) + -1 / 2 * ((Dv v) ((mu fun x => v ⬝ᵥ x) ((mu ⇑f) f))) x = …
  have h := (((hasDerivAt_id' (0 : ℝ)).mul_const (v ⬝ᵥ v)).const_add (v ⬝ᵥ x)).fun_mul
    ((hasDeriv_line f x v).fun_mul (hasDeriv_line f x v))
  --> h : HasDerivAt (fun i => (v ⬝ᵥ x + i * v ⬝ᵥ v) * (f (x + i • v) * f (x + i • v))) (1 * v ⬝ᵥ v * (f (x + 0 • v) * f (x + 0 • v)) + (v ⬝ᵥ x + 0 * v ⬝ᵥ v) * (((Dv v) f) x * f (x + 0 • v) + f (x + 0 • v) * ((Dv v) f) x)) 0
  rw [Dv_eq (f := mu (v ⬝ᵥ ·) (mu f f)) (h.congr_of_eventuallyEq (.of_forall fun t => by
    --> t : ℝ
    --> ⊢ (fun t => ((mu fun x => v ⬝ᵥ x) ((mu ⇑f) f)) (x + t • v)) t = (fun i => (v ⬝ᵥ x + i * v ⬝ᵥ v) * (f (x + i • v) * f (x + i • v))) t
    simp [mu_apply (tg_dot v), mu_apply f.hasTemperateGrowth])), av_apply]
  --> ⊢ (((Dv v) f) x + v ⬝ᵥ x / 2 * f x) * (((Dv v) f) x + v ⬝ᵥ x / 2 * f x) + v ⬝ᵥ v / 2 * (f x * f x) + -1 / 2 * (1 * v ⬝ᵥ v * (f (x + 0 • v) * f (x + 0 • v)) + (v ⬝ᵥ x + 0 * v ⬝ᵥ v) * (((Dv v) f) x * f (x + 0 • v) + f (x + 0 • v) * ((Dv v) f) x)) = …
  simp; /-> ⊢ … + -1 / 2 * (v ⬝ᵥ v * (f x * f x) + v ⬝ᵥ x * (((Dv v) f) x * f x + f x * ((Dv v) f) x)) = … -/ ring

/-- An orthogonal map of configuration space. -/
structure Rot (ι : Type) [Fintype ι] where
  f : (ι → ℝ) →ₗ[ℝ] (ι → ℝ)
  dot : ∀ x y, f x ⬝ᵥ f y = x ⬝ᵥ y

namespace Rot
variable (s : Rot ι)
def equiv : (ι → ℝ) ≃L[ℝ] (ι → ℝ) := (LinearEquiv.ofInjectiveEndo s.f
  ((injective_iff_map_eq_zero _).2 fun x h => dotProduct_self_eq_zero.1 (by rw [← s.dot, h]; simp))).toContinuousLinearEquiv

def c : Sch ι →ₗ[ℝ] Sch ι := (compCLMOfContinuousLinearEquiv ℝ s.equiv).toLinearMap

@[simp] lemma c_apply (g : Sch ι) (x : ι → ℝ) : s.c g x = g (s.f x) := rfl

lemma mp : MeasurePreserving s.f := by
  have h : (LinearMap.toMatrix' s.f).transpose * LinearMap.toMatrix' s.f = 1 := by
    ext i j
    --> i j : ι  ⊢ ((LinearMap.toMatrix' s.f).transpose * LinearMap.toMatrix' s.f) i j = 1 i j
    have := s.dot (Pi.single i 1) (Pi.single j 1)
    --> this : s.f (Pi.single i 1) ⬝ᵥ s.f (Pi.single j 1) = Pi.single i 1 ⬝ᵥ Pi.single j 1
    rw [single_dotProduct] at this
    --> this : s.f (Pi.single i 1) ⬝ᵥ s.f (Pi.single j 1) = 1 * Pi.single j 1 i
    simpa [Matrix.mul_apply, Matrix.one_apply, dotProduct, Pi.single_apply] using this
  have h2 : |LinearMap.det s.f| = 1 := by
    have := congrArg Matrix.det h
    --> this : ((LinearMap.toMatrix' s.f).transpose * LinearMap.toMatrix' s.f).det = Matrix.det 1
    simp at this
    --> this : LinearMap.det s.f * LinearMap.det s.f = 1
    rcases mul_self_eq_one_iff.1 this with h | h <;> simp [h]
  refine ⟨s.equiv.continuous.measurable, ?_⟩
  --> ⊢ Measure.map (⇑s.f) volume = volume
  rw [Real.map_linearMap_volume_pi_eq_smul_volume_pi (by intro h; /-> h : LinearMap.det s.f = 0  ⊢ False -/ simp [h] at h2)]
  --> ⊢ ENNReal.ofReal |(LinearMap.det s.f)⁻¹| • volume = volume
  simp [h2]

lemma emb : MeasurableEmbedding s.f := s.equiv.toHomeomorph.measurableEmbedding

lemma wt {w : (ι → ℝ) → ℝ} (h : Wt w) : Wt fun x => w (s.f x) := fun g => by
  --> ⊢ Integrable (fun x => (fun x => w (s.f x)) x * g x) volume
  refine (s.mp.integrable_comp_of_integrable (h (compCLMOfContinuousLinearEquiv ℝ s.equiv.symm g))).congr
    (.of_forall fun x => ?_)
  --> x : ι → ℝ  ⊢ ((fun x => w x * ((compCLMOfContinuousLinearEquiv ℝ s.equiv.symm) g) x) ∘ ⇑s.f) x = … x
  show w (s.f x) * g (s.equiv.symm (s.equiv x)) = _
  --> ⊢ w (s.f x) * g (s.equiv.symm (s.equiv x)) = (fun x => (fun x => w (s.f x)) x * g x) x
  simp

lemma wip {w w' : (ι → ℝ) → ℝ} (h : Wt w) (e : ∀ x, w (s.f x) = w' x) (f g : Sch ι) :
    HP.wip w' (s.c f) (s.c g) = HP.wip w f g := by
  obtain rfl := funext e
  --> e : ∀ (x : ι → ℝ), w (s.f x) = (fun x => w (s.f x)) x
  --> ⊢ ((HP.wip fun x => w (s.f x)) (s.c f)) (s.c g) = ((HP.wip w) f) g
  rw [wip_apply h, wip_apply (s.wt h)]
  --> ⊢ ∫ (x : ι → ℝ), w (s.f x) * ((s.c f) x * (s.c g) x) = ∫ (x : ι → ℝ), w x * (f x * g x)
  exact s.mp.integral_comp s.emb fun x => w x * (f x * g x)

@[simp] lemma ip (f g : Sch ι) : HP.ip (s.c f) (s.c g) = HP.ip f g := s.wip (.of (.const 1)) (fun _ => rfl) f g

lemma Dv (v : ι → ℝ) (g : Sch ι) : HP.Dv v (s.c g) = s.c (HP.Dv (s.f v) g) :=
  lineDerivOp_compCLMOfContinuousLinearEquiv ℝ v s.equiv g

lemma av (v : ι → ℝ) (g : Sch ι) : HP.av v (s.c g) = s.c (HP.av (s.f v) g) := by
  ext x; /-> x : ι → ℝ  ⊢ ((HP.av v) (s.c g)) x = (s.c ((HP.av (s.f v)) g)) x -/ simp [av_apply, s.Dv, s.dot]
end Rot

abbrev an (i : ι) : Sch ι →ₗ[ℝ] Sch ι := av (Pi.single i 1)

lemma av_sum (v : ι → ℝ) (f : Sch ι) : av v f = ∑ i, v i • an i f := by
  ext x
  --> x : ι → ℝ  ⊢ ((av v) f) x = (∑ i, v i • (an i) f) x
  have : v = ∑ i, v i • Pi.single i (1 : ℝ) := by ext j; /-> j : ι  ⊢ v j = (∑ i, v i • Pi.single i 1) j -/ simp [Pi.single_apply]
  conv_lhs => rw [this]
  --> ⊢ ((av (∑ i, v i • Pi.single i 1)) f) x = (∑ i, v i • (an i) f) x
  simp [av_apply, Dv_apply, sum_dotProduct, sum_div, sum_mul, ← sum_add_distrib]
  --> ⊢ ∑ x_1, (v x_1 * (fderiv ℝ (⇑f) x) (Pi.single x_1 1) + v x_1 * x x_1 / 2 * f x) = ∑ x_1, v x_1 * ((fderiv ℝ (⇑f) x) (Pi.single x_1 1) + x x_1 / 2 * f x)
  exact sum_congr rfl fun i _ => by ring

/-- The number of oscillator quanta. -/
def num : Sch ι →ₗ[ℝ] Sch ι →ₗ[ℝ] ℝ := ∑ i, ip.compl₁₂ (an i) (an i)

lemma num_apply (f g : Sch ι) : num f g = ∑ i, ip (an i f) (an i g) := by simp [num]

lemma num_comm (f g : Sch ι) : num f g = num g f := by simp only [num_apply, ip_comm]

lemma num_nonneg (f : Sch ι) : 0 ≤ num f f := by rw [num_apply]; /-> ⊢ 0 ≤ ∑ i, (ip ((an i) f)) ((an i) f) -/ exact sum_nonneg fun _ _ => ip_nonneg _

@[simp] lemma Rot.num (s : Rot ι) (f g : Sch ι) : HP.num (s.c f) (s.c g) = HP.num f g := by
  let M : Matrix ι ι ℝ := Matrix.of fun i j => s.f (Pi.single i 1) j
  have h : M * M.transpose = 1 := by
    ext i j
    --> i j : ι  ⊢ (M * M.transpose) i j = 1 i j
    have := s.dot (Pi.single i 1) (Pi.single j 1)
    --> this : s.f (Pi.single i 1) ⬝ᵥ s.f (Pi.single j 1) = Pi.single i 1 ⬝ᵥ Pi.single j 1
    rw [single_dotProduct] at this
    --> this : s.f (Pi.single i 1) ⬝ᵥ s.f (Pi.single j 1) = 1 * Pi.single j 1 i
    simpa [M, Matrix.mul_apply, Matrix.one_apply, dotProduct, Pi.single_apply] using this
  have h2 : ∀ a b, ∑ i, s.f (Pi.single i 1) a * s.f (Pi.single i 1) b = if a = b then 1 else 0 := fun a b => by
    --> a b : ι  ⊢ ∑ i, s.f (Pi.single i 1) a * s.f (Pi.single i 1) b = if a = b then 1 else 0
    have h3 : M.transpose * M = 1 := mul_eq_one_comm.1 h
    simpa [M, Matrix.mul_apply, Matrix.one_apply] using Matrix.ext_iff.2 h3 a b
  simp only [num_apply, an, s.av, s.ip]
  --> ⊢ ∑ x, (HP.ip ((HP.av (s.f (Pi.single x 1))) f)) ((HP.av (s.f (Pi.single x 1))) g) = ∑ x, (HP.ip ((HP.av (Pi.single x 1)) f)) ((HP.av (Pi.single x 1)) g)
  simp only [av_sum (s.f _), map_sum, map_smul, LinearMap.sum_apply, LinearMap.smul_apply, smul_eq_mul, mul_sum]
  --> ⊢ ∑ x, ∑ x_1, ∑ i, s.f (Pi.single x 1) x_1 * (s.f (Pi.single x 1) i * (HP.ip ((an i) f)) ((an x_1) g)) = …
  rw [sum_comm]; refine sum_congr rfl fun a _ => ?_
  --> a : ι;  x✝ : a ∈ univ
  --> ⊢ ∑ x, ∑ i, s.f (Pi.single x 1) a * (s.f (Pi.single x 1) i * (HP.ip ((an i) f)) ((an a) g)) = (HP.ip ((HP.av (Pi.single a 1)) f)) ((HP.av (Pi.single a 1)) g)
  rw [sum_comm]; /-> ⊢ ∑ y, ∑ x, s.f (Pi.single x 1) a * (s.f (Pi.single x 1) y * (HP.ip ((an y) f)) ((an a) g)) = … -/ simp [← mul_assoc, ← sum_mul, h2]

end HP
end

/-! # Hermite functions, and their completeness -/
noncomputable section
namespace HP
open MeasureTheory SchwartzMap Finset Function Real Filter Topology

def He : ℕ → ℝ → ℝ
  | 0, _ => 1
  | 1, x => x
  | n + 2, x => x * He (n + 1) x - (n + 1) * He n x

lemma He_succ (n : ℕ) (x : ℝ) : He (n + 1) x = x * He n x - n * He (n - 1) x := by
  cases n <;> simp [He]

lemma He_tg (n : ℕ) : HasTemperateGrowth fun x => He n x := by
  induction n using Nat.twoStepInduction with
  --> ⊢ HasTemperateGrowth fun x => He 0 x
  | zero => simp only [He]; /-> ⊢ HasTemperateGrowth fun x => 1 -/ fun_prop
  --> ⊢ HasTemperateGrowth fun x => He 1 x
  | one => simp only [He]; /-> ⊢ HasTemperateGrowth fun x => x -/ fun_prop
  --> a : HasTemperateGrowth fun x => He n x;  b : HasTemperateGrowth fun x => He (n + 1) x
  --> ⊢ HasTemperateGrowth fun x => He (n + 2) x
  | more n a b => simp only [He]; /-> ⊢ HasTemperateGrowth fun x => x * He (n + 1) x - (↑n + 1) * He n x -/ exact (HasTemperateGrowth.id'.mul b).sub ((HasTemperateGrowth.const _).mul a)

lemma He_deriv (n : ℕ) (x : ℝ) : HasDerivAt (fun x => He n x) (n * He (n - 1) x) x := by
  induction n using Nat.twoStepInduction with
  --> ⊢ HasDerivAt (fun x => He 0 x) (↑0 * He (0 - 1) x) x
  | zero => simpa [He] using hasDerivAt_const x (1 : ℝ)
  --> ⊢ HasDerivAt (fun x => He 1 x) (↑1 * He (1 - 1) x) x
  | one => simpa [He] using hasDerivAt_id' x
  | more n a b =>
    --> a : HasDerivAt (fun x => He n x) (↑n * He (n - 1) x) x
    --> b : HasDerivAt (fun x => He (n + 1) x) (↑(n + 1) * He (n + 1 - 1) x) x
    --> ⊢ HasDerivAt (fun x => He (n + 2) x) (↑(n + 2) * He (n + 2 - 1) x) x
    simp only [He]
    --> ⊢ HasDerivAt (fun x => x * He (n + 1) x - (↑n + 1) * He n x) (↑(n + 2) * He (n + 2 - 1) x) x
    refine (((hasDerivAt_id' x).fun_mul b).fun_sub (a.const_mul ((n : ℝ) + 1))).congr_deriv ?_
    --> ⊢ 1 * He (n + 1) x + x * (↑(n + 1) * He (n + 1 - 1) x) - (↑n + 1) * (↑n * He (n - 1) x) = ↑(n + 2) * He (n + 2 - 1) x
    simp [He_succ n]; /-> ⊢ x * He n x - ↑n * He (n - 1) x + x * ((↑n + 1) * He n x) - (↑n + 1) * (↑n * He (n - 1) x) = (↑n + 2) * (x * He n x - ↑n * He (n - 1) x) -/ ring

def hc (n : ℕ) : ℝ := √(n.factorial) * √(√(2 * π))
lemma hc_pos (n : ℕ) : 0 < hc n := by unfold hc; /-> ⊢ 0 < √↑n.factorial * √√(2 * π) -/ positivity
lemma hc_succ (n : ℕ) : hc (n + 1) = √(n + 1) * hc n := by
  simp only [hc, Nat.factorial_succ]; push_cast; rw [sqrt_mul (by positivity)]; /-> ⊢ √(↑n + 1) * √↑n.factorial * √√(2 * π) = √(↑n + 1) * (√↑n.factorial * √√(2 * π)) -/ ring

def hf (n : ℕ) : 𝓢(ℝ, ℝ) := toS fun x => He n x / hc n * exp (-x ^ 2 / 4)

lemma hf_apply (n : ℕ) (x : ℝ) : hf n x = He n x / hc n * exp (-x ^ 2 / 4) :=
  toS_gauss (tg_div (He_tg n) _) (by fun_prop) (ε := 1 / 4) (by norm_num) (fun x => by simp; linarith) x

lemma hf_pred (n : ℕ) (x : ℝ) : √n * hf (n - 1) x = n * He (n - 1) x / hc n * exp (-x ^ 2 / 4) := by
  cases n with
  --> ⊢ √↑0 * (hf (0 - 1)) x = ↑0 * He (0 - 1) x / hc 0 * rexp (-x ^ 2 / 4)
  | zero => simp
  | succ n =>
    --> ⊢ √↑(n + 1) * (hf (n + 1 - 1)) x = ↑(n + 1) * He (n + 1 - 1) x / hc (n + 1) * rexp (-x ^ 2 / 4)
    have := hc_pos n
    --> this : 0 < hc n
    simp only [hf_apply, hc_succ, Nat.add_sub_cancel]; push_cast; field_simp
    --> ⊢ √(↑n + 1) ^ 2 * He n x = (↑n + 1) * He n x
    rw [sq_sqrt (by positivity)]

lemma hf_mul (n : ℕ) (x : ℝ) : x * hf n x = √(n + 1) * hf (n + 1) x + √n * hf (n - 1) x := by
  have := hc_pos n
  --> this : 0 < hc n
  rw [hf_pred, hf_apply, hf_apply, hc_succ, He_succ]; field_simp; /-> ⊢ x * He n x = x * He n x - ↑n * He (n - 1) x + ↑n * He (n - 1) x -/ ring

lemma hf_deriv (n : ℕ) (x : ℝ) : HasDerivAt (fun x => hf n x) (√n * hf (n - 1) x - x / 2 * hf n x) x := by
  rw [hf_pred]; simp only [hf_apply]
  --> ⊢ HasDerivAt (fun x => He n x / hc n * rexp (-x ^ 2 / 4)) (↑n * He (n - 1) x / hc n * rexp (-x ^ 2 / 4) - x / 2 * (He n x / hc n * rexp (-x ^ 2 / 4))) x
  refine (((He_deriv n x).div_const _).fun_mul ((hasDerivAt_pow 2 x).fun_neg.div_const 4).exp).congr_deriv ?_
  --> ⊢ … + He n x / hc n * (rexp (-x ^ 2 / 4) * (-(↑2 * x ^ (2 - 1)) / 4)) = ↑n * He (n - 1) x / hc n * rexp (-x ^ 2 / 4) - …
  simp; /-> ⊢ … + He n x / hc n * (rexp (-x ^ 2 / 4) * (-(2 * x) / 4)) = … -/ ring

def G1 (s : ℝ) (n m : ℕ) : ℝ := ∫ x, hf n x * hf m x * exp (-s * x ^ 2 / 2)

lemma G1_comm (s : ℝ) (n m : ℕ) : G1 s n m = G1 s m n := by simp only [G1, mul_comm]

lemma G1_rec {s : ℝ} (hs : 0 ≤ s) (n m : ℕ) : G1 s (n + 1) m =
    (((1 + s)⁻¹ - 1) * (√n * G1 s (n - 1) m) + (1 + s)⁻¹ * (√m * G1 s n (m - 1))) / √(n + 1) := by
  have I : ∀ (c : ℝ) n m, Integrable fun x => c * (hf n x * hf m x * exp (-s * x ^ 2 / 2)) := fun c n m => by
    --> c : ℝ  ⊢ Integrable (fun x => c * ((hf n) x * (hf m) x * rexp (-s * x ^ 2 / 2))) volume
    refine Integrable.const_mul (Integrable.mul_bdd (c := 1) ?_ (by fun_prop) (.of_forall fun x => ?_)) c
    --> ⊢ Integrable (fun x => (hf n) x * (hf m) x) volume
    · exact (mu (hf n) (hf m)).integrable.congr (.of_forall (mu_apply (hf n).hasTemperateGrowth _))
    --> x : ℝ  ⊢ ‖rexp (-s * x ^ 2 / 2)‖ ≤ 1
    · simp; /-> ⊢ -(s * x ^ 2) / 2 ≤ 0 -/ nlinarith [sq_nonneg x]
  have := integral_eq_zero_of_hasDerivAt_of_integrable (f := fun x => 1 * (hf n x * hf m x * exp (-s * x ^ 2 / 2)))
    (fun x => ?_) (((I (-s * √n) (n - 1) m).fun_add (I (√m) n (m - 1))).fun_add (I (-(1 + s) * √(n + 1)) (n + 1) m)) (I 1 n m)
  --> this : ∫ (x : ℝ), -s * √↑n * ((hf (n - 1)) x * (hf m) x * rexp (-s * x ^ 2 / 2)) + √↑m * ((hf n) x * (hf (m - 1)) x * rexp (-s * x ^ 2 / 2)) + -(1 + s) * √(↑n + 1) * ((hf (n + 1)) x * (hf m) x * rexp (-s * x ^ 2 / 2)) = 0
  · rw [integral_add ((I _ _ _).fun_add (I _ _ _)) (I _ _ _), integral_add (I _ _ _) (I _ _ _)] at this
    --> this : ∫ (a : ℝ), -s * √↑n * ((hf (n - 1)) a * (hf m) a * rexp (-s * a ^ 2 / 2)) ∂volume + ∫ (a : ℝ), √↑m * ((hf n) a * (hf (m - 1)) a * rexp (-s * a ^ 2 / 2)) ∂volume + ∫ (a : ℝ), -(1 + s) * √(↑n + 1) * ((hf (n + 1)) a * (hf m) a * rexp (-s * a ^ 2 / 2)) ∂volume = 0
    simp only [integral_const_mul, ← G1.eq_1] at this
    --> this : -s * √↑n * G1 s (n - 1) m + √↑m * G1 s n (m - 1) + -(1 + s) * √(↑n + 1) * G1 s (n + 1) m = 0
    field_simp; /-> ⊢ G1 s (n + 1) m * (1 + s) * √(↑n + 1) = (1 - (1 + s)) * √↑n * G1 s (n - 1) m + √↑m * G1 s n (m - 1) -/ linarith
  --> x : ℝ
  --> ⊢ HasDerivAt (fun x => 1 * ((hf n) x * (hf m) x * rexp (-s * x ^ 2 / 2))) (-s * √↑n * ((hf (n - 1)) x * (hf m) x * rexp (-s * x ^ 2 / 2)) + √↑m * ((hf n) x * (hf (m - 1)) x * rexp (-s * x ^ 2 / 2)) + -(1 + s) * √(↑n + 1) * ((hf (n + 1)) x * (hf m) x * rexp (-s * x ^ 2 / 2))) x
  · refine ((((hf_deriv n x).fun_mul (hf_deriv m x)).fun_mul
      (((hasDerivAt_pow 2 x).const_mul (-s)).div_const 2).exp).const_mul 1).congr_deriv ?_
    --> ⊢ 1 * (((√↑n * (hf (n - 1)) x - x / 2 * (hf n) x) * (hf m) x + (hf n) x * (√↑m * (hf (m - 1)) x - x / 2 * (hf m) x)) * rexp (-s * x ^ 2 / 2) + (hf n) x * (hf m) x * (rexp (-s * x ^ 2 / 2) * (-s * (↑2 * x ^ (2 - 1)) / 2))) = … + …
    simp only [Nat.cast_ofNat, Nat.add_one_sub_one, pow_one]
    --> ⊢ 1 * (… + (hf n) x * (hf m) x * (rexp (-s * x ^ 2 / 2) * (-s * (2 * x) / 2))) = …
    linear_combination (-(1 + s) * hf m x * exp (-s * x ^ 2 / 2)) * hf_mul n x

lemma G1_zero {s : ℝ} (hs : 0 ≤ s) : G1 s 0 0 = √(1 + s)⁻¹ := by
  have : ∀ x, hf 0 x * hf 0 x * exp (-s * x ^ 2 / 2) = (√(2 * π))⁻¹ * exp (-((1 + s) / 2) * x ^ 2) := fun x => by
    --> x : ℝ  ⊢ (hf 0) x * (hf 0) x * rexp (-s * x ^ 2 / 2) = (√(2 * π))⁻¹ * rexp (-((1 + s) / 2) * x ^ 2)
    rw [show -((1 + s) / 2) * x ^ 2 = -x ^ 2 / 4 + -x ^ 2 / 4 + -s * x ^ 2 / 2 by ring, exp_add, exp_add,
      ← mul_self_sqrt (sqrt_nonneg (2 * π))]
    --> ⊢ … = (√√(2 * π) * √√(2 * π))⁻¹ * (rexp (-x ^ 2 / 4) * rexp (-x ^ 2 / 4) * rexp (-s * x ^ 2 / 2))
    simp only [hf_apply, He, hc, Nat.factorial_zero, Nat.cast_one, sqrt_one]; /-> ⊢ 1 / (1 * √√(2 * π)) * rexp (-x ^ 2 / 4) * (1 / (1 * √√(2 * π)) * rexp (-x ^ 2 / 4)) * rexp (-s * x ^ 2 / 2) = … -/ ring
  simp only [G1, this, integral_const_mul, integral_gaussian]
  --> ⊢ (√(2 * π))⁻¹ * √(π / ((1 + s) / 2)) = √(1 + s)⁻¹
  rw [← sqrt_inv, ← sqrt_mul (by positivity)]; congr 1; /-> ⊢ (2 * π)⁻¹ * (π / ((1 + s) / 2)) = (1 + s)⁻¹ -/ field_simp

lemma G1_orth (n m : ℕ) : G1 0 n m = if n = m then 1 else 0 := by
  induction n generalizing m with
  --> ⊢ G1 0 0 m = if 0 = m then 1 else 0
  | zero => cases m with
    --> ⊢ G1 0 0 0 = if 0 = 0 then 1 else 0
    | zero => simp [G1_zero]
    --> ⊢ G1 0 0 (m + 1) = if 0 = m + 1 then 1 else 0
    | succ m => rw [G1_comm, G1_rec le_rfl]; /-> ⊢ (((1 + 0)⁻¹ - 1) * (√↑m * G1 0 (m - 1) 0) + (1 + 0)⁻¹ * (√↑0 * G1 0 m (0 - 1))) / √(↑m + 1) = if 0 = m + 1 then 1 else 0 -/ simp
  | succ n ih =>
    --> ih : ∀ (m : ℕ), G1 0 n m = if n = m then 1 else 0  ⊢ G1 0 (n + 1) m = if n + 1 = m then 1 else 0
    rw [G1_rec le_rfl, ih]
    --> ⊢ (((1 + 0)⁻¹ - 1) * (√↑n * G1 0 (n - 1) m) + (1 + 0)⁻¹ * (√↑m * if n = m - 1 then 1 else 0)) / √(↑n + 1) = if n + 1 = m then 1 else 0
    cases m with
    --> ⊢ (((1 + 0)⁻¹ - 1) * (√↑n * G1 0 (n - 1) 0) + (1 + 0)⁻¹ * (√↑0 * if n = 0 - 1 then 1 else 0)) / √(↑n + 1) = if n + 1 = 0 then 1 else 0
    | zero => simp
    | succ m =>
      --> ⊢ (((1 + 0)⁻¹ - 1) * (√↑n * G1 0 (n - 1) (m + 1)) + (1 + 0)⁻¹ * (√↑(m + 1) * if n = m + 1 - 1 then 1 else 0)) / √(↑n + 1) = if n + 1 = m + 1 then 1 else 0
      have : √((m : ℝ) + 1) ≠ 0 := by positivity
      by_cases h : n = m <;> simp [h, this]

variable {ι : Type} [Fintype ι] [DecidableEq ι]

def herm (α : ι → ℕ) : Sch ι := toS fun x => (∏ i, He (α i) (x i) / hc (α i)) * exp (∑ i, -x i ^ 2 / 4)

lemma herm_apply (α : ι → ℕ) (x : ι → ℝ) : herm α x = ∏ i, hf (α i) (x i) := by
  rw [herm, toS_gauss _ (by fun_prop) (ε := 1 / 4) (by norm_num)]
  --> ⊢ (∏ i, He (α i) (x i) / hc (α i)) * rexp (∑ i, -x i ^ 2 / 4) = ∏ i, (hf (α i)) (x i)
  · simp only [hf_apply, prod_mul_distrib, exp_sum]
  --> ⊢ ∀ (x : ι → ℝ), ∑ i, -x i ^ 2 / 4 ≤ -(1 / 4) * ‖x‖ ^ 2
  · intro x; rw [← sum_div, sum_neg_distrib]; /-> ⊢ (-∑ x_1, x x_1 ^ 2) / 4 ≤ -(1 / 4) * ‖x‖ ^ 2 -/ linarith [norm_sq_le x]
  --> ⊢ HasTemperateGrowth fun x => ∏ i, He (α i) (x i) / hc (α i)
  · induction (univ : Finset ι) using Finset.induction_on with
    --> ⊢ HasTemperateGrowth fun x => ∏ i ∈ ∅, He (α i) (x i) / hc (α i)
    | empty => simp only [prod_empty]; fun_prop
    --> i : ι;  s : Finset ι;  hi : i ∉ s
    --> ih : HasTemperateGrowth fun x => ∏ i ∈ s, He (α i) (x i) / hc (α i)
    --> ⊢ HasTemperateGrowth fun x => ∏ i ∈ insert i s, He (α i) (x i) / hc (α i)
    | insert i s hi ih => simp only [prod_insert hi]; /-> ⊢ HasTemperateGrowth fun x => He (α i) (x i) / hc (α i) * ∏ i ∈ s, He (α i) (x i) / hc (α i) -/ exact (tg_div ((He_tg _).comp (tg_coord i)) _).mul ih

lemma herm_update (α : ι → ℕ) (i : ι) (n : ℕ) (x : ι → ℝ) :
    herm (update α i n) x = hf n (x i) * ∏ j ∈ univ.erase i, hf (α j) (x j) := by
  rw [herm_apply, ← mul_prod_erase _ _ (mem_univ i), update_self]
  --> ⊢ (hf n) (x i) * ∏ x_1 ∈ univ.erase i, (hf (update α i n x_1)) (x x_1) = …
  congr 1; /-> ⊢ ∏ x_1 ∈ univ.erase i, (hf (update α i n x_1)) (x x_1) = ∏ j ∈ univ.erase i, (hf (α j)) (x j) -/ exact prod_congr rfl fun j hj => by rw [update_of_ne (ne_of_mem_erase hj)]

lemma herm_split (α : ι → ℕ) (i : ι) (x : ι → ℝ) :
    herm α x = hf (α i) (x i) * ∏ j ∈ univ.erase i, hf (α j) (x j) := by
  simpa using herm_update α i (α i) x

lemma herm_mul (α : ι → ℕ) (i : ι) (x : ι → ℝ) : x i * herm α x =
    √(α i + 1) * herm (update α i (α i + 1)) x + √(α i) * herm (update α i (α i - 1)) x := by
  rw [herm_split α i, herm_update, herm_update, ← mul_assoc, hf_mul]; /-> ⊢ (√(↑(α i) + 1) * (hf (α i + 1)) (x i) + √↑(α i) * (hf (α i - 1)) (x i)) * ∏ j ∈ univ.erase i, (hf (α j)) (x j) = √(↑(α i) + 1) * ((hf (α i + 1)) (x i) * ∏ j ∈ univ.erase i, (hf (α j)) (x j)) + √↑(α i) * ((hf (α i - 1)) (x i) * ∏ j ∈ univ.erase i, (hf (α j)) (x j)) -/ ring

lemma herm_an (α : ι → ℕ) (i : ι) (f : Sch ι) :
    ip (herm α) (an i f) = √(α i + 1) * ip (herm (update α i (α i + 1))) f := by
  have d : ∀ x, Dv (Pi.single i 1) (herm α) x = √(α i) * herm (update α i (α i - 1)) x - x i / 2 * herm α x := by
    intro x
    --> x : ι → ℝ
    have := ((hf_deriv (α i) (x i + 0)).comp_const_add (x i) 0).mul_const (∏ j ∈ univ.erase i, hf (α j) (x j))
    --> this : HasDerivAt (fun y => (hf (α i)) (x i + y) * ∏ j ∈ univ.erase i, (hf (α j)) (x j)) ((√↑(α i) * (hf (α i - 1)) (x i + 0) - (x i + 0) / 2 * (hf (α i)) (x i + 0)) * ∏ j ∈ univ.erase i, (hf (α j)) (x j)) 0
    rw [Dv_eq (this.congr_of_eventuallyEq (.of_forall fun t => ?_)), herm_update, herm_split α i]
    --> ⊢ (√↑(α i) * (hf (α i - 1)) (x i + 0) - (x i + 0) / 2 * (hf (α i)) (x i + 0)) * ∏ j ∈ univ.erase i, (hf (α j)) (x j) = √↑(α i) * ((hf (α i - 1)) (x i) * ∏ j ∈ univ.erase i, (hf (α j)) (x j)) - x i / 2 * ((hf (α i)) (x i) * ∏ j ∈ univ.erase i, (hf (α j)) (x j))
    · simp only [add_zero]; /-> ⊢ (√↑(α i) * (hf (α i - 1)) (x i) - x i / 2 * (hf (α i)) (x i)) * … = … -/ ring
    --> t : ℝ
    --> ⊢ (fun t => (herm α) (x + t • Pi.single i 1)) t = (fun y => (hf (α i)) (x i + y) * ∏ j ∈ univ.erase i, (hf (α j)) (x j)) t
    · simp only [herm_split α i]; congr 1
      --> ⊢ (hf (α i)) ((x + t • Pi.single i 1) i) = (hf (α i)) (x i + t)
      · simp
      --> ⊢ ∏ j ∈ univ.erase i, (hf (α j)) ((x + t • Pi.single i 1) j) = ∏ j ∈ univ.erase i, (hf (α j)) (x j)
      · exact prod_congr rfl fun j hj => by simp [ne_of_mem_erase hj]
  rw [an, av, LinearMap.add_apply, map_add, ip_Dv, ← neg_one_mul]
  --> ⊢ -1 * (ip ((Dv (Pi.single i 1)) (herm α))) f + (ip (herm α)) ((mu fun x => Pi.single i 1 ⬝ᵥ x / 2) f) = …
  refine (((ip_has _ _).mul _).add (ip_has _ _)).eq ((ip_has _ _).mul _) fun x => ?_
  --> x : ι → ℝ
  --> ⊢ -1 * (((Dv (Pi.single i 1)) (herm α)) x * f x) + (herm α) x * … x = √(↑(α i) + 1) * ((herm (update α i (α i + 1))) x * f x)
  rw [d, mu_apply (by fun_prop), single_dotProduct]
  --> ⊢ -1 * ((√↑(α i) * (herm (update α i (α i - 1))) x - x i / 2 * (herm α) x) * f x) + (herm α) x * (1 * x i / 2 * f x) = …
  linear_combination f x * herm_mul α i x

lemma ae_zero_of_fourier {F : (ι → ℝ) → ℝ} (hF : Integrable F)
    (h : ∀ L : StrongDual ℝ (ι → ℝ), ∫ x, (F x : ℂ) * Complex.exp (L x * Complex.I) = 0) : F =ᵐ[volume] 0 := by
  have key : ∀ G : (ι → ℝ) → ℝ, Integrable G → ∀ L : StrongDual ℝ (ι → ℝ),
      charFunDual (volume.withDensity fun x => ENNReal.ofReal (G x)) L =
        ∫ x, ((max (G x) 0 : ℝ) : ℂ) * Complex.exp (L x * Complex.I) ∧
      Integrable fun x => ((max (G x) 0 : ℝ) : ℂ) * Complex.exp (L x * Complex.I) := fun G hG L => by
    --> G : (ι → ℝ) → ℝ;  hG : Integrable G volume;  L : StrongDual ℝ (ι → ℝ)
    --> ⊢ charFunDual (volume.withDensity fun x => ENNReal.ofReal (G x)) L = ∫ (x : ι → ℝ), ↑(max (G x) 0) * Complex.exp (↑(L x) * Complex.I) ∧ Integrable (fun x => ↑(max (G x) 0) * Complex.exp (↑(L x) * Complex.I)) volume
    constructor
    --> ⊢ charFunDual (volume.withDensity fun x => ENNReal.ofReal (G x)) L = ∫ (x : ι → ℝ), ↑(max (G x) 0) * Complex.exp (↑(L x) * Complex.I)
    · rw [charFunDual_apply, integral_withDensity_eq_integral_toReal_smul₀ hG.aemeasurable.ennreal_ofReal (by simp)]
      --> ⊢ ∫ (x : ι → ℝ), (ENNReal.ofReal (G x)).toReal • Complex.exp (↑(L x) * Complex.I) ∂volume = …
      simp [ENNReal.toReal_ofReal']
    --> ⊢ Integrable (fun x => ↑(max (G x) 0) * Complex.exp (↑(L x) * Complex.I)) volume
    · exact Integrable.mul_bdd (c := 1) hG.pos_part.ofReal (by fun_prop) (by simp)
  have := isFiniteMeasure_withDensity_ofReal hF.2
  --> this : IsFiniteMeasure (volume.withDensity fun x => ENNReal.ofReal (F x))
  have := isFiniteMeasure_withDensity_ofReal hF.neg.2
  --> this : IsFiniteMeasure (volume.withDensity fun x => ENNReal.ofReal ((-F) x))
  have e : volume.withDensity (fun x => ENNReal.ofReal (F x)) = volume.withDensity fun x => ENNReal.ofReal ((-F) x) := by
    refine Measure.ext_of_charFunDual (funext fun L => ?_)
    --> L : StrongDual ℝ (ι → ℝ)
    --> ⊢ charFunDual … L = charFunDual (volume.withDensity fun x => ENNReal.ofReal ((-F) x)) L
    rw [(key F hF L).1, (key _ hF.neg L).1, ← sub_eq_zero, ← integral_sub (key F hF L).2 (key _ hF.neg L).2, ← h L]
    --> ⊢ ∫ (a : ι → ℝ), ↑(max (F a) 0) * Complex.exp (↑(L a) * Complex.I) - ↑(max ((-F) a) 0) * Complex.exp (↑(L a) * Complex.I) ∂volume = ∫ (x : ι → ℝ), ↑(F x) * Complex.exp (↑(L x) * Complex.I)
    congr 1; ext x; rw [← sub_mul, ← Complex.ofReal_sub]; /-> x : ι → ℝ  ⊢ ↑(max (F x) 0 - max ((-F) x) 0) * Complex.exp (↑(L x) * Complex.I) = ↑(F x) * Complex.exp (↑(L x) * Complex.I) -/ simp only [Pi.neg_apply, max_zero_sub_max_neg_zero_eq_self]
  filter_upwards [(withDensity_eq_iff_of_sigmaFinite hF.aemeasurable.ennreal_ofReal hF.neg.aemeasurable.ennreal_ofReal).1 e] with x hx
  --> x : ι → ℝ;  hx : ENNReal.ofReal (F x) = ENNReal.ofReal ((-F) x)  ⊢ F x = 0 x
  have := congrArg ENNReal.toReal hx
  --> this : (ENNReal.ofReal (F x)).toReal = (ENNReal.ofReal ((-F) x)).toReal
  simp only [ENNReal.toReal_ofReal', Pi.neg_apply] at this
  --> this : max (F x) 0 = max (-F x) 0
  rw [← max_zero_sub_max_neg_zero_eq_self (F x), this]; /-> ⊢ max (-F x) 0 - max (-F x) 0 = 0 x -/ simp

lemma herm_complete {f : (ι → ℝ) → ℝ} (h2 : MemLp f 2) (h : ∀ α, ∫ x, f x * herm α x = 0) : f =ᵐ[volume] 0 := by
  have W : Wt f := fun g => h2.integrable_mul (g.memLp 2)
  have h0 : ∀ x : ι → ℝ, herm 0 x = (∏ _i : ι, 1 / hc 0) * exp (-(∑ i, x i ^ 2) / 4) := fun x => by
    --> x : ι → ℝ  ⊢ (herm 0) x = (∏ _i, 1 / hc 0) * rexp ((-∑ i, x i ^ 2) / 4)
    simp only [herm_apply, hf_apply, Pi.zero_apply, He, prod_mul_distrib, ← exp_sum, ← sum_div, sum_neg_distrib]
  have c0 : 0 < ∏ _i : ι, 1 / hc 0 := by have := hc_pos 0; /-> this : 0 < hc 0 -/ positivity
  generalize ∏ _i : ι, 1 / hc 0 = c at h0 c0
  --> c : ℝ;  h0 : ∀ (x : ι → ℝ), (herm 0) x = c * rexp ((-∑ i, x i ^ 2) / 4);  c0 : 0 < c
  suffices (fun x => f x * herm 0 x) =ᵐ[volume] 0 by
    --> this : (fun x => f x * (herm 0) x) =ᵐ[volume] 0
    filter_upwards [this] with x hx; /-> x : ι → ℝ;  hx : f x * (herm 0) x = 0 x  ⊢ f x = 0 x -/ simpa [h0, c0.ne'] using hx
  refine ae_zero_of_fourier (W _) fun L => ?_
  --> L : StrongDual ℝ (ι → ℝ)  ⊢ ∫ (x : ι → ℝ), ↑(f x * (herm 0) x) * Complex.exp (↑(L x) * Complex.I) = 0
  obtain ⟨v, hv⟩ : ∃ v : ι → ℝ, ∀ x, L x = ∑ i, x i * v i := ⟨_, fun x => L.toLinearMap.pi_apply_eq_sum_univ x⟩
  have mom : ∀ k α, HasInt (fun x => f x * herm α x * L x ^ k) 0 := by
    intro k; induction k with
    --> ⊢ ∀ (α : ι → ℕ), HasInt (fun x => f x * (herm α) x * L x ^ 0) 0
    | zero => intro α; /-> α : ι → ℕ -/ simpa using ⟨W _, h α⟩
    | succ k ih =>
      --> k : ℕ;  ih : ∀ (α : ι → ℕ), HasInt (fun x => f x * (herm α) x * L x ^ k) 0
      --> ⊢ ∀ (α : ι → ℕ), HasInt (fun x => f x * (herm α) x * L x ^ (k + 1)) 0
      intro α
      --> α : ι → ℕ
      have := HasInt.sum univ fun i _ => (((ih (update α i (α i + 1))).mul √(α i + 1)).add
        ((ih (update α i (α i - 1))).mul √(α i))).mul (v i)
      --> this : HasInt (fun x => ∑ i, v i * (√(↑(α i) + 1) * (f x * (herm (update α i (α i + 1))) x * L x ^ k) + √↑(α i) * (f x * (herm (update α i (α i - 1))) x * L x ^ k))) (∑ i, v i * (√(↑(α i) + 1) * 0 + √↑(α i) * 0))
      simp only [mul_zero, add_zero, sum_const_zero] at this
      --> this : HasInt … 0
      refine this.congr fun x => ?_
      --> x : ι → ℝ
      --> ⊢ ∑ i, v i * (√(↑(α i) + 1) * (f x * (herm (update α i (α i + 1))) x * L x ^ k) + √↑(α i) * (f x * (herm (update α i (α i - 1))) x * L x ^ k)) = f x * (herm α) x * L x ^ (k + 1)
      rw [pow_succ, ← mul_assoc]; generalize L x ^ k = y
      --> y : ℝ  ⊢ ∑ i, v i * (√(↑(α i) + 1) * (… * y) + √↑(α i) * (… * y)) = f x * (herm α) x * y * L x
      rw [hv, mul_sum]; /-> ⊢ … = ∑ i, f x * (herm α) x * y * (x i * v i) -/ exact sum_congr rfl fun i _ => by linear_combination -f x * y * v i * herm_mul α i x
  obtain ⟨g, hg⟩ := exists_gauss (q := fun x : ι → ℝ => -(∑ i, x i ^ 2) / 8) (by fun_prop) (ε := 1 / 8) (by norm_num)
    (fun x => by linarith [norm_sq_le x])
  --> g : 𝓢(ι → ℝ, ℝ);  hg : ∀ (x : ι → ℝ), g x = rexp ((-∑ i, x i ^ 2) / 8)
  have ex : ∀ y : ℝ, HasSum (fun k : ℕ => y ^ k / k.factorial) (exp y) := fun y => by
    --> y : ℝ  ⊢ HasSum (fun k => y ^ k / ↑k.factorial) (rexp y)
    rw [Real.exp_eq_exp_ℝ]; /-> ⊢ HasSum (fun k => y ^ k / ↑k.factorial) (NormedSpace.exp y) -/ exact NormedSpace.expSeries_div_hasSum_exp y
  have := hasSum_integral_of_dominated_convergence (μ := volume)
    (F := fun (k : ℕ) x => ((f x * herm 0 x * L x ^ k : ℝ) : ℂ) * (Complex.I ^ k / k.factorial))
    (f := fun x => ((f x * herm 0 x : ℝ) : ℂ) * Complex.exp (L x * Complex.I))
    (fun k x => |f x * herm 0 x| * (|L x| ^ k / k.factorial))
    (fun k => ((mom k 0).1.ofReal.mul_const _).1) (fun k => .of_forall fun x => by simp; apply le_of_eq; /-> k : ℕ;  x : ι → ℝ  ⊢ |f x| * |(herm 0) x| * |L x| ^ k * (↑k.factorial)⁻¹ = |f x| * |(herm 0) x| * (|L x| ^ k / ↑k.factorial) -/ ring)
    (.of_forall fun x => ((ex _).mul_left _).summable) ?_ (.of_forall fun x => ?_)
  --> this : HasSum (fun n => ∫ (a : ι → ℝ), ↑(f a * (herm 0) a * L a ^ n) * (Complex.I ^ n / ↑n.factorial)) (∫ (a : ι → ℝ), ↑(f a * (herm 0) a) * Complex.exp (↑(L a) * Complex.I))
  · simp only [integral_mul_const, integral_complex_ofReal, (mom _ 0).2, Complex.ofReal_zero, zero_mul] at this
    --> this : HasSum (fun n => 0) (∫ (a : ι → ℝ), ↑(f a * (herm 0) a) * Complex.exp (↑(L a) * Complex.I))
    exact this.unique hasSum_zero
  --> ⊢ Integrable (fun a => ∑' (n : ℕ), |f a * (herm 0) a| * (|L a| ^ n / ↑n.factorial)) volume
  · simp only [((ex _).mul_left _).tsum_eq]
    --> ⊢ Integrable (fun a => |f a * (herm 0) a| * rexp |L a|) volume
    refine ((W g).abs.const_mul (c * exp (2 * ‖L‖ ^ 2))).mono' ((W _).abs.1.mul (by fun_prop)) (.of_forall fun x => ?_)
    --> x : ι → ℝ  ⊢ ‖|f x * (herm 0) x| * rexp |L x|‖ ≤ c * rexp (2 * ‖L‖ ^ 2) * |f x * g x|
    have : exp (-(∑ i, x i ^ 2) / 4) * exp |L x| ≤ exp (2 * ‖L‖ ^ 2) * exp (-(∑ i, x i ^ 2) / 8) := by
      rw [← exp_add, ← exp_add, exp_le_exp]
      --> ⊢ (-∑ i, x i ^ 2) / 4 + |L x| ≤ 2 * ‖L‖ ^ 2 + (-∑ i, x i ^ 2) / 8
      have : |L x| ≤ ‖L‖ * ‖x‖ := L.le_opNorm x
      nlinarith [norm_sq_le x, sq_nonneg (‖x‖ - 4 * ‖L‖)]
    simp only [h0, hg, norm_eq_abs, abs_mul, abs_abs, abs_exp, abs_of_pos c0]
    --> ⊢ |f x| * (c * rexp ((-∑ i, x i ^ 2) / 4)) * rexp |L x| ≤ c * rexp (2 * ‖L‖ ^ 2) * (|f x| * rexp ((-∑ i, x i ^ 2) / 8))
    nlinarith [mul_nonneg (abs_nonneg (f x)) c0.le]
  --> x : ι → ℝ
  --> ⊢ HasSum (fun n => ↑(f x * (herm 0) x * L x ^ n) * (Complex.I ^ n / ↑n.factorial)) (↑(f x * (herm 0) x) * Complex.exp (↑(L x) * Complex.I))
  · have := (NormedSpace.expSeries_div_hasSum_exp ((L x : ℂ) * Complex.I)).mul_left ((f x * herm 0 x : ℝ) : ℂ)
    --> this : HasSum (fun i => ↑(f x * (herm 0) x) * ((↑(L x) * Complex.I) ^ i / ↑i.factorial)) (↑(f x * (herm 0) x) * NormedSpace.exp (↑(L x) * Complex.I))
    rw [← Complex.exp_eq_exp_ℂ] at this
    --> this : HasSum … (↑(f x * (herm 0) x) * Complex.exp (↑(L x) * Complex.I))
    refine this.congr_fun fun k => ?_
    --> k : ℕ
    --> ⊢ ↑(f x * (herm 0) x * L x ^ k) * (Complex.I ^ k / ↑k.factorial) = ↑(f x * (herm 0) x) * ((↑(L x) * Complex.I) ^ k / ↑k.factorial)
    push_cast; /-> ⊢ ↑(f x) * ↑((herm 0) x) * ↑(L x) ^ k * (Complex.I ^ k / ↑k.factorial) = ↑(f x) * ↑((herm 0) x) * … -/ ring

lemma herm_orth (α β : ι → ℕ) : ip (herm α) (herm β) = if α = β then 1 else 0 := by
  simp only [ip_apply, herm_apply, ← prod_mul_distrib]
  --> ⊢ ∫ (x : ι → ℝ), ∏ x_1, (hf (α x_1)) (x x_1) * (hf (β x_1)) (x x_1) = if α = β then 1 else 0
  rw [integral_fintype_prod_volume_eq_prod (fun i x => hf (α i) x * hf (β i) x)]
  --> ⊢ ∏ i, ∫ (x : ℝ), (hf (α i)) x * (hf (β i)) x = if α = β then 1 else 0
  have := G1_orth; simp only [G1, neg_zero, zero_mul, zero_div, exp_zero, mul_one] at this
  --> this : ∀ (n m : ℕ), ∫ (x : ℝ), (hf n) x * (hf m) x = if n = m then 1 else 0
  simp [this, prod_ite_zero, funext_iff]

theorem parseval (f g : Sch ι) : HasSum (fun α => ip (herm α) f * ip (herm α) g) (ip f g) := by
  have e : ∀ f g : Sch ι, inner ℝ (f.toLp 2 volume) (g.toLp 2 volume) = ip f g := fun f g => by
    --> ⊢ inner ℝ (toLp f 2 volume) (toLp g 2 volume) = (ip f) g
    rw [L2.inner_def, ip_apply]; refine integral_congr_ae ?_
    --> ⊢ (fun a => inner ℝ (↑↑(toLp f 2 volume) a) (↑↑(toLp g 2 volume) a)) =ᵐ[volume] fun x => f x * g x
    filter_upwards [f.coeFn_toLp 2 volume, g.coeFn_toLp 2 volume] with x a b; /-> x : ι → ℝ;  a : ↑↑(toLp f 2 volume) x = f x;  b : ↑↑(toLp g 2 volume) x = g x  ⊢ inner ℝ (↑↑(toLp f 2 volume) x) (↑↑(toLp g 2 volume) x) = f x * g x -/ simp [a, b, mul_comm]
  have o : Orthonormal ℝ fun α : ι → ℕ => (herm α).toLp 2 volume := by
    rw [orthonormal_iff_ite]; intro α β; /-> α β : ι → ℕ  ⊢ inner ℝ (toLp (herm α) 2 volume) (toLp (herm β) 2 volume) = if α = β then 1 else 0 -/ rw [e, herm_orth]
  have c : (Submodule.span ℝ (Set.range fun α : ι → ℕ => (herm α).toLp 2 volume))ᗮ = ⊥ := by
    rw [Submodule.eq_bot_iff]; intro u hu
    --> u : ↥(Lp ℝ 2 volume);  hu : u ∈ (Submodule.span ℝ (Set.range fun α => toLp (herm α) 2 volume))ᗮ
    --> ⊢ u = 0
    rw [Lp.eq_zero_iff_ae_eq_zero]
    --> ⊢ ↑↑u =ᵐ[volume] 0
    refine herm_complete (Lp.memLp u) fun α => ?_
    --> α : ι → ℕ  ⊢ ∫ (x : ι → ℝ), ↑↑u x * (herm α) x = 0
    rw [← hu _ (Submodule.subset_span ⟨α, rfl⟩), L2.inner_def]
    --> ⊢ ∫ (x : ι → ℝ), ↑↑u x * (herm α) x = ∫ (a : ι → ℝ), inner ℝ (↑↑((fun α => toLp (herm α) 2 volume) α) a) (↑↑u a)
    refine integral_congr_ae ?_
    --> ⊢ (fun x => ↑↑u x * (herm α) x) =ᵐ[volume] fun a => inner ℝ (↑↑((fun α => toLp (herm α) 2 volume) α) a) (↑↑u a)
    filter_upwards [(herm α).coeFn_toLp 2 volume] with x hx; /-> x : ι → ℝ;  hx : ↑↑(toLp (herm α) 2 volume) x = (herm α) x  ⊢ ↑↑u x * (herm α) x = inner ℝ (↑↑(toLp (herm α) 2 volume) x) (↑↑u x) -/ simp [hx]
  have := (HilbertBasis.mkOfOrthogonalEqBot o c).hasSum_inner_mul_inner (f.toLp 2 volume) (g.toLp 2 volume)
  --> this : HasSum (fun i => inner ℝ (toLp f 2 volume) ((HilbertBasis.mkOfOrthogonalEqBot o c) i) * inner ℝ ((HilbertBasis.mkOfOrthogonalEqBot o c) i) (toLp g 2 volume)) (inner ℝ (toLp f 2 volume) (toLp g 2 volume))
  simpa only [HilbertBasis.coe_mkOfOrthogonalEqBot, e, ip_comm f (herm _)] using this

lemma parseval_an (i : ι) (f : Sch ι) : HasSum (fun α : ι → ℕ => α i * ip (herm α) f ^ 2) (ip (an i f) (an i f)) := by
  have inj : Injective fun α : ι → ℕ => update α i (α i + 1) := fun α β h => funext fun j => by
    --> α β : ι → ℕ;  h : (fun α => update α i (α i + 1)) α = (fun α => update α i (α i + 1)) β;  j : ι
    --> ⊢ α j = β j
    have := congrFun h j
    --> this : (fun α => update α i (α i + 1)) α j = (fun α => update α i (α i + 1)) β j
    by_cases e : j = i <;> simpa [e] using this
  refine (inj.hasSum_iff fun α hα => ?_).1 ((parseval (an i f) (an i f)).congr_fun fun α => ?_)
  --> α : ι → ℕ;  hα : α ∉ Set.range fun α => update α i (α i + 1)  ⊢ ↑(α i) * (ip (herm α)) f ^ 2 = 0
  · by_cases h : α i = 0
    --> h : α i = 0
    · simp [h]
    --> h : ¬α i = 0
    · exact (hα ⟨update α i (α i - 1), by simp; omega⟩).elim
  --> α : ι → ℕ
  --> ⊢ (… ∘ fun α => update α i (α i + 1)) α = (ip (herm α)) ((an i) f) * (ip (herm α)) ((an i) f)
  · simp only [comp_apply, update_self, herm_an]; push_cast
    --> ⊢ (↑(α i) + 1) * (ip (herm (update α i (α i + 1)))) f ^ 2 = √(↑(α i) + 1) * (ip (herm (update α i (α i + 1)))) f * (√(↑(α i) + 1) * (ip (herm (update α i (α i + 1)))) f)
    linear_combination -(ip (herm (update α i (α i + 1))) f) ^ 2 * mul_self_sqrt (x := α i + 1) (by positivity)

/-- Brackets between two oscillators and their relative and central motions. -/
def brk (a b M : ℕ) : ℝ :=
  (∑ p ∈ range (a + 1), ∑ q ∈ range (b + 1),
    if p + q = M then (a.choose p : ℝ) * (b.choose q) * (-1) ^ (a - p) else 0) *
    (√((a + b - M).factorial) * √(M.factorial)) / (√(a.factorial) * √(b.factorial) * √2 ^ (a + b))

lemma brk_zero {a b M : ℕ} (h : a + b < M) : brk a b M = 0 := by
  rw [brk, sum_eq_zero fun p hp => sum_eq_zero fun q hq => if_neg (by simp at hp hq; omega)]; /-> ⊢ 0 * (√↑(a + b - M).factorial * √↑M.factorial) / (√↑a.factorial * √↑b.factorial * √2 ^ (a + b)) = 0 -/ simp

open MvPolynomial in
lemma He_rot (a b : ℕ) (x y : ℝ) : He a ((y - x) / √2) * He b ((x + y) / √2) * √2 ^ (a + b) =
    ∑ p ∈ range (a + 1), ∑ q ∈ range (b + 1),
      (a.choose p : ℝ) * (b.choose q) * (-1) ^ (a - p) * (He (a + b - (p + q)) x * He (p + q) y) := by
  obtain ⟨U, hU⟩ : ∃ U : MvPolynomial (Fin 2) ℝ →ₗ[ℝ] ℝ, ∀ m c, U (monomial m c) = c * (He (m 0) x * He (m 1) y) := by
    refine ⟨(basisMonomials (Fin 2) ℝ).constr ℝ fun m => He (m 0) x * He (m 1) y, fun m c => ?_⟩
    --> m : Fin 2 →₀ ℕ;  c : ℝ
    --> ⊢ (((basisMonomials (Fin 2) ℝ).constr ℝ) fun m => He (m 0) x * He (m 1) y) ((monomial m) c) = c * (He (m 0) x * He (m 1) y)
    rw [show monomial m c = c • basisMonomials (Fin 2) ℝ m by simp [smul_monomial], map_smul, Module.Basis.constr_basis]; /-> ⊢ c • (He (m 0) x * He (m 1) y) = c * (He (m 0) x * He (m 1) y) -/ rfl
  have U0 : ∀ P, U (X 0 * P) = x * U P - U (pderiv 0 P) := fun P => by
    --> P : MvPolynomial (Fin 2) ℝ  ⊢ U (X 0 * P) = x * U P - U ((pderiv 0) P)
    induction P using MvPolynomial.induction_on' with
    --> m : Fin 2 →₀ ℕ;  c : ℝ
    --> ⊢ U (X 0 * (monomial m) c) = x * U ((monomial m) c) - U ((pderiv 0) ((monomial m) c))
    | monomial m c => rw [X, monomial_mul, pderiv_monomial, hU, hU, hU]; simp [add_comm 1, He_succ]; /-> ⊢ c * ((x * He (m 0) x - ↑(m 0) * He (m 0 - 1) x) * He (m 1) y) = x * (c * (He (m 0) x * He (m 1) y)) - c * ↑(m 0) * (He (m 0 - 1) x * He (m 1) y) -/ ring
    --> p q : MvPolynomial (Fin 2) ℝ;  hp : U (X 0 * p) = x * U p - U ((pderiv 0) p)
    --> hq : U (X 0 * q) = x * U q - U ((pderiv 0) q)
    --> ⊢ U (X 0 * (p + q)) = x * U (p + q) - U ((pderiv 0) (p + q))
    | add p q hp hq => simp only [mul_add, map_add, hp, hq]; /-> ⊢ x * U p - U ((pderiv 0) p) + (x * U q - U ((pderiv 0) q)) = x * U p + x * U q - (U ((pderiv 0) p) + U ((pderiv 0) q)) -/ ring
  have U1 : ∀ P, U (X 1 * P) = y * U P - U (pderiv 1 P) := fun P => by
    --> P : MvPolynomial (Fin 2) ℝ  ⊢ U (X 1 * P) = y * U P - U ((pderiv 1) P)
    induction P using MvPolynomial.induction_on' with
    --> m : Fin 2 →₀ ℕ;  c : ℝ
    --> ⊢ U (X 1 * (monomial m) c) = y * U ((monomial m) c) - U ((pderiv 1) ((monomial m) c))
    | monomial m c => rw [X, monomial_mul, pderiv_monomial, hU, hU, hU]; simp [add_comm 1, He_succ]; /-> ⊢ c * (He (m 0) x * (y * He (m 1) y - ↑(m 1) * He (m 1 - 1) y)) = y * (c * (He (m 0) x * He (m 1) y)) - c * ↑(m 1) * (He (m 0) x * He (m 1 - 1) y) -/ ring
    --> p q : MvPolynomial (Fin 2) ℝ;  hp : U (X 1 * p) = y * U p - U ((pderiv 1) p)
    --> hq : U (X 1 * q) = y * U q - U ((pderiv 1) q)
    --> ⊢ U (X 1 * (p + q)) = y * U (p + q) - U ((pderiv 1) (p + q))
    | add p q hp hq => simp only [mul_add, map_add, hp, hq]; /-> ⊢ y * U p - U ((pderiv 1) p) + (y * U q - U ((pderiv 1) q)) = y * U p + y * U q - (U ((pderiv 1) p) + U ((pderiv 1) q)) -/ ring
  let P (a b : ℕ) : MvPolynomial (Fin 2) ℝ := (X 1 + -X 0) ^ a * (X 1 + X 0) ^ b
  have d0 : ∀ a b, pderiv 0 (P a b) = b • P a (b - 1) - a • P (a - 1) b := fun a b => by
    --> ⊢ (pderiv 0) (P a b) = b • P a (b - 1) - a • P (a - 1) b
    simp only [P, Derivation.leibniz, Derivation.leibniz_pow]; simp; /-> ⊢ (X 1 + -X 0) ^ a * (↑b * (X 1 + X 0) ^ (b - 1)) + -((X 1 + X 0) ^ b * (↑a * (X 1 + -X 0) ^ (a - 1))) = ↑b * ((X 1 + -X 0) ^ a * (X 1 + X 0) ^ (b - 1)) - ↑a * ((X 1 + -X 0) ^ (a - 1) * (X 1 + X 0) ^ b) -/ ring
  have d1 : ∀ a b, pderiv 1 (P a b) = b • P a (b - 1) + a • P (a - 1) b := fun a b => by
    --> ⊢ (pderiv 1) (P a b) = b • P a (b - 1) + a • P (a - 1) b
    simp only [P, Derivation.leibniz, Derivation.leibniz_pow]; simp; /-> ⊢ (X 1 + -X 0) ^ a * (↑b * (X 1 + X 0) ^ (b - 1)) + (X 1 + X 0) ^ b * (↑a * (X 1 + -X 0) ^ (a - 1)) = ↑b * ((X 1 + -X 0) ^ a * (X 1 + X 0) ^ (b - 1)) + ↑a * ((X 1 + -X 0) ^ (a - 1) * (X 1 + X 0) ^ b) -/ ring
  have r : ∀ (n : ℕ) (z : ℝ), He (n + 1) (z / √2) * √2 ^ (n + 1) =
      z * (He n (z / √2) * √2 ^ n) - 2 * n * (He (n - 1) (z / √2) * √2 ^ (n - 1)) := fun n z => by
    --> n : ℕ;  z : ℝ
    --> ⊢ He (n + 1) (z / √2) * √2 ^ (n + 1) = z * (He n (z / √2) * √2 ^ n) - 2 * ↑n * (He (n - 1) (z / √2) * √2 ^ (n - 1))
    rw [He_succ]; cases n with
    --> ⊢ (z / √2 * He 0 (z / √2) - ↑0 * He (0 - 1) (z / √2)) * √2 ^ (0 + 1) = z * (He 0 (z / √2) * √2 ^ 0) - 2 * ↑0 * (He (0 - 1) (z / √2) * √2 ^ (0 - 1))
    | zero => simp; /-> ⊢ z / √2 * He 0 (z / √2) * √2 = z * He 0 (z / √2) -/ field_simp
    --> ⊢ (z / √2 * He (n + 1) (z / √2) - ↑(n + 1) * He (n + 1 - 1) (z / √2)) * √2 ^ (n + 1 + 1) = z * (He (n + 1) (z / √2) * √2 ^ (n + 1)) - 2 * ↑(n + 1) * (He (n + 1 - 1) (z / √2) * √2 ^ (n + 1 - 1))
    | succ n => simp only [Nat.add_sub_cancel, pow_succ]; field_simp; ring_nf; simp; /-> ⊢ 2 * (1 + ↑n) * He n (z * (√2)⁻¹) = (1 + ↑n) * He n (z * (√2)⁻¹) * 2 -/ ring
  have key : ∀ a b, U (P a b) = (He a ((y - x) / √2) * √2 ^ a) * (He b ((x + y) / √2) * √2 ^ b) := by
    intro a b
    induction a using Nat.case_strong_induction_on with
    --> ⊢ U (P 0 b) = He 0 ((y - x) / √2) * √2 ^ 0 * (He b ((x + y) / √2) * √2 ^ b)
    | hz => induction b using Nat.case_strong_induction_on with
      --> ⊢ U (P 0 0) = He 0 ((y - x) / √2) * √2 ^ 0 * (He 0 ((x + y) / √2) * √2 ^ 0)
      | hz => simpa [P, He] using hU 0 1
      | hi b ih =>
        --> ih : ∀ m ≤ b, U (P 0 m) = He 0 ((y - x) / √2) * √2 ^ 0 * (He m ((x + y) / √2) * √2 ^ m)
        --> ⊢ U (P 0 (b + 1)) = He 0 ((y - x) / √2) * √2 ^ 0 * (He (b + 1) ((x + y) / √2) * √2 ^ (b + 1))
        rw [show P 0 (b + 1) = X 1 * P 0 b + X 0 * P 0 b by simp only [P]; ring, map_add, U0, U1, d0, d1, r]
        --> ⊢ y * U (P 0 b) - U (b • P 0 (b - 1) + 0 • P (0 - 1) b) + (x * U (P 0 b) - U (b • P 0 (b - 1) - 0 • P (0 - 1) b)) = He 0 ((y - x) / √2) * √2 ^ 0 * ((x + y) * (He b ((x + y) / √2) * √2 ^ b) - 2 * ↑b * (He (b - 1) ((x + y) / √2) * √2 ^ (b - 1)))
        simp only [map_add, map_sub, map_nsmul, ih b le_rfl, ih (b - 1) (by omega)]; simp only [nsmul_eq_mul]; ring
    | hi a ih =>
      --> ih : ∀ m ≤ a, U (P m b) = He m ((y - x) / √2) * √2 ^ m * (He b ((x + y) / √2) * √2 ^ b)
      --> ⊢ U (P (a + 1) b) = He (a + 1) ((y - x) / √2) * √2 ^ (a + 1) * (He b ((x + y) / √2) * √2 ^ b)
      rw [show P (a + 1) b = X 1 * P a b - X 0 * P a b by simp only [P]; ring, map_sub, U0, U1, d0, d1, r]
      --> ⊢ y * U (P a b) - U (b • P a (b - 1) + a • P (a - 1) b) - (x * U (P a b) - U (b • P a (b - 1) - a • P (a - 1) b)) = ((y - x) * (He a ((y - x) / √2) * √2 ^ a) - 2 * ↑a * (He (a - 1) ((y - x) / √2) * √2 ^ (a - 1))) * (He b ((x + y) / √2) * √2 ^ b)
      simp only [map_add, map_sub, map_nsmul, ih a le_rfl, ih (a - 1) (by omega)]; simp only [nsmul_eq_mul]; /-> ⊢ y * (He a ((y - x) / √2) * √2 ^ a * (He b ((x + y) / √2) * √2 ^ b)) - (↑b * U (P a (b - 1)) + ↑a * (He (a - 1) ((y - x) / √2) * √2 ^ (a - 1) * (He b ((x + y) / √2) * √2 ^ b))) - (x * (He a ((y - x) / √2) * √2 ^ a * (He b ((x + y) / √2) * √2 ^ b)) - (↑b * U (P a (b - 1)) - ↑a * (He (a - 1) ((y - x) / √2) * √2 ^ (a - 1) * (He b ((x + y) / √2) * √2 ^ b)))) = … -/ ring
  trans U (P a b)
  --> ⊢ He a ((y - x) / √2) * He b ((x + y) / √2) * √2 ^ (a + b) = U (P a b)
  · rw [key]; /-> ⊢ … = He a ((y - x) / √2) * √2 ^ a * (He b ((x + y) / √2) * √2 ^ b) -/ ring
  --> ⊢ U (P a b) = ∑ p ∈ range (a + 1), ∑ q ∈ range (b + 1), ↑(a.choose p) * ↑(b.choose q) * (-1) ^ (a - p) * (He (a + b - (p + q)) x * He (p + q) y)
  simp only [P, add_pow, sum_mul_sum, map_sum]
  --> ⊢ ∑ x ∈ range (a + 1), ∑ x_1 ∈ range (b + 1), U (X 1 ^ x * (-X 0) ^ (a - x) * ↑(a.choose x) * (X 1 ^ x_1 * X 0 ^ (b - x_1) * ↑(b.choose x_1))) = …
  refine sum_congr rfl fun p hp => sum_congr rfl fun q hq => ?_
  --> p : ℕ;  hp : p ∈ range (a + 1);  q : ℕ;  hq : q ∈ range (b + 1)
  --> ⊢ U (X 1 ^ p * (-X 0) ^ (a - p) * ↑(a.choose p) * (X 1 ^ q * X 0 ^ (b - q) * ↑(b.choose q))) = …
  have := hU (Finsupp.single 0 (a - p + (b - q)) + Finsupp.single 1 (p + q)) ((a.choose p : ℝ) * (b.choose q) * (-1) ^ (a - p))
  --> this : U ((monomial ((fun₀ | 0 => a - p + (b - q)) + fun₀ | 1 => p + q)) (↑(a.choose p) * ↑(b.choose q) * (-1) ^ (a - p))) = ↑(a.choose p) * ↑(b.choose q) * (-1) ^ (a - p) * (He (((fun₀ | 0 => a - p + (b - q)) + fun₀ | 1 => p + q) 0) x * He (((fun₀ | 0 => a - p + (b - q)) + fun₀ | 1 => p + q) 1) y)
  rw [show a + b - (p + q) = a - p + (b - q) by simp at hp hq; /-> hp : p ≤ a;  hq : q ≤ b -/ omega]
  --> ⊢ … = … * (He (a - p + (b - q)) x * He (p + q) y)
  refine Eq.trans ?_ (this.trans (by simp))
  --> ⊢ … = U ((monomial ((fun₀ | 0 => a - p + (b - q)) + fun₀ | 1 => p + q)) (↑(a.choose p) * ↑(b.choose q) * (-1) ^ (a - p)))
  congr 1
  --> ⊢ X 1 ^ p * (-X 0) ^ (a - p) * ↑(a.choose p) * (X 1 ^ q * X 0 ^ (b - q) * ↑(b.choose q)) = (monomial ((fun₀ | 0 => a - p + (b - q)) + fun₀ | 1 => p + q)) (↑(a.choose p) * ↑(b.choose q) * (-1) ^ (a - p))
  rw [monomial_single_add, ← C_mul_X_pow_eq_monomial, neg_pow (X 0 : MvPolynomial (Fin 2) ℝ)]; simp; /-> ⊢ X 1 ^ p * ((-1) ^ (a - p) * X 0 ^ (a - p)) * ↑(a.choose p) * … = X 0 ^ (a - p + (b - q)) * (↑(a.choose p) * ↑(b.choose q) * (-1) ^ (a - p) * X 1 ^ (p + q)) -/ ring

lemma hf_rot (a b : ℕ) (x y : ℝ) : hf a ((y - x) / √2) * hf b ((x + y) / √2) =
    ∑ M ∈ range (a + b + 1), brk a b M * (hf (a + b - M) x * hf M y) := by
  have e : exp (-((y - x) / √2) ^ 2 / 4) * exp (-((x + y) / √2) ^ 2 / 4) = exp (-x ^ 2 / 4) * exp (-y ^ 2 / 4) := by
    rw [← exp_add, ← exp_add]; congr 1; simp [div_pow]; /-> ⊢ -((y - x) ^ 2 / 2) / 4 + -((x + y) ^ 2 / 2) / 4 = -x ^ 2 / 4 + -y ^ 2 / 4 -/ ring
  trans He a ((y - x) / √2) * He b ((x + y) / √2) * √2 ^ (a + b) *
    (exp (-x ^ 2 / 4) * exp (-y ^ 2 / 4) / (hc a * hc b * √2 ^ (a + b)))
  --> ⊢ … = He a ((y - x) / √2) * He b ((x + y) / √2) * √2 ^ (a + b) * (rexp (-x ^ 2 / 4) * rexp (-y ^ 2 / 4) / (hc a * hc b * √2 ^ (a + b)))
  · rw [← e, hf_apply, hf_apply]; /-> ⊢ He a ((y - x) / √2) / hc a * rexp (-((y - x) / √2) ^ 2 / 4) * (He b ((x + y) / √2) / hc b * rexp (-((x + y) / √2) ^ 2 / 4)) = … * (rexp (-((y - x) / √2) ^ 2 / 4) * rexp (-((x + y) / √2) ^ 2 / 4) / (hc a * hc b * √2 ^ (a + b))) -/ field_simp
  --> ⊢ He a ((y - x) / √2) * He b ((x + y) / √2) * √2 ^ (a + b) * (rexp (-x ^ 2 / 4) * rexp (-y ^ 2 / 4) / (hc a * hc b * √2 ^ (a + b))) = …
  simp only [He_rot, brk, sum_mul, sum_div]
  rw [sum_comm (s := range (a + b + 1))]; refine sum_congr rfl fun p hp => ?_
  --> p : ℕ;  hp : p ∈ range (a + 1)
  --> ⊢ ∑ i ∈ range (b + 1), ↑(a.choose p) * ↑(b.choose i) * (-1) ^ (a - p) * (He (a + b - (p + i)) x * He (p + i) y) * … = ∑ x_1 ∈ range (a + b + 1), ∑ i ∈ range (b + 1), (if p + i = x_1 then ↑(a.choose p) * ↑(b.choose i) * (-1) ^ (a - p) else 0) * (√↑(a + b - x_1).factorial * √↑x_1.factorial) / (√↑a.factorial * √↑b.factorial * √2 ^ (a + b)) * ((hf (a + b - x_1)) x * (hf x_1) y)
  rw [sum_comm]; refine sum_congr rfl fun q hq => ?_
  --> q : ℕ;  hq : q ∈ range (b + 1)
  --> ⊢ ↑(a.choose p) * ↑(b.choose q) * (-1) ^ (a - p) * (He (a + b - (p + q)) x * He (p + q) y) * … = ∑ x_1 ∈ range (a + b + 1), (if p + q = x_1 then ↑(a.choose p) * ↑(b.choose q) * (-1) ^ (a - p) else 0) * … / … * ((hf (a + b - x_1)) x * (hf x_1) y)
  rw [sum_eq_single_of_mem (p + q) (by simp at *; omega) (fun M _ h => by simp [h.symm]), if_pos rfl]
  --> ⊢ … = … * (√↑(a + b - (p + q)).factorial * √↑(p + q).factorial) / … * ((hf (a + b - (p + q))) x * (hf (p + q)) y)
  simp only [hf_apply, hc]; /-> ⊢ … * (… / (√↑a.factorial * √√(2 * π) * (√↑b.factorial * √√(2 * π)) * √2 ^ (a + b))) = … * (He (a + b - (p + q)) x / (√↑(a + b - (p + q)).factorial * √√(2 * π)) * rexp (-x ^ 2 / 4) * (He (p + q) y / (√↑(p + q).factorial * √√(2 * π)) * rexp (-y ^ 2 / 4))) -/ field_simp

end HP
end

/-! # Distances as weights -/
noncomputable section
namespace HP
open MeasureTheory SchwartzMap Finset Function Real Filter Topology

section
variable {ι : Type} [Fintype ι] [DecidableEq ι]

/-- Differentiation of an integral with respect to an exponent. -/
lemma HasInt.deriv {F b : (ι → ℝ) → ℝ} {Φ : ℝ → ℝ} {d : ℝ} (hb : Continuous b)
    (h : ∀ᶠ t in 𝓝 0, HasInt (fun x => F x * exp (t * b x)) (Φ t)) (hd : HasDerivAt Φ d 0) :
    HasInt (fun x => F x * b x) d := by
  obtain ⟨ε, hε, H⟩ := Metric.eventually_nhds_iff.1 h
  --> ε : ℝ;  hε : ε > 0;  H : ∀ ⦃y : ℝ⦄, dist y 0 < ε → HasInt (fun x => F x * rexp (y * b x)) (Φ y)
  have hF : Integrable F := by simpa using h.self_of_nhds.1
  have h1 := (@H (ε / 2) (by simp [abs_of_pos hε, hε])).1
  --> h1 : Integrable (fun x => F x * rexp (ε / 2 * b x)) volume
  have h2 := (@H (-(ε / 2)) (by simp [abs_of_pos hε, hε])).1
  --> h2 : Integrable (fun x => F x * rexp (-(ε / 2) * b x)) volume
  have := hasDerivAt_integral_of_dominated_loc_of_deriv_le (μ := volume) (F := fun t x => F x * exp (t * b x))
    (F' := fun t x => F x * (exp (t * b x) * (1 * b x))) (x₀ := 0) (Metric.ball_mem_nhds 0 (show 0 < ε / 4 by positivity))
    (h.mono fun t ht => ht.1.1) h.self_of_nhds.1 (hF.1.mul (by fun_prop)) (.of_forall fun x t ht => ?_)
    ((h1.abs.fun_add h2.abs).div_const (ε / 4))
    (.of_forall fun x t _ => (((hasDerivAt_id' t).mul_const (b x)).exp).const_mul (F x))
  --> this : Integrable (fun x => F x * (rexp (0 * b x) * (1 * b x))) volume ∧ HasDerivAt (fun n => ∫ (a : ι → ℝ), F a * rexp (n * b a)) (∫ (a : ι → ℝ), F a * (rexp (0 * b a) * (1 * b a))) 0
  · simp only [zero_mul, exp_zero, one_mul] at this
    --> this : Integrable (fun x => F x * b x) volume ∧ HasDerivAt … (∫ (x : ι → ℝ), F x * b x) 0
    exact ⟨this.1, this.2.unique (hd.congr_of_eventuallyEq (h.mono fun t ht => ht.2))⟩
  --> x : ι → ℝ;  t : ℝ;  ht : t ∈ Metric.ball 0 (ε / 4)
  --> ⊢ ‖F x * (rexp (t * b x) * (1 * b x))‖ ≤ (|F x * rexp (ε / 2 * b x)| + |F x * rexp (-(ε / 2) * b x)|) / (ε / 4)
  · simp only [Metric.mem_ball, dist_zero_right, norm_eq_abs] at ht
    --> ht : |t| < ε / 4
    have a1 : exp (t * b x) * (ε / 4 * |b x|) ≤ exp (ε / 4 * |b x|) * exp (ε / 4 * |b x|) := by
      gcongr exp ?_ * ?_
      --> ⊢ t * b x ≤ ε / 4 * |b x|
      · exact (le_abs_self _).trans (by rw [abs_mul]; /-> ⊢ |t| * |b x| ≤ ε / 4 * |b x| -/ gcongr)
      --> ⊢ ε / 4 * |b x| ≤ rexp (ε / 4 * |b x|)
      · linarith [add_one_le_exp (ε / 4 * |b x|)]
    have a2 : exp (ε / 4 * |b x|) * exp (ε / 4 * |b x|) ≤ exp (ε / 2 * b x) + exp (-(ε / 2) * b x) := by
      rw [← exp_add]
      --> ⊢ rexp (ε / 4 * |b x| + ε / 4 * |b x|) ≤ rexp (ε / 2 * b x) + rexp (-(ε / 2) * b x)
      rcases abs_choice (b x) with e | e <;> rw [e]
      --> e : |b x| = b x  ⊢ rexp (ε / 4 * b x + ε / 4 * b x) ≤ rexp (ε / 2 * b x) + rexp (-(ε / 2) * b x)
      · exact le_add_of_le_of_nonneg (exp_le_exp.2 (by linarith)) (exp_nonneg _)
      --> e : |b x| = -b x  ⊢ rexp (ε / 4 * -b x + ε / 4 * -b x) ≤ rexp (ε / 2 * b x) + rexp (-(ε / 2) * b x)
      · exact le_add_of_nonneg_of_le (exp_nonneg _) (exp_le_exp.2 (by linarith))
    simp only [norm_eq_abs, abs_mul, abs_exp, one_mul]
    --> ⊢ |F x| * (rexp (t * b x) * |b x|) ≤ (|F x| * rexp (ε / 2 * b x) + |F x| * rexp (-(ε / 2) * b x)) / (ε / 4)
    rw [le_div_iff₀ (by positivity)]
    --> ⊢ |F x| * (rexp (t * b x) * |b x|) * (ε / 4) ≤ |F x| * rexp (ε / 2 * b x) + |F x| * rexp (-(ε / 2) * b x)
    linarith [mul_le_mul_of_nonneg_left (a1.trans a2) (abs_nonneg (F x))]

/-- What the proof needs to know about a distance. -/
structure Good (r : (ι → ℝ) → ℝ) : Prop where
  nn : ∀ x, 0 ≤ r x
  tg : HasTemperateGrowth fun x => r x ^ 2
  inv : Wt fun x => (r x)⁻¹
  ne : ∀ᵐ x, r x ≠ 0

lemma inv_mul_sq (r : ℝ) : r⁻¹ * r ^ 2 = r := by by_cases h : r = 0 <;> simp [h, sq]

lemma Good.wt {r : (ι → ℝ) → ℝ} (h : Good r) : Wt r := by simpa only [inv_mul_sq] using h.inv.mul h.tg

def Jn (d : ℕ) : ℝ := ∏ k ∈ range d, (2 * k + 2) / (2 * k + 3 : ℝ)

lemma Jn_int (d : ℕ) : ∫ t in Set.Ioi (0 : ℝ), √(1 + t ^ 2)⁻¹ ^ (2 * d + 3) = Jn d := by
  have h1 : ∫ u in (0 : ℝ)..π / 2, cos u ^ (2 * d + 1) = Jn d := by
    induction d with
    --> ⊢ ∫ (u : ℝ) in 0..π / 2, cos u ^ (2 * 0 + 1) = Jn 0
    | zero => simp [Jn]
    | succ d ih =>
      --> ih : ∫ (u : ℝ) in 0..π / 2, cos u ^ (2 * d + 1) = Jn d
      --> ⊢ ∫ (u : ℝ) in 0..π / 2, cos u ^ (2 * (d + 1) + 1) = Jn (d + 1)
      rw [show 2 * (d + 1) + 1 = 2 * d + 1 + 2 by ring, integral_cos_pow, ih, Jn, Jn, prod_range_succ]
      --> ⊢ (cos (π / 2) ^ (2 * d + 1 + 1) * sin (π / 2) - cos 0 ^ (2 * d + 1 + 1) * sin 0) / (↑(2 * d + 1) + 2) + (↑(2 * d + 1) + 1) / (↑(2 * d + 1) + 2) * ∏ k ∈ range d, (2 * ↑k + 2) / (2 * ↑k + 3) = (∏ x ∈ range d, (2 * ↑x + 2) / (2 * ↑x + 3)) * ((2 * ↑d + 2) / (2 * ↑d + 3))
      simp only [cos_pi_div_two, sin_zero]; push_cast; /-> ⊢ (0 ^ (2 * d + 1 + 1) * sin (π / 2) - cos 0 ^ (2 * d + 1 + 1) * 0) / (2 * ↑d + 1 + 2) + (2 * ↑d + 1 + 1) / (2 * ↑d + 1 + 2) * … = (∏ k ∈ range d, (2 * ↑k + 2) / (2 * ↑k + 3)) * ((2 * ↑d + 2) / (2 * ↑d + 3)) -/ ring
  have c : Continuous fun u => cos u ^ (2 * d + 1) := by fun_prop
  have D := fun y => (c.integral_hasStrictDerivAt 0 y).hasDerivAt
  --> D : ∀ (y : ℝ), HasDerivAt (fun u => ∫ (x : ℝ) in 0..u, cos x ^ (2 * d + 1)) (cos y ^ (2 * d + 1)) y
  rw [integral_Ioi_of_hasDerivAt_of_nonneg' (fun t _ => ((D _).comp t (hasDerivAt_arctan' t)).congr_deriv ?_)
    (fun t _ => by positivity) ((D (π / 2)).continuousAt.tendsto.comp (tendsto_arctan_atTop.mono_right nhdsWithin_le_nhds))]
  --> ⊢ (∫ (x : ℝ) in 0..π / 2, cos x ^ (2 * d + 1)) - ((fun u => ∫ (x : ℝ) in 0..u, cos x ^ (2 * d + 1)) ∘ arctan) 0 = Jn d
  · simp [h1]
  --> t : ℝ;  x✝ : t ∈ Set.Ici 0
  --> ⊢ cos (arctan t) ^ (2 * d + 1) * (1 + t ^ 2)⁻¹ = √(1 + t ^ 2)⁻¹ ^ (2 * d + 3)
  · rw [cos_arctan, pow_add _ (2 * d + 1) 2, sq_sqrt (by positivity), sqrt_inv, one_div]

lemma Good.coulomb {r : (ι → ℝ) → ℝ} (hr : Good r) (F : Sch ι) {κ : Type} (Z : Finset κ) (c : κ → ℝ) (d : κ → ℕ)
    {σ : ℝ} (hσ : 0 < σ)
    (h : ∀ s > 0, ∫ x, F x * exp (-s * r x ^ 2 / 2) = ∑ z ∈ Z, c z * √(1 + σ ^ 2 * s)⁻¹ ^ (2 * d z + 3)) :
    ∫ x, (r x)⁻¹ * F x = √(2 / π) / σ * ∑ z ∈ Z, c z * Jn (d z) := by
  have g : ∀ x, ∫ t in Set.Ioi (0 : ℝ), exp (-(r x ^ 2 / 2) * t ^ 2) = (r x)⁻¹ * (√(2 / π))⁻¹ := fun x => by
    --> x : ι → ℝ  ⊢ ∫ (t : ℝ) in Set.Ioi 0, rexp (-(r x ^ 2 / 2) * t ^ 2) = (r x)⁻¹ * (√(2 / π))⁻¹
    rw [integral_gaussian_Ioi]; simp [sqrt_div, pi_pos.le, sqrt_sq (hr.nn x)]; field_simp; /-> ⊢ √2 ^ 2 / r x = 2 / r x -/ simp
  have cr := hr.tg.1.continuous
  --> cr : Continuous fun x => r x ^ 2
  have := integral_integral_swap (μ := volume) (ν := volume.restrict (Set.Ioi (0 : ℝ)))
    (f := fun x t => F x * exp (-(r x ^ 2 / 2) * t ^ 2)) ?_
  --> this : ∫ (x : ι → ℝ), ∫ (y : ℝ) in Set.Ioi 0, F x * rexp (-(r x ^ 2 / 2) * y ^ 2) = ∫ (y : ℝ) in Set.Ioi 0, ∫ (x : ι → ℝ), F x * rexp (-(r x ^ 2 / 2) * y ^ 2)
  · have J : ∀ n, ∫ t in Set.Ioi (0 : ℝ), √(1 + σ ^ 2 * t ^ 2)⁻¹ ^ (2 * n + 3) = σ⁻¹ * Jn n := fun n => by
      --> n : ℕ  ⊢ ∫ (t : ℝ) in Set.Ioi 0, √(1 + σ ^ 2 * t ^ 2)⁻¹ ^ (2 * n + 3) = σ⁻¹ * Jn n
      have := integral_comp_mul_left_Ioi (fun t => √(1 + t ^ 2)⁻¹ ^ (2 * n + 3)) 0 hσ
      --> this : ∫ (x : ℝ) in Set.Ioi 0, √(1 + (σ * x) ^ 2)⁻¹ ^ (2 * n + 3) = σ⁻¹ • ∫ (x : ℝ) in Set.Ioi (σ * 0), √(1 + x ^ 2)⁻¹ ^ (2 * n + 3)
      simpa only [mul_zero, Jn_int, mul_pow, smul_eq_mul] using this
    rw [setIntegral_congr_fun (f := fun t => ∫ x, F x * exp (-(r x ^ 2 / 2) * t ^ 2)) measurableSet_Ioi
      (g := fun t => ∑ z ∈ Z, c z * √(1 + σ ^ 2 * t ^ 2)⁻¹ ^ (2 * d z + 3))
      (fun t ht => Eq.trans (by beta_reduce; congr 1; ext x; congr 2; ring) (h (t ^ 2) (pow_pos ht 2))),
      integral_finsetSum _ fun z _ => Integrable.const_mul (.of_integral_ne_zero (by rw [J, Jn]; positivity)) _] at this
    --> this : … = ∑ i ∈ Z, ∫ (a : ℝ) in Set.Ioi 0, c i * √(1 + σ ^ 2 * a ^ 2)⁻¹ ^ (2 * d i + 3) ∂volume
    simp only [integral_const_mul, g, J, mul_left_comm _ σ⁻¹, ← mul_sum] at this
    --> this : ∫ (x : ι → ℝ), F x * ((r x)⁻¹ * (√(2 / π))⁻¹) = σ⁻¹ * ∑ i ∈ Z, c i * Jn (d i)
    simp only [← mul_assoc, integral_mul_const, mul_comm (F _) (r _)⁻¹] at this
    --> this : (∫ (a : ι → ℝ), (r a)⁻¹ * F a) * (√(2 / π))⁻¹ = σ⁻¹ * ∑ i ∈ Z, c i * Jn (d i)
    rw [mul_inv_eq_iff_eq_mul₀ (by positivity)] at this
    --> this : ∫ (a : ι → ℝ), (r a)⁻¹ * F a = (σ⁻¹ * ∑ i ∈ Z, c i * Jn (d i)) * √(2 / π)
    rw [this]; /-> ⊢ (σ⁻¹ * ∑ i ∈ Z, c i * Jn (d i)) * √(2 / π) = √(2 / π) / σ * ∑ z ∈ Z, c z * Jn (d z) -/ ring
  --> ⊢ Integrable (uncurry fun x t => F x * rexp (-(r x ^ 2 / 2) * t ^ 2)) (volume.prod (volume.restrict (Set.Ioi 0)))
  · rw [integrable_prod_iff (Continuous.aestronglyMeasurable (by
      --> ⊢ Continuous (uncurry fun x t => F x * rexp (-(r x ^ 2 / 2) * t ^ 2))
      exact (F.continuous.comp continuous_fst).mul (((cr.comp continuous_fst).div_const 2).neg.mul (continuous_snd.pow 2)).rexp))]
    --> ⊢ (∀ᵐ (x : ι → ℝ), Integrable (fun y => uncurry (fun x t => F x * rexp (-(r x ^ 2 / 2) * t ^ 2)) (x, y)) (volume.restrict (Set.Ioi 0))) ∧ Integrable (fun x => ∫ (y : ℝ) in Set.Ioi 0, ‖uncurry (fun x t => F x * rexp (-(r x ^ 2 / 2) * t ^ 2)) (x, y)‖) volume
    constructor
    --> ⊢ ∀ᵐ (x : ι → ℝ), …
    · filter_upwards [hr.ne] with x hx
      --> x : ι → ℝ;  hx : r x ≠ 0
      exact ((integrable_exp_neg_mul_sq (b := r x ^ 2 / 2) (by positivity)).const_mul (F x)).integrableOn
    --> ⊢ Integrable (fun x => ∫ (y : ℝ) in Set.Ioi 0, ‖uncurry (fun x t => F x * rexp (-(r x ^ 2 / 2) * t ^ 2)) (x, y)‖) volume
    · simp only [uncurry, norm_eq_abs, abs_mul, abs_exp, integral_const_mul, g]
      --> ⊢ Integrable (fun x => |F x| * ((r x)⁻¹ * (√(2 / π))⁻¹)) volume
      refine ((hr.inv F).abs.mul_const (√(2 / π))⁻¹).congr (.of_forall fun x => ?_)
      --> x : ι → ℝ
      --> ⊢ (fun x => |(fun x => (r x)⁻¹) x * F x| * (√(2 / π))⁻¹) x = (fun x => |F x| * ((r x)⁻¹ * (√(2 / π))⁻¹)) x
      simp only [abs_mul, abs_inv, abs_of_nonneg (hr.nn x)]; /-> ⊢ (r x)⁻¹ * |F x| * (√(2 / π))⁻¹ = |F x| * ((r x)⁻¹ * (√(2 / π))⁻¹) -/ ring

lemma Good.linear {r : (ι → ℝ) → ℝ} (hr : Good r) (F : Sch ι) {κ : Type} (Z : Finset κ) (c : κ → ℝ) (d : κ → ℕ)
    {σ : ℝ} (hσ : 0 < σ)
    (h : ∀ s > 0, ∫ x, F x * exp (-s * r x ^ 2 / 2) = ∑ z ∈ Z, c z * √(1 + σ ^ 2 * s)⁻¹ ^ (2 * d z + 3)) :
    ∫ x, r x * F x = √(2 / π) * σ * ∑ z ∈ Z, c z * ((2 * d z + 2) * Jn (d z)) := by
  have cr := hr.tg.1.continuous
  --> cr : Continuous fun x => r x ^ 2
  have := hr.coulomb (mu (fun x => r x ^ 2) F) Z (fun z => c z * (2 * d z + 3) * σ ^ 2) (fun z => d z + 1) hσ fun s hs => ?_
  --> this : ∫ (x : ι → ℝ), (r x)⁻¹ * ((mu fun x => r x ^ 2) F) x = √(2 / π) / σ * ∑ z ∈ Z, c z * (2 * ↑(d z) + 3) * σ ^ 2 * Jn (d z + 1)
  · simp only [mu_apply hr.tg, ← mul_assoc, inv_mul_sq] at this
    --> this : ∫ (x : ι → ℝ), r x * F x = √(2 / π) / σ * ∑ z ∈ Z, c z * (2 * ↑(d z) + 3) * σ ^ 2 * Jn (d z + 1)
    rw [this, mul_sum, mul_sum]; refine sum_congr rfl fun z _ => ?_
    --> z : κ;  x✝ : z ∈ Z
    --> ⊢ √(2 / π) / σ * (c z * (2 * ↑(d z) + 3) * σ ^ 2 * Jn (d z + 1)) = √(2 / π) * σ * (c z * ((2 * ↑(d z) + 2) * Jn (d z)))
    rw [Jn, prod_range_succ, ← Jn]; /-> ⊢ √(2 / π) / σ * (c z * (2 * ↑(d z) + 3) * σ ^ 2 * (Jn (d z) * ((2 * ↑(d z) + 2) / (2 * ↑(d z) + 3)))) = … -/ field_simp
  --> s : ℝ;  hs : s > 0
  --> ⊢ ∫ (x : ι → ℝ), ((mu fun x => r x ^ 2) F) x * rexp (-s * r x ^ 2 / 2) = ∑ z ∈ Z, c z * (2 * ↑(d z) + 3) * σ ^ 2 * √(1 + σ ^ 2 * s)⁻¹ ^ (2 * (d z + 1) + 3)
  · refine (HasInt.congr (HasInt.deriv (F := fun x => F x * exp (-s * r x ^ 2 / 2))
      (Φ := fun t => ∑ z ∈ Z, c z * √(1 + σ ^ 2 * (s - 2 * t))⁻¹ ^ (2 * d z + 3)) cr ?_ ?_)
      fun x => by rw [mu_apply hr.tg]; ring).2
    --> ⊢ ∀ᶠ (t : ℝ) in 𝓝 0, HasInt (fun x => F x * rexp (-s * r x ^ 2 / 2) * rexp (t * r x ^ 2)) (∑ z ∈ Z, c z * √(1 + σ ^ 2 * (s - 2 * t))⁻¹ ^ (2 * d z + 3))
    · filter_upwards [gt_mem_nhds (half_pos hs)] with t ht
      --> t : ℝ;  ht : t < s / 2
      refine HasInt.congr ⟨?_, h (s - 2 * t) (by linarith)⟩ fun x => by rw [mul_assoc, ← exp_add]; congr 2; /-> x : ι → ℝ  ⊢ -(s - 2 * t) * r x ^ 2 / 2 = -s * r x ^ 2 / 2 + t * r x ^ 2 -/ ring
      --> ⊢ Integrable (fun x => F x * rexp (-(s - 2 * t) * r x ^ 2 / 2)) volume
      refine F.integrable.mul_bdd (c := 1) ((cr.const_mul _).div_const 2).rexp.aestronglyMeasurable (.of_forall fun x => ?_)
      --> x : ι → ℝ  ⊢ ‖rexp (-(s - 2 * t) * r x ^ 2 / 2)‖ ≤ 1
      simp; /-> ⊢ (2 * t - s) * r x ^ 2 / 2 ≤ 0 -/ nlinarith [sq_nonneg (r x)]
    --> ⊢ HasDerivAt (fun t => ∑ z ∈ Z, c z * √(1 + σ ^ 2 * (s - 2 * t))⁻¹ ^ (2 * d z + 3)) (∑ z ∈ Z, …) 0
    · refine HasDerivAt.fun_sum fun z _ => ?_
      --> z : κ;  x✝ : z ∈ Z  ⊢ HasDerivAt (fun t => …) (c z * (2 * ↑(d z) + 3) * σ ^ 2 * …) 0
      have p : 0 < 1 + σ ^ 2 * (s - 2 * 0) := by simp; /-> ⊢ 0 < 1 + σ ^ 2 * s -/ positivity
      refine (((((((((hasDerivAt_id' (0 : ℝ)).const_mul 2).const_sub s).const_mul (σ ^ 2)).const_add 1).fun_inv p.ne').sqrt
        (inv_pos.2 p).ne').fun_pow _).const_mul _).congr_deriv ?_
      --> ⊢ c z * (↑(2 * d z + 3) * √(1 + σ ^ 2 * (s - 2 * 0))⁻¹ ^ (2 * d z + 3 - 1) * (-(σ ^ 2 * -(2 * 1)) / (1 + σ ^ 2 * (s - 2 * 0)) ^ 2 / (2 * √(1 + σ ^ 2 * (s - 2 * 0))⁻¹))) = c z * (2 * ↑(d z) + 3) * σ ^ 2 * …
      simp only [mul_zero, sub_zero] at p ⊢
      --> p : 0 < 1 + σ ^ 2 * s
      --> ⊢ c z * (↑(2 * d z + 3) * √(1 + σ ^ 2 * s)⁻¹ ^ (2 * d z + 3 - 1) * (-(σ ^ 2 * -(2 * 1)) / (1 + σ ^ 2 * s) ^ 2 / (2 * √(1 + σ ^ 2 * s)⁻¹))) = …
      have e : 1 + σ ^ 2 * s = (√(1 + σ ^ 2 * s)⁻¹ ^ 2)⁻¹ := by rw [sq_sqrt (by positivity), inv_inv]
      have q : 0 < √(1 + σ ^ 2 * s)⁻¹ := by positivity
      generalize √(1 + σ ^ 2 * s)⁻¹ = y at *
      --> y : ℝ;  e : 1 + σ ^ 2 * s = (y ^ 2)⁻¹;  q : 0 < y
      --> ⊢ c z * (↑(2 * d z + 3) * y ^ (2 * d z + 3 - 1) * (… / (2 * y))) = c z * (2 * ↑(d z) + 3) * σ ^ 2 * y ^ (2 * (d z + 1) + 3)
      rw [e, show 2 * d z + 3 - 1 = 2 * d z + 2 by omega]; push_cast; field_simp; /-> ⊢ c z * y ^ (2 * d z + 2) * y ^ 3 = c z * y ^ (2 * (d z + 1) + 3) -/ ring

lemma majorant (f : Sch ι) : ∃ C, 0 ≤ C ∧ ∀ x, |f x| ≤ C * ∏ j, (1 + x j ^ 2)⁻¹ := by
  have tg : HasTemperateGrowth fun x : ι → ℝ => ∏ j, (1 + x j ^ 2) := by
    induction (univ : Finset ι) using Finset.induction_on with
    --> ⊢ HasTemperateGrowth fun x => ∏ j ∈ ∅, (1 + x j ^ 2)
    | empty => simp only [prod_empty]; fun_prop
    --> i : ι;  s : Finset ι;  hi : i ∉ s;  ih : HasTemperateGrowth fun x => ∏ j ∈ s, (1 + x j ^ 2)
    --> ⊢ HasTemperateGrowth fun x => ∏ j ∈ insert i s, (1 + x j ^ 2)
    | insert i s hi ih => simp only [prod_insert hi]; /-> ⊢ HasTemperateGrowth fun x => (1 + x i ^ 2) * ∏ j ∈ s, (1 + x j ^ 2) -/ fun_prop
  refine ⟨SchwartzMap.seminorm ℝ 0 0 (mu (fun x : ι → ℝ => ∏ j, (1 + x j ^ 2)) f), by positivity, fun x => ?_⟩
  --> x : ι → ℝ
  --> ⊢ |f x| ≤ (SchwartzMap.seminorm ℝ 0 0) ((mu fun x => ∏ j, (1 + x j ^ 2)) f) * ∏ j, (1 + x j ^ 2)⁻¹
  have p : 0 < ∏ j, (1 + x j ^ 2) := by positivity
  rw [prod_inv_distrib, le_mul_inv_iff₀ p]
  --> ⊢ |f x| * ∏ j, (1 + x j ^ 2) ≤ (SchwartzMap.seminorm ℝ 0 0) ((mu fun x => ∏ j, (1 + x j ^ 2)) f)
  refine le_trans ?_ (norm_le_seminorm ℝ _ x)
  --> ⊢ |f x| * ∏ j, (1 + x j ^ 2) ≤ ‖((mu fun x => ∏ j, (1 + x j ^ 2)) f) x‖
  rw [mu_apply tg, norm_eq_abs, abs_mul, abs_of_pos p, mul_comm]
end

variable {N : ℕ}
abbrev Ix (N : ℕ) := Fin N × Fin 3
abbrev Conf (N : ℕ) := Ix N → ℝ
abbrev State (N : ℕ) := Sch (Ix N)

def rad (i : Fin N) (x : Conf N) : ℝ := √(∑ k, x (i, k) ^ 2)
def dst (i j : Fin N) (x : Conf N) : ℝ := √(∑ k, (x (i, k) - x (j, k)) ^ 2)

lemma rad_sq (i : Fin N) (x : Conf N) : rad i x ^ 2 = ∑ k, x (i, k) ^ 2 := sq_sqrt (by positivity)
lemma dst_sq (i j : Fin N) (x : Conf N) : dst i j x ^ 2 = ∑ k, (x (i, k) - x (j, k)) ^ 2 := sq_sqrt (by positivity)
lemma dst_comm (i j : Fin N) : dst i j = dst j i := by ext x; /-> x : Conf N  ⊢ dst i j x = dst j i x -/ simp only [dst, sub_sq_comm]

lemma rad_good (i : Fin N) : Good (rad i) := by
  have le : ∀ x k, |x (i, k)| ≤ rad i x := fun x k =>
    abs_le_sqrt (single_le_sum (f := fun k => x (i, k) ^ 2) (fun _ _ => sq_nonneg _) (mem_univ k))
  have ne : ∀ k, ∀ᵐ x : Conf N, x (i, k) ≠ 0 := fun k => by
    --> k : Fin 3  ⊢ ∀ᵐ (x : Conf N), x (i, k) ≠ 0
    rw [volume_pi]; /-> ⊢ ∀ᵐ (x : Conf N) ∂Measure.pi fun x => volume, x (i, k) ≠ 0 -/ exact Measure.ae_eval_ne (fun _ : Ix N => (volume : Measure ℝ)) (i, k) (0 : ℝ)
  refine ⟨fun _ => sqrt_nonneg _, by simp only [rad_sq]; fun_prop, fun f => ?_,
    (ne 0).mono fun x hx => ((abs_pos.2 hx).trans_le (le x 0)).ne'⟩
  --> f : Sch (Ix N)  ⊢ Integrable (fun x => (fun x => (rad i x)⁻¹) x * f x) volume
  obtain ⟨C, C0, hC⟩ := majorant f
  --> C : ℝ;  C0 : 0 ≤ C;  hC : ∀ (x : Ix N → ℝ), |f x| ≤ C * ∏ j, (1 + x j ^ 2)⁻¹
  have loc : IntegrableOn (fun t : ℝ => (√|t|)⁻¹) (Set.Icc (-1) 1) := by
    rw [← intervalIntegrable_iff_integrableOn_Icc_of_le (by norm_num)]
    --> ⊢ IntervalIntegrable (fun t => (√|t|)⁻¹) volume (-1) 1
    refine intervalIntegrable_of_even (by simp) fun t ht => ?_
    --> t : ℝ;  ht : 0 < t  ⊢ IntervalIntegrable (fun t => (√|t|)⁻¹) volume 0 t
    refine (intervalIntegral.intervalIntegrable_rpow' (r := -(1 / 2)) (by norm_num)).congr fun x hx => ?_
    --> x : ℝ;  hx : x ∈ Set.uIoc 0 t  ⊢ x ^ (-(1 / 2)) = (√|x|)⁻¹
    rw [Set.uIoc_of_le ht.le] at hx
    --> hx : x ∈ Set.Ioc 0 t
    simp only [rpow_neg hx.1.le, abs_of_pos hx.1, sqrt_eq_rpow]
  have one : Integrable fun t : ℝ => max 1 (√|t|)⁻¹ * (1 + t ^ 2)⁻¹ := by
    refine (integrable_inv_one_add_sq.fun_add (loc.integrable_indicator measurableSet_Icc)).mono'
      (Measurable.aestronglyMeasurable (by fun_prop)) (.of_forall fun t => ?_)
    --> t : ℝ
    --> ⊢ ‖max 1 (√|t|)⁻¹ * (1 + t ^ 2)⁻¹‖ ≤ (1 + t ^ 2)⁻¹ + (Set.Icc (-1) 1).indicator (fun t => (√|t|)⁻¹) t
    rw [norm_of_nonneg (by positivity), max_mul_of_nonneg _ _ (by positivity)]
    --> ⊢ max (1 * (1 + t ^ 2)⁻¹) ((√|t|)⁻¹ * (1 + t ^ 2)⁻¹) ≤ …
    have a : 0 ≤ (1 + t ^ 2)⁻¹ := by positivity
    have b : (1 + t ^ 2)⁻¹ ≤ 1 := inv_le_one_of_one_le₀ (by nlinarith)
    have c : 0 ≤ (√|t|)⁻¹ := by positivity
    by_cases h : t ∈ Set.Icc (-1) 1
    --> h : t ∈ Set.Icc (-1) 1
    · rw [Set.indicator_of_mem h]; /-> ⊢ max (1 * (1 + t ^ 2)⁻¹) ((√|t|)⁻¹ * (1 + t ^ 2)⁻¹) ≤ (1 + t ^ 2)⁻¹ + (√|t|)⁻¹ -/ apply max_le <;> nlinarith
    --> h : t ∉ Set.Icc (-1) 1
    · have : (√|t|)⁻¹ ≤ 1 := inv_le_one_of_one_le₀ (one_le_sqrt.2 (not_le.1 (mt abs_le.1 h)).le)
      rw [Set.indicator_of_notMem h]; /-> ⊢ max (1 * (1 + t ^ 2)⁻¹) ((√|t|)⁻¹ * (1 + t ^ 2)⁻¹) ≤ (1 + t ^ 2)⁻¹ + 0 -/ apply max_le <;> nlinarith
  refine ((Integrable.fintype_prod (μ := fun _ => volume) fun _ : Ix N => one).const_mul C).mono'
    (AEStronglyMeasurable.mul (Measurable.aestronglyMeasurable (by unfold rad; fun_prop)) f.continuous.aestronglyMeasurable) ?_
  --> ⊢ ∀ᵐ (a : Ix N → ℝ) ∂Measure.pi fun x => volume, ‖(fun x => (rad i x)⁻¹) a * f a‖ ≤ C * ∏ i, max 1 (√|a i|)⁻¹ * (1 + a i ^ 2)⁻¹
  filter_upwards [ne 0, ne 1] with x h0 h1
  --> x : Ix N → ℝ;  h0 : x (i, 0) ≠ 0;  h1 : x (i, 1) ≠ 0
  --> ⊢ ‖(rad i x)⁻¹ * f x‖ ≤ C * ∏ i, max 1 (√|x i|)⁻¹ * (1 + x i ^ 2)⁻¹
  have r0 : 0 ≤ rad i x := sqrt_nonneg _
  have : (rad i x)⁻¹ ≤ ∏ j, max 1 (√|x j|)⁻¹ := by
    refine le_trans ?_ (prod_le_prod_of_subset_of_one_le (subset_univ {(i, 0), (i, 1)}) (fun _ _ => by positivity) fun _ _ _ => le_max_left _ _)
    --> ⊢ (rad i x)⁻¹ ≤ ∏ i ∈ {(i, 0), (i, 1)}, max 1 (√|x i|)⁻¹
    rw [prod_pair (by simp), ← mul_self_sqrt r0, mul_inv]
    --> ⊢ (√(rad i x))⁻¹ * (√(rad i x))⁻¹ ≤ max 1 (√|x (i, 0)|)⁻¹ * max 1 (√|x (i, 1)|)⁻¹
    gcongr <;> refine le_max_of_le_right ?_ <;> gcongr <;> apply le
  rw [prod_mul_distrib, norm_eq_abs, abs_mul, abs_inv, abs_of_nonneg r0, mul_left_comm]
  --> ⊢ (rad i x)⁻¹ * |f x| ≤ (∏ x_1, max 1 (√|x x_1|)⁻¹) * (C * ∏ x_1, (1 + x x_1 ^ 2)⁻¹)
  gcongr; /-> ⊢ |f x| ≤ C * ∏ x_1, (1 + x x_1 ^ 2)⁻¹ -/ exact hC x

/-- Puts the relative motion of a pair in place `i`, and its centre in place `j`. -/
def beam {i j : Fin N} (h : i ≠ j) : Rot (Ix N) where
  f := { toFun := fun x p => if p.1 = i then (x (j, p.2) - x (i, p.2)) / √2 else
            if p.1 = j then (x (i, p.2) + x (j, p.2)) / √2 else x p
         map_add' := fun x y => by ext p; simp only [Pi.add_apply]; /-> p : Ix N  ⊢ (if p.1 = i then (x (j, p.2) + y (j, p.2) - (x (i, p.2) + y (i, p.2))) / √2 else if p.1 = j then (x (i, p.2) + y (i, p.2) + (x (j, p.2) + y (j, p.2))) / √2 else x p + y p) = (if p.1 = i then (x (j, p.2) - x (i, p.2)) / √2 else if p.1 = j then (x (i, p.2) + x (j, p.2)) / √2 else x p) + if p.1 = i then (y (j, p.2) - y (i, p.2)) / √2 else if p.1 = j then (y (i, p.2) + y (j, p.2)) / √2 else y p -/ split_ifs <;> ring
         map_smul' := fun c x => by ext p; simp only [Pi.smul_apply, smul_eq_mul, RingHom.id_apply]; split_ifs <;> ring }
  dot x y := by
    --> ⊢ { toFun := fun x p => if p.1 = i then (x (j, p.2) - x (i, p.2)) / √2 else if p.1 = j then (x (i, p.2) + x (j, p.2)) / √2 else x p, map_add' := ⋯, map_smul' := ⋯ } x ⬝ᵥ { toFun := fun x p => if p.1 = i then (x (j, p.2) - x (i, p.2)) / √2 else if p.1 = j then (x (i, p.2) + x (j, p.2)) / √2 else x p, map_add' := ⋯, map_smul' := ⋯ } y = x ⬝ᵥ y
    simp only [dotProduct, Fintype.sum_prod_type_right]
    --> ⊢ ∑ y_1, ∑ x_1, … x (x_1, y_1) * … y (x_1, y_1) = ∑ y_1, ∑ x_1, x (x_1, y_1) * y (x_1, y_1)
    refine sum_congr rfl fun k _ => ?_
    --> k : Fin 3;  x✝ : k ∈ univ  ⊢ ∑ x_1, … x (x_1, k) * … y (x_1, k) = ∑ x_1, x (x_1, k) * y (x_1, k)
    rw [← sub_eq_zero, ← sum_sub_distrib, Fintype.sum_eq_add i j h fun l hl => by simp [hl.1, hl.2]]
    simp [h.symm, div_mul_div_comm]; /-> ⊢ (x (j, k) - x (i, k)) * (y (j, k) - y (i, k)) / 2 - x (i, k) * y (i, k) + ((x (i, k) + x (j, k)) * (y (i, k) + y (j, k)) / 2 - x (j, k) * y (j, k)) = 0 -/ ring

lemma beam_apply {i j : Fin N} (h : i ≠ j) (x : Conf N) (l : Fin N) (k : Fin 3) : (beam h).f x (l, k) =
    if l = i then (x (j, k) - x (i, k)) / √2 else if l = j then (x (i, k) + x (j, k)) / √2 else x (l, k) := rfl

lemma beam_beam {i j : Fin N} (h : i ≠ j) (x : Conf N) : (beam h).f ((beam h).f x) = x := by
  ext ⟨l, k⟩; simp only [beam_apply, h.symm, if_true, if_false]
  --> l : Fin N;  k : Fin 3
  --> ⊢ (if l = i then ((x (i, k) + x (j, k)) / √2 - (x (j, k) - x (i, k)) / √2) / √2 else if l = j then ((x (j, k) - x (i, k)) / √2 + (x (i, k) + x (j, k)) / √2) / √2 else if l = i then (x (j, k) - x (i, k)) / √2 else if l = j then (x (i, k) + x (j, k)) / √2 else x (l, k)) = x (l, k)
  split_ifs <;> subst_vars <;> simp [← sub_div, ← add_div, div_div] <;> ring

lemma rad_beam {i j : Fin N} (h : i ≠ j) (x : Conf N) : dst i j x = √2 * rad i ((beam h).f x) := by
  rw [dst_comm]; simp [rad, dst, beam_apply, div_pow, ← sum_div]; /-> ⊢ √(∑ k, (x (j, k) - x (i, k)) ^ 2) = √2 * (√(∑ i_1, (x (j, i_1) - x (i, i_1)) ^ 2) / √2) -/ field_simp

lemma dst_good {i j : Fin N} (h : i ≠ j) : Good (dst i j) := by
  refine ⟨fun _ => sqrt_nonneg _, by simp only [dst_sq]; fun_prop, fun f => ?_, ?_⟩
  --> f : Sch (Ix N)  ⊢ Integrable (fun x => (fun x => (dst i j x)⁻¹) x * f x) volume
  · simpa only [rad_beam h, mul_inv, mul_assoc] using ((beam h).wt (rad_good i).inv f).const_mul (√2)⁻¹
  --> ⊢ ∀ᵐ (x : Ix N → ℝ), dst i j x ≠ 0
  · filter_upwards [(beam h).mp.quasiMeasurePreserving.ae (rad_good i).ne] with x hx
    --> x : Ix N → ℝ;  hx : rad i ((beam h).f x) ≠ 0
    simpa [rad_beam h] using hx

end HP
end

/-! # The two-body problem, with the other coordinates as spectators -/
noncomputable section
namespace HP
open MeasureTheory SchwartzMap Finset Function Real Filter Topology
variable {N : ℕ}

abbrev Orb := Fin 3 → ℕ
abbrev Occ (N : ℕ) := Fin N → Orb
def lev (n : Orb) : ℕ := n 0 + n 1 + n 2
def deg (α : Occ N) : ℕ := ∑ i, lev (α i)
def spec (i : Fin N) (α : Occ N) : ℕ := ∑ l ∈ univ.erase i, lev (α l)
def Hm (α : Occ N) : State N := herm (uncurry α)
def co (f : State N) (α : Occ N) : ℝ := ip (Hm α) f

lemma deg_eq (i : Fin N) (α : Occ N) : deg α = spec i α + lev (α i) := (sum_erase_add _ _ (mem_univ i)).symm
@[simp] lemma spec_update (i : Fin N) (α : Occ N) (n : Orb) : spec i (update α i n) = spec i α :=
  sum_congr rfl fun l hl => by rw [update_of_ne (ne_of_mem_erase hl)]

lemma Hm_apply (α : Occ N) (x : Conf N) : Hm α x = ∏ l, ∏ k, hf (α l k) (x (l, k)) := by
  rw [Hm, herm_apply, Fintype.prod_prod_type]; /-> ⊢ ∏ x_1, ∏ y, (hf (uncurry α (x_1, y))) (x (x_1, y)) = ∏ l, ∏ k, (hf (α l k)) (x (l, k)) -/ rfl

lemma Hm_orth (α β : Occ N) : ip (Hm α) (Hm β) = if α = β then 1 else 0 := by
  simp only [Hm, herm_orth, uncurry_injective.eq_iff]

lemma co_parseval (f g : State N) : HasSum (fun α => co f α * co g α) (ip f g) := by
  have := (Equiv.curry (Fin N) (Fin 3) ℕ).symm.hasSum_iff.2 (parseval f g)
  --> this : HasSum ((fun α => (ip (herm α)) f * (ip (herm α)) g) ∘ ⇑(Equiv.curry (Fin N) (Fin 3) ℕ).symm) ((ip f) g)
  simpa only [comp_def, Equiv.curry_symm_apply, co, Hm] using this

lemma co_lev (i : Fin N) (f : State N) :
    HasSum (fun α => lev (α i) * co f α ^ 2) (∑ k, ip (an (i, k) f) (an (i, k) f)) := by
  refine (hasSum_sum fun k _ => (Equiv.curry (Fin N) (Fin 3) ℕ).symm.hasSum_iff.2 (parseval_an (i, k) f)).congr_fun fun α => ?_
  --> α : Fin N → Fin 3 → ℕ
  --> ⊢ ↑(lev (α i)) * co f α ^ 2 = ∑ i_1, ((fun α => ↑(α (i, i_1)) * (ip (herm α)) f ^ 2) ∘ ⇑(Equiv.curry (Fin N) (Fin 3) ℕ).symm) α
  simp [Fin.sum_univ_three, lev, co, Hm]; /-> ⊢ (↑(α i 0) + ↑(α i 1) + ↑(α i 2)) * (ip (herm (uncurry α))) f ^ 2 = ↑(α i 0) * (ip (herm (uncurry α))) f ^ 2 + ↑(α i 1) * (ip (herm (uncurry α))) f ^ 2 + ↑(α i 2) * (ip (herm (uncurry α))) f ^ 2 -/ ring

lemma co_deg (f : State N) : HasSum (fun α => deg α * co f α ^ 2) (num f f) := by
  rw [num_apply, Fintype.sum_prod_type]
  --> ⊢ HasSum (fun α => ↑(deg α) * co f α ^ 2) (∑ x, ∑ y, (ip ((an (x, y)) f)) ((an (x, y)) f))
  exact (hasSum_sum fun i _ => co_lev i f).congr_fun fun α => by simp [deg, sum_mul]

def Same (i : Fin N) (α β : Occ N) : Prop := ∀ l, l ≠ i → α l = β l
instance (i : Fin N) (α β : Occ N) : Decidable (Same i α β) := by unfold Same; /-> ⊢ Decidable (∀ (l : Fin N), l ≠ i → α l = β l) -/ infer_instance

lemma same_iff (i : Fin N) (α β : Occ N) : Same i α β ↔ update α i 0 = update β i 0 := by
  rw [funext_iff]; refine forall_congr' fun l => ?_
  --> l : Fin N  ⊢ l ≠ i → α l = β l ↔ update α i 0 l = update β i 0 l
  by_cases h : l = i <;> simp [h]

lemma chan {i : Fin N} {m : Occ N} (h : m i = 0) : update m i 0 = m := update_eq_self_iff.2 h.symm

lemma chan_eq {i : Fin N} {m : Occ N} (h : m i = 0) (n : Orb) (α : Occ N) :
    update m i n = α ↔ update α i 0 = m ∧ α i = n := by
  constructor
  --> ⊢ update m i n = α → update α i 0 = m ∧ α i = n
  · rintro rfl; /-> ⊢ update (update m i n) i 0 = m ∧ update m i n i = n -/ simp [chan h]
  --> ⊢ update α i 0 = m ∧ α i = n → update m i n = α
  · rintro ⟨rfl, rfl⟩; /-> h : update α i 0 i = 0  ⊢ update (update α i 0) i (α i) = α -/ simp

lemma sum_chan {i : Fin N} {Ms : Finset (Occ N)} (h : ∀ m ∈ Ms, m i = 0) (T : Finset Orb) (F : Occ N → ℝ) :
    ∑ α ∈ (Ms ×ˢ T).image (fun p => update p.1 i p.2), F α = ∑ m ∈ Ms, ∑ n ∈ T, F (update m i n) := by
  rw [sum_image, sum_product]
  --> ⊢ Set.InjOn (fun p => update p.1 i p.2) ↑(Ms ×ˢ T)
  rintro ⟨m, n⟩ hm ⟨m', n'⟩ hm' e
  --> m : Occ N;  n : Orb;  hm : (m, n) ∈ ↑(Ms ×ˢ T);  m' : Occ N;  n' : Orb;  hm' : (m', n') ∈ ↑(Ms ×ˢ T)
  --> e : (fun p => update p.1 i p.2) (m, n) = (fun p => update p.1 i p.2) (m', n')  ⊢ (m, n) = (m', n')
  simp only [coe_product, Set.mem_prod, mem_coe] at hm hm'
  --> hm : m ∈ Ms ∧ n ∈ T;  hm' : m' ∈ Ms ∧ n' ∈ T
  have := (chan_eq (h m hm.1) n _).1 e
  --> this : update ((fun p => update p.1 i p.2) (m', n')) i 0 = m ∧ (fun p => update p.1 i p.2) (m', n') i = n
  simp only [update_idem, chan (h m' hm'.1), update_self] at this
  --> this : m' = m ∧ n' = n
  rw [this.1, this.2]

lemma rho_mat (P : ℕ → ℕ → ℕ → ℝ) (L : ℕ)
    (hP : ∀ n < L, ∀ m < L, ∀ s ≥ 0, G1 s n m = ∑ a ∈ range L, P n m a * √(1 + s)⁻¹ ^ (2 * a + 1))
    (i : Fin N) (α β : Occ N) (hα : ∀ k, α i k < L) (hβ : ∀ k, β i k < L) :
    wip (rad i) (Hm α) (Hm β) = if Same i α β then
      ∑ a ∈ range L, P (α i 0) (β i 0) a * ∑ b ∈ range L, P (α i 1) (β i 1) b * ∑ c ∈ range L,
        P (α i 2) (β i 2) c * (√(2 / π) * (2 * (a + b + c : ℕ) + 2) * Jn (a + b + c)) else 0 := by
  have := (rad_good i).linear (mu (Hm α) (Hm β)) (range L ×ˢ range L ×ˢ range L)
    (fun z => (if Same i α β then 1 else 0) * (P (α i 0) (β i 0) z.1 * P (α i 1) (β i 1) z.2.1 * P (α i 2) (β i 2) z.2.2))
    (fun z => z.1 + z.2.1 + z.2.2) one_pos fun s hs => ?_
  --> this : ∫ (x : Ix N → ℝ), rad i x * ((mu ⇑(Hm α)) (Hm β)) x = √(2 / π) * 1 * ∑ z ∈ range L ×ˢ range L ×ˢ range L, (if Same i α β then 1 else 0) * (P (α i 0) (β i 0) z.1 * P (α i 1) (β i 1) z.2.1 * P (α i 2) (β i 2) z.2.2) * ((2 * ↑(z.1 + z.2.1 + z.2.2) + 2) * Jn (z.1 + z.2.1 + z.2.2))
  · simp only [mu_apply (Hm α).hasTemperateGrowth] at this
    --> this : ∫ (x : Ix N → ℝ), rad i x * ((Hm α) x * (Hm β) x) = …
    rw [wip_apply (rad_good i).wt, this]
    --> ⊢ √(2 / π) * 1 * ∑ z ∈ range L ×ˢ range L ×ˢ range L, (if Same i α β then 1 else 0) * (P (α i 0) (β i 0) z.1 * P (α i 1) (β i 1) z.2.1 * P (α i 2) (β i 2) z.2.2) * ((2 * ↑(z.1 + z.2.1 + z.2.2) + 2) * Jn (z.1 + z.2.1 + z.2.2)) = …
    split_ifs
    --> h✝ : Same i α β
    --> ⊢ √(2 / π) * 1 * ∑ x ∈ range L ×ˢ range L ×ˢ range L, 1 * (P (α i 0) (β i 0) x.1 * P (α i 1) (β i 1) x.2.1 * P (α i 2) (β i 2) x.2.2) * ((2 * ↑(x.1 + x.2.1 + x.2.2) + 2) * Jn (x.1 + x.2.1 + x.2.2)) = …
    · simp only [sum_product, mul_sum]
      --> ⊢ ∑ x ∈ range L, ∑ x_1 ∈ range L, ∑ i_1 ∈ range L, √(2 / π) * 1 * (1 * (P (α i 0) (β i 0) x * P (α i 1) (β i 1) x_1 * P (α i 2) (β i 2) i_1) * ((2 * ↑(x + x_1 + i_1) + 2) * Jn (x + x_1 + i_1))) = ∑ x ∈ range L, ∑ x_1 ∈ range L, ∑ i_1 ∈ range L, P (α i 0) (β i 0) x * (P (α i 1) (β i 1) x_1 * (P (α i 2) (β i 2) i_1 * (√(2 / π) * (2 * ↑(x + x_1 + i_1) + 2) * Jn (x + x_1 + i_1))))
      exact sum_congr rfl fun a _ => sum_congr rfl fun b _ => sum_congr rfl fun c _ => by ring
    --> h✝ : ¬Same i α β
    --> ⊢ √(2 / π) * 1 * ∑ x ∈ range L ×ˢ range L ×ˢ range L, 0 * (P (α i 0) (β i 0) x.1 * P (α i 1) (β i 1) x.2.1 * P (α i 2) (β i 2) x.2.2) * ((2 * ↑(x.1 + x.2.1 + x.2.2) + 2) * Jn (x.1 + x.2.1 + x.2.2)) = 0
    · simp
  --> s : ℝ;  hs : s > 0
  --> ⊢ ∫ (x : Ix N → ℝ), ((mu ⇑(Hm α)) (Hm β)) x * rexp (-s * rad i x ^ 2 / 2) = ∑ z ∈ range L ×ˢ range L ×ˢ range L, (if Same i α β then 1 else 0) * (P (α i 0) (β i 0) z.1 * P (α i 1) (β i 1) z.2.1 * P (α i 2) (β i 2) z.2.2) * √(1 + 1 ^ 2 * s)⁻¹ ^ (2 * (z.1 + z.2.1 + z.2.2) + 3)
  · trans ∏ p : Ix N, G1 (if p.1 = i then s else 0) (α p.1 p.2) (β p.1 p.2)
    --> ⊢ … = ∏ p, G1 (if p.1 = i then s else 0) (α p.1 p.2) (β p.1 p.2)
    · simp only [G1, mu_apply (Hm α).hasTemperateGrowth]
      --> ⊢ ∫ (x : Ix N → ℝ), (Hm α) x * (Hm β) x * rexp (-s * rad i x ^ 2 / 2) = ∏ p, ∫ (x : ℝ), (hf (α p.1 p.2)) x * (hf (β p.1 p.2)) x * rexp ((-if p.1 = i then s else 0) * x ^ 2 / 2)
      rw [← integral_fintype_prod_volume_eq_prod]; congr 1; ext x
      --> x : Ix N → ℝ
      --> ⊢ … = ∏ i_1, (hf (α i_1.1 i_1.2)) (x i_1) * (hf (β i_1.1 i_1.2)) (x i_1) * rexp ((-if i_1.1 = i then s else 0) * x i_1 ^ 2 / 2)
      simp only [prod_mul_distrib, ← exp_sum, Hm, herm_apply, rad_sq]; congr 2
      --> ⊢ (-s * ∑ k, x (i, k) ^ 2) / 2 = ∑ x_1, (-if x_1.1 = i then s else 0) * x x_1 ^ 2 / 2
      rw [Fintype.sum_prod_type, Fintype.sum_eq_single i fun l h => by simp [h]]
      --> ⊢ (-s * ∑ k, x (i, k) ^ 2) / 2 = ∑ y, (-if (i, y).1 = i then s else 0) * x (i, y) ^ 2 / 2
      simp only [mul_sum, sum_div, if_true]
    --> ⊢ ∏ p, G1 (if p.1 = i then s else 0) (α p.1 p.2) (β p.1 p.2) = …
    rw [Fintype.prod_prod_type, ← prod_erase_mul _ _ (mem_univ i),
      prod_congr rfl (g := fun l => if α l = β l then (1 : ℝ) else 0) fun l hl => by
        --> l : Fin N;  hl : l ∈ univ.erase i
        --> ⊢ ∏ y, G1 (if (l, y).1 = i then s else 0) (α (l, y).1 (l, y).2) (β (l, y).1 (l, y).2) = if α l = β l then 1 else 0
        simp [ne_of_mem_erase hl, G1_orth, prod_ite_zero, funext_iff]]
    --> ⊢ (∏ l ∈ univ.erase i, if α l = β l then 1 else 0) * ∏ y, G1 (if (i, y).1 = i then s else 0) (α (i, y).1 (i, y).2) (β (i, y).1 (i, y).2) = …
    simp only [mul_assoc (ite _ _ _), ← mul_sum]; congr 1
    --> ⊢ (∏ l ∈ univ.erase i, if α l = β l then 1 else 0) = if Same i α β then 1 else 0
    · simp [prod_ite_zero, Same]
    --> ⊢ ∏ x, G1 (if True then s else 0) (α i x) (β i x) = ∑ i_1 ∈ range L ×ˢ range L ×ˢ range L, P (α i 0) (β i 0) i_1.1 * P (α i 1) (β i 1) i_1.2.1 * P (α i 2) (β i 2) i_1.2.2 * √(1 + 1 ^ 2 * s)⁻¹ ^ (2 * (i_1.1 + i_1.2.1 + i_1.2.2) + 3)
    simp only [if_true, Fin.prod_univ_three, hP _ (hα _) _ (hβ _) s hs.le, sum_product, one_pow, one_mul]
    --> ⊢ ((∑ a ∈ range L, P (α i 0) (β i 0) a * √(1 + s)⁻¹ ^ (2 * a + 1)) * ∑ a ∈ range L, P (α i 1) (β i 1) a * √(1 + s)⁻¹ ^ (2 * a + 1)) * ∑ a ∈ range L, P (α i 2) (β i 2) a * √(1 + s)⁻¹ ^ (2 * a + 1) = ∑ x ∈ range L, ∑ x_1 ∈ range L, ∑ x_2 ∈ range L, P (α i 0) (β i 0) x * P (α i 1) (β i 1) x_1 * P (α i 2) (β i 2) x_2 * √(1 + s)⁻¹ ^ (2 * (x + x_1 + x_2) + 3)
    rw [mul_assoc, sum_mul_sum, sum_mul_sum]; simp only [mul_sum]
    --> ⊢ ∑ x ∈ range L, ∑ x_1 ∈ range L, ∑ i_1 ∈ range L, P (α i 0) (β i 0) x * √(1 + s)⁻¹ ^ (2 * x + 1) * (P (α i 1) (β i 1) x_1 * √(1 + s)⁻¹ ^ (2 * x_1 + 1) * (P (α i 2) (β i 2) i_1 * √(1 + s)⁻¹ ^ (2 * i_1 + 1))) = …
    exact sum_congr rfl fun a _ => sum_congr rfl fun b _ => sum_congr rfl fun c _ => by ring

lemma Good.square {ι : Type} [Fintype ι] [DecidableEq ι] {r : (ι → ℝ) → ℝ} (h : Good r) (f p : Sch ι) :
    2 * ip p f - wip r p p ≤ wip (fun x => (r x)⁻¹) f f := by
  rw [sub_le_iff_le_add]
  --> ⊢ 2 * (ip p) f ≤ ((wip fun x => (r x)⁻¹) f) f + ((wip r) p) p
  refine ((ip_has p f).mul 2).le ((h.inv.has f f).add (h.wt.has p p)) (h.ne.mono fun x hx => ?_)
  --> x : ι → ℝ;  hx : r x ≠ 0  ⊢ 2 * (p x * f x) ≤ (r x)⁻¹ * (f x * f x) + r x * (p x * p x)
  have := (h.nn x).lt_of_ne' hx
  --> this : 0 < r x
  field_simp; /-> ⊢ 2 * p x * f x * r x ≤ f x ^ 2 + p x ^ 2 * r x ^ 2 -/ nlinarith [sq_nonneg (f x - r x * p x)]

lemma coulomb_channels {κ : Type} (T : Finset κ) (o : κ → Orb) (R : κ → κ → ℝ) (i : Fin N)
    (hR : ∀ t ∈ T, ∀ u ∈ T, ∀ α β : Occ N, α i = o t → β i = o u →
      wip (rad i) (Hm α) (Hm β) = if Same i α β then R t u else 0)
    (f : State N) (Ms : Finset (Occ N)) (h : ∀ m ∈ Ms, m i = 0) (p : Occ N → κ → ℝ) :
    ∑ m ∈ Ms, ∑ t ∈ T, p m t * (2 * co f (update m i (o t)) - ∑ u ∈ T, R t u * p m u) ≤
      wip (fun x => (rad i x)⁻¹) f f := by
  refine le_of_eq_of_le ?_ ((rad_good i).square f (∑ m ∈ Ms, ∑ t ∈ T, p m t • Hm (update m i (o t))))
  --> ⊢ … = 2 * (ip (∑ m ∈ Ms, ∑ t ∈ T, p m t • Hm (update m i (o t)))) f - ((wip (rad i)) (∑ m ∈ Ms, ∑ t ∈ T, p m t • Hm (update m i (o t)))) (∑ m ∈ Ms, ∑ t ∈ T, p m t • Hm (update m i (o t)))
  simp only [map_sum ip, map_sum (wip _), map_smul, LinearMap.sum_apply, LinearMap.smul_apply, mul_sum, ← sum_sub_distrib]
  --> ⊢ … = ∑ x ∈ Ms, ∑ x_1 ∈ T, (2 * p x x_1 • (ip (Hm (update x i (o x_1)))) f - p x x_1 • ((wip (rad i)) (Hm (update x i (o x_1)))) …)
  refine sum_congr rfl fun m hm => sum_congr rfl fun t ht => ?_
  --> m : Occ N;  hm : m ∈ Ms;  t : κ;  ht : t ∈ T
  --> ⊢ … = 2 * p m t • (ip (Hm (update m i (o t)))) f - p m t • ((wip (rad i)) (Hm (update m i (o t)))) …
  have : wip (rad i) (Hm (update m i (o t))) (∑ m ∈ Ms, ∑ t ∈ T, p m t • Hm (update m i (o t))) =
      ∑ m' ∈ Ms, ∑ u ∈ T, if m = m' then R t u * p m' u else 0 := by
    simp only [map_sum, map_smul]
    --> ⊢ ∑ x ∈ Ms, ∑ x_1 ∈ T, p x x_1 • … (Hm (update x i (o x_1))) = …
    refine sum_congr rfl fun m' hm' => sum_congr rfl fun u hu => ?_
    --> m' : Occ N;  hm' : m' ∈ Ms;  u : κ;  hu : u ∈ T  ⊢ p m' u • … (Hm (update m' i (o u))) = …
    rw [hR t ht u hu _ _ (by simp) (by simp)]
    --> ⊢ (p m' u • if Same i (update m i (o t)) (update m' i (o u)) then R t u else 0) = …
    simp [same_iff, chan (h m hm), chan (h m' hm'), mul_comm]
  rw [this]; simp [hm, co]; /-> ⊢ p m t * (2 * (ip (Hm (update m i (o t)))) f - ∑ u ∈ T, R t u * p m u) = 2 * (p m t * (ip (Hm (update m i (o t)))) f) - p m t * ∑ u ∈ T, R t u * p m u -/ ring

def xop (k : Fin 3) (x : Orb → ℝ) (n : Orb) : ℝ :=
  √(n k + 1) * x (update n k (n k + 1)) + √(n k) * x (update n k (n k - 1))

lemma spring_channels (T : Fin 3 → Finset Orb) (i : Fin N) (f : State N) (Ms : Finset (Occ N)) (h : ∀ m ∈ Ms, m i = 0) :
    ∑ m ∈ Ms, ∑ k, ∑ n ∈ T k, xop k (fun n => co f (update m i n)) n ^ 2 ≤ wip (fun x => rad i x ^ 2) f f := by
  rw [((Wt.of (rad_good i).tg).has f f).eq (HasInt.sum univ fun k _ => ip_has (mu (· (i, k)) f) (mu (· (i, k)) f))
    fun x => by simp only [rad_sq, mu_apply (tg_coord _), Fin.sum_univ_three]; ring, sum_comm]
  --> ⊢ ∑ y, ∑ x ∈ Ms, ∑ n ∈ T y, xop y (fun n => co f (update x i n)) n ^ 2 ≤ ∑ i_1, (ip ((mu fun x => x (i, i_1)) f)) ((mu fun x => x (i, i_1)) f)
  refine sum_le_sum fun k _ => le_of_eq_of_le ?_
    (sum_le_hasSum ((Ms ×ˢ T k).image fun p => update p.1 i p.2) (fun _ _ => mul_self_nonneg _) (co_parseval _ _))
  --> k : Fin 3;  x✝ : k ∈ univ
  --> ⊢ ∑ x ∈ Ms, ∑ n ∈ T k, xop k (fun n => co f (update x i n)) n ^ 2 = ∑ i_1 ∈ image (fun p => update p.1 i p.2) (Ms ×ˢ T k), co ((mu fun x => x (i, k)) f) i_1 * co ((mu fun x => x (i, k)) f) i_1
  rw [sum_chan h]
  --> ⊢ … = ∑ m ∈ Ms, ∑ n ∈ T k, co ((mu fun x => x (i, k)) f) (update m i n) * co ((mu fun x => x (i, k)) f) (update m i n)
  refine sum_congr rfl fun m _ => sum_congr rfl fun n _ => ?_
  --> m : Occ N;  x✝¹ : m ∈ Ms;  n : Orb;  x✝ : n ∈ T k  ⊢ xop k (fun n => co f (update m i n)) n ^ 2 = …
  rw [← sq]; congr 1
  --> ⊢ xop k (fun n => co f (update m i n)) n = co ((mu fun x => x (i, k)) f) (update m i n)
  refine (((ip_has _ _).mul _).add ((ip_has _ _).mul _)).eq (ip_has _ _) fun x => ?_
  --> x : Ix N → ℝ
  --> ⊢ √(↑(n k) + 1) * ((Hm (update m i (update n k (n k + 1)))) x * f x) + √↑(n k) * ((Hm (update m i (update n k (n k - 1)))) x * f x) = (Hm (update m i n)) x * ((mu fun x => x (i, k)) f) x
  have e : ∀ v, uncurry (update m i (update n k v)) = update (uncurry (update m i n)) (i, k) v := fun v => by
    --> v : ℕ  ⊢ uncurry (update m i (update n k v)) = update (uncurry (update m i n)) (i, k) v
    ext ⟨l, c⟩; /-> l : Fin N;  c : Fin 3  ⊢ uncurry (update m i (update n k v)) (l, c) = update (uncurry (update m i n)) (i, k) v (l, c) -/ by_cases h : l = i <;> by_cases h' : c = k <;> simp [h, h']
  have := herm_mul (uncurry (update m i n)) (i, k) x
  --> this : x (i, k) * (herm (uncurry (update m i n))) x = √(↑(uncurry (update m i n) (i, k)) + 1) * (herm (update (uncurry (update m i n)) (i, k) (uncurry (update m i n) (i, k) + 1))) x + √↑(uncurry (update m i n) (i, k)) * (herm (update (uncurry (update m i n)) (i, k) (uncurry (update m i n) (i, k) - 1))) x
  simp only [uncurry_apply_pair, update_self] at this
  --> this : … = √(↑(n k) + 1) * (herm (update (uncurry (update m i n)) (i, k) (n k + 1))) x + √↑(n k) * (herm (update (uncurry (update m i n)) (i, k) (n k - 1))) x
  simp only [Hm, e, mu_apply (tg_coord _)]; /-> ⊢ √(↑(n k) + 1) * ((herm (update (uncurry (update m i n)) (i, k) (n k + 1))) x * f x) + √↑(n k) * ((herm (update (uncurry (update m i n)) (i, k) (n k - 1))) x * f x) = (herm (uncurry (update m i n))) x * (x (i, k) * f x) -/ linear_combination -f x * this

/-- The two-body inequalities: for each number `j` of spectators' quanta, the pair Hamiltonian
`F + g/ρ + νρ²`, with `F` acting above the low shells, is at least the multiplier `W` on them. -/
def PairOK (N K : ℕ) (g ν : ℝ) (F : ℕ → ℕ → ℝ) (W : ℕ → Orb → Orb → ℝ) : Prop :=
  ∃ (T : Finset Orb) (Pot : (Orb → ℝ) → ℝ),
    (∀ (i : Fin N) (f : State N) (Ms : Finset (Occ N)), (∀ m ∈ Ms, m i = 0) →
      ∑ m ∈ Ms, Pot (fun n => co f (update m i n)) ≤
        g * wip (fun x => (rad i x)⁻¹) f f + ν * wip (fun x => rad i x ^ 2) f f) ∧
    (∀ n, lev n < K → n ∈ T) ∧ (∀ j, ∀ n ∉ T, 0 ≤ F j (lev n)) ∧
    ∀ j x, ∑ n ∈ T, ∑ n' ∈ T, x n * (if j + lev n < K ∧ j + lev n' < K then W j n n' else 0) * x n' ≤
      ∑ n ∈ T, (if j + lev n < K then 0 else F j (lev n)) * x n ^ 2 + Pot x

theorem pair_ineq {K : ℕ} {g ν : ℝ} {F : ℕ → ℕ → ℝ} {W : ℕ → Orb → Orb → ℝ} (ok : PairOK N K g ν F W) (i : Fin N)
    {κ : Type} (Z : Finset κ) (w : κ → ℝ) (a : κ → Occ N) (ha : ∀ z ∈ Z, deg (a z) < K) (f Q : State N)
    (hf : f = ∑ z ∈ Z, w z • Hm (a z) + Q) (hQ : ∀ α, deg α < K → co Q α = 0) {S : ℝ}
    (hS : HasSum (fun α => F (spec i α) (lev (α i)) * co Q α ^ 2) S) :
    ∑ z ∈ Z, ∑ y ∈ Z, (if Same i (a y) (a z) then w z * w y * W (spec i (a z)) (a z i) (a y i) else 0) ≤
      S + (g * wip (fun x => (rad i x)⁻¹) f f + ν * wip (fun x => rad i x ^ 2) f f) := by
  obtain ⟨T, Pot, h1, h2, h3, h4⟩ := ok
  --> T : Finset Orb;  Pot : (Orb → ℝ) → ℝ
  --> h1 : ∀ (i : Fin N) (f : State N) (Ms : Finset (Occ N)), (∀ m ∈ Ms, m i = 0) → (∑ m ∈ Ms, Pot fun n => co f (update m i n)) ≤ g * ((wip fun x => (rad i x)⁻¹) f) f + ν * ((wip fun x => rad i x ^ 2) f) f
  --> h2 : ∀ (n : Orb), lev n < K → n ∈ T;  h3 : ∀ (j : ℕ), ∀ n ∉ T, 0 ≤ F j (lev n)
  --> h4 : ∀ (j : ℕ) (x : Orb → ℝ), ∑ n ∈ T, ∑ n' ∈ T, (x n * if j + lev n < K ∧ j + lev n' < K then W j n n' else 0) * x n' ≤ ∑ n ∈ T, (if j + lev n < K then 0 else F j (lev n)) * x n ^ 2 + Pot x
  refine ge_of_tendsto_of_frequently (Tendsto.add_const _ hS) (frequently_atTop.2 fun s0 => ?_)
  --> s0 : Finset (Occ N)
  --> ⊢ ∃ b, s0 ⊆ b ∧ … ≤ ∑ b ∈ b, (fun α => F (spec i α) (lev (α i)) * co Q α ^ 2) b + …
  let Ms := (s0 ∪ Z.image a).image fun α => update α i 0
  have hM : ∀ m ∈ Ms, m i = 0 := forall_mem_image.2 fun _ _ => by simp
  refine ⟨s0 ∪ (Ms ×ˢ T).image fun p => update p.1 i p.2, subset_union_left, ?_⟩
  --> ⊢ … ≤ ∑ b ∈ s0 ∪ image (fun p => update p.1 i p.2) (Ms ×ˢ T), … + …
  refine le_trans ?_ (add_le_add (sum_le_sum_of_subset_of_nonneg subset_union_right fun α h h' => ?_) (h1 i f Ms hM))
  swap
  --> α : Occ N;  h : α ∈ s0 ∪ image (fun p => update p.1 i p.2) (Ms ×ˢ T)
  --> h' : α ∉ image (fun p => update p.1 i p.2) (Ms ×ˢ T)  ⊢ 0 ≤ F (spec i α) (lev (α i)) * co Q α ^ 2
  · refine mul_nonneg (h3 _ _ fun hT => h' (mem_image.2 ⟨(update α i 0, α i), mem_product.2 ⟨?_, hT⟩, by simp⟩)) (sq_nonneg _)
    --> hT : α i ∈ T  ⊢ (update α i 0, α i).1 ∈ Ms
    exact mem_image_of_mem _ (mem_union_left _ ((mem_union.1 h).resolve_right h'))
  --> ⊢ … ≤ ∑ i_1 ∈ …, F (spec i i_1) (lev (i_1 i)) * co Q i_1 ^ 2 + ∑ m ∈ Ms, Pot fun n => co f (update m i n)
  let Y (m : Occ N) (n : Orb) : ℝ := ∑ z ∈ Z, if update (a z) i 0 = m ∧ a z i = n then w z else 0
  have hY : ∀ m (G : Orb → ℝ), ∑ n ∈ T, Y m n * G n = ∑ z ∈ Z, if update (a z) i 0 = m then w z * G (a z i) else 0 := fun m G => by
    --> m : Occ N;  G : Orb → ℝ
    --> ⊢ ∑ n ∈ T, Y m n * G n = ∑ z ∈ Z, if update (a z) i 0 = m then w z * G (a z i) else 0
    simp only [Y, sum_mul]; rw [sum_comm]; refine sum_congr rfl fun z hz => ?_
    --> z : κ;  hz : z ∈ Z  ⊢ ∑ x ∈ T, (if update (a z) i 0 = m ∧ a z i = x then w z else 0) * G x = …
    have := h2 (a z i) (by have := ha z hz; rw [deg_eq i] at this; /-> this : spec i (a z) + lev (a z i) < K  ⊢ lev (a z i) < K -/ omega)
    --> this : a z i ∈ T
    simp [ite_and, this]
  have hc : ∀ m ∈ Ms, ∀ n, co f (update m i n) = Y m n + co Q (update m i n) := fun m hm n => by
    --> m : Fin N → Orb;  hm : m ∈ Ms;  n : Orb  ⊢ co f (update m i n) = Y m n + co Q (update m i n)
    simp [co, hf, Hm_orth, chan_eq (hM m hm), Y]
  rw [sum_chan hM, ← sum_add_distrib]
  --> ⊢ … ≤ ∑ x ∈ Ms, (∑ n ∈ T, F (spec i (update x i n)) (lev (update x i n i)) * co Q (update x i n) ^ 2 + Pot fun n => co f (update x i n))
  calc _ = ∑ m ∈ Ms, ∑ n ∈ T, Y m n * ∑ n' ∈ T, Y m n' * W (spec i m) n n' := by
        simp only [hY]; rw [sum_comm (s := Ms)]; refine sum_congr rfl fun z hz => ?_
        --> z : κ;  hz : z ∈ Z
        --> ⊢ (∑ y ∈ Z, …) = ∑ x ∈ Ms, if update (a z) i 0 = x then w z * ∑ z_1 ∈ Z, if update (a z_1) i 0 = x then w z_1 * W (spec i x) (a z i) (a z_1 i) else 0 else 0
        rw [sum_ite_eq, if_pos (mem_image_of_mem _ (mem_union_right _ (mem_image_of_mem _ hz)))]
        --> ⊢ … = w z * ∑ z_1 ∈ Z, if update (a z_1) i 0 = update (a z) i 0 then w z_1 * W (spec i (update (a z) i 0)) (a z i) (a z_1 i) else 0
        simp [same_iff, mul_sum, mul_assoc]
    _ ≤ _ := sum_le_sum fun m hm => ?_
  --> m : Fin N → Orb;  hm : m ∈ Ms
  --> ⊢ ∑ n ∈ T, Y m n * ∑ n' ∈ T, Y m n' * W (spec i m) n n' ≤ ∑ n ∈ T, F (spec i (update m i n)) (lev (update m i n i)) * co Q (update m i n) ^ 2 + Pot fun n => co f (update m i n)
  have lo : ∀ n, spec i m + lev n < K → co Q (update m i n) = 0 := fun n h => hQ _ (by simpa [deg_eq i] using h)
  have hi : ∀ n, ¬ spec i m + lev n < K → Y m n = 0 := fun n h => sum_eq_zero fun z hz => if_neg (by
    --> n : Orb;  h : ¬spec i m + lev n < K;  z : κ;  hz : z ∈ Z  ⊢ ¬(update (a z) i 0 = m ∧ a z i = n)
    rintro ⟨rfl, rfl⟩; /-> hm : update (a z) i 0 ∈ Ms;  lo : ∀ (n : Orb), spec i (update (a z) i 0) + lev n < K → co Q (update (update (a z) i 0) i n) = 0;  h : ¬spec i (update (a z) i 0) + lev (a z i) < K  ⊢ False -/ exact h (by simpa [deg_eq i] using ha z hz))
  refine le_of_eq_of_le ?_ ((h4 (spec i m) fun n => co f (update m i n)).trans_eq ?_)
  --> ⊢ … = ∑ n ∈ T, ∑ n' ∈ T, (co f (update m i n) * if spec i m + lev n < K ∧ spec i m + lev n' < K then W (spec i m) n n' else 0) * co f (update m i n')
  · refine sum_congr rfl fun n _ => ?_
    --> n : Orb;  x✝ : n ∈ T
    --> ⊢ Y m n * ∑ n' ∈ T, Y m n' * W (spec i m) n n' = ∑ n' ∈ T, (co f (update m i n) * if spec i m + lev n < K ∧ spec i m + lev n' < K then W (spec i m) n n' else 0) * co f (update m i n')
    rw [mul_sum]; refine sum_congr rfl fun n' _ => ?_
    --> n' : Orb;  x✝ : n' ∈ T  ⊢ Y m n * (Y m n' * W (spec i m) n n') = …
    by_cases p : spec i m + lev n < K
    --> p : spec i m + lev n < K
    · by_cases q : spec i m + lev n' < K
      --> q : spec i m + lev n' < K
      · simp only [hc m hm, lo _ p, lo _ q, p, q, and_self, if_true]; /-> ⊢ Y m n * (Y m n' * W (spec i m) n n') = (Y m n + 0) * W (spec i m) n n' * (Y m n' + 0) -/ ring
      --> q : ¬spec i m + lev n' < K
      · simp [hi _ q, q]
    --> p : ¬spec i m + lev n < K
    · simp [hi _ p, p]
  --> ⊢ (∑ n ∈ T, (if spec i m + lev n < K then 0 else F (spec i m) (lev n)) * co f (update m i n) ^ 2 + Pot fun n => co f (update m i n)) = …
  · congr 1; refine sum_congr rfl fun n _ => ?_
    --> n : Orb;  x✝ : n ∈ T
    --> ⊢ (if spec i m + lev n < K then 0 else F (spec i m) (lev n)) * co f (update m i n) ^ 2 = F (spec i (update m i n)) (lev (update m i n i)) * co Q (update m i n) ^ 2
    by_cases p : spec i m + lev n < K
    --> p : spec i m + lev n < K
    · simp [p, lo _ p]
    --> p : ¬spec i m + lev n < K
    · simp [p, hc m hm, hi _ p]

end HP
end

/-! # Hall and Post's decomposition into pairs, with multipliers on the low shells -/
noncomputable section
namespace HP
open MeasureTheory SchwartzMap Finset Function Real Filter Topology
variable {N : ℕ}

def relab (σ : Equiv.Perm (Fin N)) (a : Equiv.Perm (Fin 3)) : Rot (Ix N) where
  f := LinearMap.funLeft ℝ ℝ (σ.prodCongr a)
  dot x y := (σ.prodCongr a).sum_comp fun p => x p * y p

@[simp] lemma relab_apply (σ : Equiv.Perm (Fin N)) (a : Equiv.Perm (Fin 3)) (x : Conf N) (p : Ix N) :
    (relab σ a).f x p = x (σ p.1, a p.2) := rfl

abbrev prm (σ : Equiv.Perm (Fin N)) : State N →ₗ[ℝ] State N := (relab σ 1).c

lemma prm_mul (σ τ : Equiv.Perm (Fin N)) (f : State N) : prm σ (prm τ f) = prm (σ * τ) f := rfl
lemma prm_one (f : State N) : prm 1 f = f := rfl

def flp (s : Finset (Ix N)) : Rot (Ix N) where
  f := LinearMap.mulLeft ℝ (fun p => if p ∈ s then -1 else 1 : Conf N)
  dot x y := sum_congr rfl fun p _ => by by_cases h : p ∈ s <;> simp [h]

lemma flp_apply (s : Finset (Ix N)) (x : Conf N) (p : Ix N) : (flp s).f x p = if p ∈ s then -x p else x p := by
  simp [flp]

lemma hf_neg (n : ℕ) (x : ℝ) : hf n (-x) = (-1) ^ n * hf n x := by
  have : He n (-x) = (-1) ^ n * He n x := by
    induction n using Nat.twoStepInduction with
    --> ⊢ He 0 (-x) = (-1) ^ 0 * He 0 x
    | zero => simp [He]
    --> ⊢ He 1 (-x) = (-1) ^ 1 * He 1 x
    | one => simp [He]
    --> a : He n (-x) = (-1) ^ n * He n x;  b : He (n + 1) (-x) = (-1) ^ (n + 1) * He (n + 1) x
    --> ⊢ He (n + 2) (-x) = (-1) ^ (n + 2) * He (n + 2) x
    | more n a b => simp only [He, a, b]; /-> ⊢ -x * ((-1) ^ (n + 1) * He (n + 1) x) - (↑n + 1) * ((-1) ^ n * He n x) = (-1) ^ (n + 2) * (x * He (n + 1) x - (↑n + 1) * He n x) -/ ring
  simp only [hf_apply, this, neg_sq]; /-> ⊢ (-1) ^ n * He n x / hc n * rexp (-x ^ 2 / 4) = (-1) ^ n * (He n x / hc n * rexp (-x ^ 2 / 4)) -/ ring

lemma Hm_flp (s : Finset (Ix N)) (α : Occ N) : (flp s).c (Hm α) = (-1 : ℝ) ^ (∑ p ∈ s, α p.1 p.2) • Hm α := by
    ext x
    --> x : Ix N → ℝ  ⊢ ((flp s).c (Hm α)) x = (((-1) ^ ∑ p ∈ s, α p.1 p.2) • Hm α) x
    simp only [Rot.c_apply, _root_.smul_apply, smul_eq_mul, Hm, herm_apply, ← prod_pow_eq_pow_sum]
    --> ⊢ ∏ i, (hf (uncurry α i)) ((flp s).f x i) = (∏ i ∈ s, (-1) ^ α i.1 i.2) * ∏ i, (hf (uncurry α i)) (x i)
    rw [← prod_ite_mem_eq s, ← prod_mul_distrib]
    --> ⊢ … = ∏ x_1, (if x_1 ∈ s then (-1) ^ α x_1.1 x_1.2 else 1) * (hf (uncurry α x_1)) (x x_1)
    exact prod_congr rfl fun p _ => by by_cases h : p ∈ s <;> simp [h, flp_apply, hf_neg, uncurry]

lemma co_flp (s : Finset (Ix N)) (f : State N) (α : Occ N) : co ((flp s).c f) α = (-1) ^ (∑ p ∈ s, α p.1 p.2) * co f α := by
  rw [co, co, ← (flp s).ip (Hm α) f, Hm_flp]; /-> ⊢ (ip (Hm α)) ((flp s).c f) = ((-1) ^ ∑ p ∈ s, α p.1 p.2) * (ip (((-1) ^ ∑ p ∈ s, α p.1 p.2) • Hm α)) ((flp s).c f) -/ simp [← mul_assoc, ← mul_pow]

lemma co_prm (σ : Equiv.Perm (Fin N)) (f : State N) (α : Occ N) : co (prm σ f) α = co f (α ∘ σ) := by
  rw [co, co, ← (relab σ 1).ip (Hm _) f]; congr 2; ext x
  --> x : Ix N → ℝ  ⊢ (Hm α) x = ((relab σ 1).c (Hm (α ∘ ⇑σ))) x
  simp only [Rot.c_apply, Hm_apply]; /-> ⊢ ∏ l, ∏ k, (hf (α l k)) (x (l, k)) = ∏ l, ∏ k, (hf ((α ∘ ⇑σ) l k)) ((relab σ 1).f x (l, k)) -/ exact (Equiv.prod_comp σ _).symm

/-- Pauli's principle. -/
def Anti (f : State N) : Prop :=
  ∀ i j : Fin N, i ≠ j → (i.val < N / 2 ↔ j.val < N / 2) → prm (Equiv.swap i j) f = -f

lemma Anti.co {f : State N} (h : Anti f) {i j : Fin N} (n : i ≠ j) (s : i.val < N / 2 ↔ j.val < N / 2) (α : Occ N) :
    co f (α ∘ Equiv.swap i j) = -co f α := by rw [← co_prm, h i j n s]; /-> ⊢ HP.co (-f) α = -HP.co f α -/ simp [HP.co]

lemma psum_symm (F : Fin N → Fin N → ℝ) (h : ∀ i j, F i j = F j i) :
    ∑ i, ∑ j ∈ Iio i, F i j = (∑ i, ∑ j, F i j - ∑ i, F i i) / 2 := …  -- left out, as it's proved elsewhere

lemma psum_const (c : ℝ) : ∑ i : Fin N, ∑ j ∈ Iio i, c = N * (N - 1) / 2 * c := by
  rw [psum_symm (fun _ _ => c) fun _ _ => rfl]; simp; /-> ⊢ (↑N * (↑N * c) - ↑N * c) / 2 = ↑N * (↑N - 1) / 2 * c -/ ring

def pauli (N μ : ℕ) : ℝ := N * μ - 2 * ∑ a ∈ range μ, ∑ b ∈ range μ, ∑ c ∈ range μ, ((μ - (a + b + c) : ℕ) : ℝ)

lemma Anti.pauli {f : State N} (h : Anti f) (μ : ℕ) : pauli N μ * ip f f ≤ num f f := by
  refine hasSum_le (fun α => ?_) ((co_parseval f f).mul_left _) (co_deg f)
  --> α : Occ N  ⊢ HP.pauli N μ * (HP.co f α * HP.co f α) ≤ ↑(deg α) * HP.co f α ^ 2
  by_cases z : HP.co f α = 0
  --> z : HP.co f α = 0
  · simp [z]
  --> z : ¬HP.co f α = 0
  rw [← sq]; gcongr
  --> ⊢ HP.pauli N μ ≤ ↑(deg α)
  let e (i : Fin N) : Bool × ℕ × ℕ × ℕ := (decide (i.val < N / 2), α i 0, α i 1, α i 2)
  have inj : Injective e := fun i j q => by
    --> i j : Fin N;  q : e i = e j  ⊢ i = j
    by_contra n
    --> n : ¬i = j  ⊢ False
    simp only [e, Prod.mk.injEq, decide_eq_decide] at q
    --> q : (↑i < N / 2 ↔ ↑j < N / 2) ∧ α i 0 = α j 0 ∧ α i 1 = α j 1 ∧ α i 2 = α j 2
    have q' : α i = α j := by ext k; /-> k : Fin 3  ⊢ α i k = α j k -/ fin_cases k <;> simp [q.2]
    have := h.co n q.1 α
    --> this : HP.co f (α ∘ ⇑(Equiv.swap i j)) = -HP.co f α
    rw [show α ∘ Equiv.swap i j = α from funext (Equiv.apply_swap_eq_self q')] at this
    --> this : HP.co f α = -HP.co f α
    exact z (by linarith)
  have := sum_le_sum_of_ne_zero (s := univ.image e) (t := univ ×ˢ range μ ×ˢ range μ ×ˢ range μ)
    (f := fun p => μ - (p.2.1 + p.2.2.1 + p.2.2.2)) fun p _ hp => by
      --> p : Bool × ℕ × ℕ × ℕ;  x✝ : p ∈ image e univ;  hp : μ - (p.2.1 + p.2.2.1 + p.2.2.2) ≠ 0
      --> ⊢ p ∈ univ ×ˢ range μ ×ˢ range μ ×ˢ range μ
      simp only [mem_product, mem_univ, mem_range, true_and]; /-> ⊢ p.2.1 < μ ∧ p.2.2.1 < μ ∧ p.2.2.2 < μ -/ omega
  --> this : ∑ x ∈ image e univ, (μ - (x.2.1 + x.2.2.1 + x.2.2.2)) ≤ ∑ x ∈ univ ×ˢ range μ ×ˢ range μ ×ˢ range μ, (μ - (x.2.1 + x.2.2.1 + x.2.2.2))
  rw [sum_image inj.injOn] at this
  --> this : ∑ x, (μ - ((e x).2.1 + (e x).2.2.1 + (e x).2.2.2)) ≤ …
  simp only [sum_product, sum_const, card_univ, Fintype.card_bool, smul_eq_mul, e] at this
  --> this : ∑ x, (μ - (α x 0 + α x 1 + α x 2)) ≤ 2 * ∑ x ∈ range μ, ∑ x_1 ∈ range μ, ∑ x_2 ∈ range μ, (μ - (x + x_1 + x_2))
  have b : ∑ _i : Fin N, μ ≤ ∑ i, (lev (α i) + (μ - (α i 0 + α i 1 + α i 2))) := sum_le_sum fun i _ => by unfold lev; /-> i : Fin N;  x✝ : i ∈ univ  ⊢ μ ≤ α i 0 + α i 1 + α i 2 + (μ - (α i 0 + α i 1 + α i 2)) -/ omega
  rw [sum_add_distrib, ← deg, sum_const, card_univ, Fintype.card_fin, smul_eq_mul] at b
  --> b : N * μ ≤ deg α + ∑ x, (μ - (α x 0 + α x 1 + α x 2))
  rw [HP.pauli, sub_le_iff_le_add]; norm_cast; /-> ⊢ N * μ ≤ deg α + 2 * ∑ x ∈ range μ, ∑ x_1 ∈ range μ, ∑ x_2 ∈ range μ, (μ - (x + x_1 + x_2)) -/ omega

def exch (N : ℕ) : ℝ := (N / 2 : ℕ) + (N - ((N / 2 : ℕ) : ℝ) ^ 2 - (N - (N / 2 : ℕ) : ℝ) ^ 2) / 2

/-- The total spin's square isn't negative. -/
lemma Anti.exch {f : State N} (h : Anti f) : ∑ i, ∑ j ∈ Iio i, ip f (prm (Equiv.swap i j) f) ≤ exch N * ip f f := by
  let P (i j : Fin N) := ip f (prm (Equiv.swap i j) f)
  have sy : ∀ i j, P i j = P j i := fun i j => by simp only [P, Equiv.swap_comm]
  have dg : ∀ i, P i i = ip f f := fun i => by simp only [P, Equiv.swap_self]; /-> i : Fin N  ⊢ (ip f) ((prm (Equiv.refl (Fin N))) f) = (ip f) f -/ rfl
  let U := univ.filter fun i : Fin N => i.val < N / 2
  have cU : U.card = N / 2 := by simp only [U, Fin.card_filter_val_lt]; /-> ⊢ min N (N / 2) = N / 2 -/ omega
  have cD : (Uᶜ.card : ℝ) = N - (N / 2 : ℕ) := by rw [card_compl, cU, Fintype.card_fin, Nat.cast_sub (by omega)]
  have same : ∀ s : Finset (Fin N), (∀ i ∈ s, ∀ j ∈ s, (i.val < N / 2 ↔ j.val < N / 2)) →
      ∑ i ∈ s, ∑ j ∈ s, P i j = s.card * ((2 - s.card) * ip f f) := fun s hs => by
    --> s : Finset (Fin N);  hs : ∀ i ∈ s, ∀ j ∈ s, ↑i < N / 2 ↔ ↑j < N / 2
    --> ⊢ ∑ i ∈ s, ∑ j ∈ s, P i j = ↑(#s) * ((2 - ↑(#s)) * (ip f) f)
    rw [← nsmul_eq_mul, ← sum_const]; refine sum_congr rfl fun i hi => ?_
    --> i : Fin N;  hi : i ∈ s  ⊢ ∑ j ∈ s, P i j = (2 - ↑(#s)) * (ip f) f
    rw [sum_congr rfl (g := fun j => (if i = j then 2 * ip f f else 0) - ip f f) fun j hj => ?_]
    --> ⊢ ∑ j ∈ s, ((if i = j then 2 * (ip f) f else 0) - (ip f) f) = (2 - ↑(#s)) * (ip f) f
    · simp [hi]; /-> ⊢ 2 * (ip f) f - ↑(#s) * (ip f) f = (2 - ↑(#s)) * (ip f) f -/ ring
    --> j : Fin N;  hj : j ∈ s  ⊢ P i j = (if i = j then 2 * (ip f) f else 0) - (ip f) f
    · by_cases e : i = j
      --> e : i = j
      · rw [if_pos e, e, dg]; /-> ⊢ (ip f) f = 2 * (ip f) f - (ip f) f -/ ring
      --> e : ¬i = j
      · simp [P, h i j e (hs i hi j hj), e]
  have opp : ∀ i ∈ U, ∑ j ∈ Uᶜ, P i j ≤ ip f f := fun i hi => by
    --> i : Fin N;  hi : i ∈ U  ⊢ ∑ j ∈ Uᶜ, P i j ≤ (ip f) f
    have := ip_nonneg (f - ∑ j ∈ Uᶜ, prm (Equiv.swap i j) f)
    --> this : 0 ≤ (ip (f - ∑ j ∈ Uᶜ, (prm (Equiv.swap i j)) f)) (f - ∑ j ∈ Uᶜ, (prm (Equiv.swap i j)) f)
    have x : ip (∑ j ∈ Uᶜ, prm (Equiv.swap i j) f) (∑ j ∈ Uᶜ, prm (Equiv.swap i j) f) =
        ∑ j ∈ Uᶜ, (ip f f + (1 - Uᶜ.card) * P i j) := by
      rw [map_sum (ip _)]; refine sum_congr rfl fun j hj => ?_
      --> j : Fin N;  hj : j ∈ Uᶜ
      --> ⊢ (ip (∑ j ∈ Uᶜ, (prm (Equiv.swap i j)) f)) ((prm (Equiv.swap i j)) f) = (ip f) f + (1 - ↑(#Uᶜ)) * P i j
      rw [map_sum, LinearMap.sum_apply, sum_congr rfl (g := fun l => (if l = j then ip f f + P i j else 0) - P i j) fun l hl => ?_]
      --> ⊢ ∑ l ∈ Uᶜ, ((if l = j then (ip f) f + P i j else 0) - P i j) = (ip f) f + (1 - ↑(#Uᶜ)) * P i j
      · rw [sum_sub_distrib, sum_ite_eq', if_pos hj]; simp; /-> ⊢ (ip f) f + P i j - ↑(#Uᶜ) * P i j = (ip f) f + (1 - ↑(#Uᶜ)) * P i j -/ ring
      --> l : Fin N;  hl : l ∈ Uᶜ
      --> ⊢ (ip ((prm (Equiv.swap i l)) f)) ((prm (Equiv.swap i j)) f) = (if l = j then (ip f) f + P i j else 0) - P i j
      by_cases e : l = j
      --> e : l = j
      · simp [e]
      --> e : ¬l = j
      simp only [U, mem_compl, mem_filter, mem_univ, true_and] at hi hj hl
      --> hi : ↑i < N / 2;  hj : ¬↑j < N / 2;  hl : ¬↑l < N / 2
      have a : i ≠ j := by rintro rfl; /-> e : ¬l = i;  hj : ¬↑i < N / 2  ⊢ False -/ exact hj hi
      have b : i ≠ l := by rintro rfl; /-> e : ¬i = j;  hl : ¬↑i < N / 2  ⊢ False -/ exact hl hi
      have : Equiv.swap i l * Equiv.swap i j = Equiv.swap i j * Equiv.swap j l := by
        rw [Equiv.mul_swap_eq_swap_mul (Equiv.swap i j), Equiv.swap_apply_right, Equiv.swap_apply_of_ne_of_ne b.symm e]
      rw [← (relab (Equiv.swap i l) 1).ip, prm_mul, prm_mul, Equiv.swap_mul_self, prm_one, this, ← prm_mul,
        h j l (Ne.symm e) (by tauto)]
      --> ⊢ (ip f) ((prm (Equiv.swap i j)) (-f)) = (if l = j then (ip f) f + P i j else 0) - P i j
      simp [e, P]
    rw [map_sub ip, LinearMap.sub_apply, map_sub, map_sub, x, ip_comm (∑ j ∈ Uᶜ, _) f, map_sum, sum_add_distrib,
      ← mul_sum, sum_const, nsmul_eq_mul] at this
    --> this : 0 ≤ (ip f) f - ∑ x ∈ Uᶜ, (ip f) ((prm (Equiv.swap i x)) f) - (∑ x ∈ Uᶜ, (ip f) ((prm (Equiv.swap i x)) f) - (↑(#Uᶜ) * (ip f) f + (1 - ↑(#Uᶜ)) * ∑ i_1 ∈ Uᶜ, P i i_1))
    refine le_of_mul_le_mul_left ?_ (show (0 : ℝ) < Uᶜ.card + 1 by positivity)
    --> ⊢ (↑(#Uᶜ) + 1) * ∑ j ∈ Uᶜ, P i j ≤ (↑(#Uᶜ) + 1) * (ip f) f
    simp only [P] at this ⊢; /-> this : 0 ≤ … - (… - (↑(#Uᶜ) * (ip f) f + (1 - ↑(#Uᶜ)) * ∑ x ∈ Uᶜ, (ip f) ((prm (Equiv.swap i x)) f)))  ⊢ (↑(#Uᶜ) + 1) * ∑ x ∈ Uᶜ, (ip f) ((prm (Equiv.swap i x)) f) ≤ (↑(#Uᶜ) + 1) * (ip f) f -/ linarith
  have o := sum_le_sum opp
  --> o : ∑ i ∈ U, ∑ j ∈ Uᶜ, P i j ≤ ∑ i ∈ U, (ip f) f
  rw [psum_symm P sy]; simp only [dg, sum_const, card_univ, Fintype.card_fin, nsmul_eq_mul, cU] at o ⊢
  --> o : ∑ i ∈ U, ∑ j ∈ Uᶜ, P i j ≤ ↑(N / 2) * (ip f) f
  --> ⊢ (∑ i, ∑ j, P i j - ↑N * (ip f) f) / 2 ≤ HP.exch N * (ip f) f
  simp only [← sum_add_sum_compl U, sum_add_distrib]
  --> ⊢ (∑ x ∈ U, ∑ j ∈ U, P x j + ∑ x ∈ U, ∑ j ∈ Uᶜ, P x j + (∑ x ∈ Uᶜ, ∑ j ∈ U, P x j + ∑ x ∈ Uᶜ, ∑ j ∈ Uᶜ, P x j) - ↑N * (ip f) f) / 2 ≤ HP.exch N * (ip f) f
  rw [same U (by simp +contextual [U]), same Uᶜ (by simp only [U, mem_compl, mem_filter, mem_univ, true_and]; /-> ⊢ ∀ (i : Fin N), ¬↑i < N / 2 → ∀ (j : Fin N), ¬↑j < N / 2 → (↑i < N / 2 ↔ ↑j < N / 2) -/ tauto),
    sum_comm (s := Uᶜ), sum_congr rfl fun i _ => sum_congr rfl fun j _ => sy j i, cU, cD, HP.exch]
  --> ⊢ (↑(N / 2) * ((2 - ↑(N / 2)) * (ip f) f) + ∑ x ∈ U, ∑ j ∈ Uᶜ, P x j + (∑ i ∈ U, Uᶜ.sum (P i) + (↑N - ↑(N / 2)) * ((2 - (↑N - ↑(N / 2))) * (ip f) f)) - ↑N * (ip f) f) / 2 ≤ (↑(N / 2) + (↑N - ↑(N / 2) ^ 2 - (↑N - ↑(N / 2)) ^ 2) / 2) * (ip f) f
  linarith

/-- Hall and Post's identity: the pairs' quanta add up to `N/2` times the internal quanta. -/
lemma pair_quanta (f : State N) :
    ∑ i, ∑ j ∈ Iio i, ∑ k, ip (an (j, k) f - an (i, k) f) (an (j, k) f - an (i, k) f) ≤ N * num f f := by
  simp only [sum_comm (s := Iio _)]
  --> ⊢ ∑ x, ∑ y, ∑ x_1 < x, (ip ((an (x_1, y)) f - (an (x, y)) f)) ((an (x_1, y)) f - (an (x, y)) f) ≤ ↑N * (num f) f
  rw [sum_comm, num_apply, Fintype.sum_prod_type_right, mul_sum]; refine sum_le_sum fun k _ => ?_
  --> k : Fin 3;  x✝ : k ∈ univ
  --> ⊢ ∑ x, ∑ x_1 < x, (ip ((an (x_1, k)) f - (an (x, k)) f)) ((an (x_1, k)) f - (an (x, k)) f) ≤ ↑N * ∑ x, (ip ((an (x, k)) f)) ((an (x, k)) f)
  rw [psum_symm _ fun i j => by simp only [map_sub, LinearMap.sub_apply]; /-> i j : Fin N  ⊢ (ip ((an (j, k)) f)) ((an (j, k)) f) - (ip ((an (i, k)) f)) ((an (j, k)) f) - ((ip ((an (j, k)) f)) ((an (i, k)) f) - (ip ((an (i, k)) f)) ((an (i, k)) f)) = (ip ((an (i, k)) f)) ((an (i, k)) f) - (ip ((an (j, k)) f)) ((an (i, k)) f) - ((ip ((an (i, k)) f)) ((an (j, k)) f) - (ip ((an (j, k)) f)) ((an (j, k)) f)) -/ ring]
  --> ⊢ (∑ i, ∑ j, (ip ((an (j, k)) f - (an (i, k)) f)) ((an (j, k)) f - (an (i, k)) f) - ∑ i, (ip ((an (i, k)) f - (an (i, k)) f)) ((an (i, k)) f - (an (i, k)) f)) / 2 ≤ …
  have := ip_nonneg (∑ i, an (i, k) f)
  --> this : 0 ≤ (ip (∑ i, (an (i, k)) f)) (∑ i, (an (i, k)) f)
  simp only [map_sum, LinearMap.sum_apply] at this
  --> this : 0 ≤ ∑ x, ∑ d, (ip ((an (d, k)) f)) ((an (x, k)) f)
  have t2 := this; rw [sum_comm] at t2
  --> t2 : 0 ≤ ∑ y, ∑ x, (ip ((an (y, k)) f)) ((an (x, k)) f)
  simp [← mul_sum]; /-> ⊢ (… - ∑ x, ∑ x_1, (ip ((an (x_1, k)) f)) ((an (x, k)) f) - (∑ x, ∑ x_1, (ip ((an (x, k)) f)) ((an (x_1, k)) f) - ↑N * ∑ x, (ip ((an (x, k)) f)) ((an (x, k)) f))) / 2 ≤ ↑N * ∑ x, (ip ((an (x, k)) f)) ((an (x, k)) f) -/ linarith

lemma an_beam {i j : Fin N} (h : i ≠ j) (k : Fin 3) (f : State N) :
    an (i, k) ((beam h).c f) = (√2)⁻¹ • (beam h).c (an (j, k) f - an (i, k) f) := by
  have : (beam h).f (Pi.single (i, k) 1) = (√2)⁻¹ • (Pi.single (j, k) 1 - Pi.single (i, k) 1 : Conf N) := by
    ext ⟨l, c⟩; rw [beam_apply]
    --> l : Fin N;  c : Fin 3
    --> ⊢ (if l = i then (Pi.single (i, k) 1 (j, c) - Pi.single (i, k) 1 (i, c)) / √2 else if l = j then (Pi.single (i, k) 1 (i, c) + Pi.single (i, k) 1 (j, c)) / √2 else Pi.single (i, k) 1 (l, c)) = ((√2)⁻¹ • …) (l, c)
    by_cases a : l = i <;> by_cases b : l = j <;> by_cases d : c = k <;> simp_all [Pi.single_apply, h.symm, neg_div]
  rw [an, Rot.av, this]; ext x
  --> x : Fin N × Fin 3 → ℝ
  --> ⊢ ((beam h).c ((av ((√2)⁻¹ • (Pi.single (j, k) 1 - Pi.single (i, k) 1))) f)) x = ((√2)⁻¹ • (beam h).c ((an (j, k)) f - (av (Pi.single (i, k) 1)) f)) x
  simp [av_apply, Dv_apply]; /-> ⊢ (√2)⁻¹ * ((fderiv ℝ (⇑f) ((beam h).f x)) (Pi.single (j, k) 1) - (fderiv ℝ (⇑f) ((beam h).f x)) (Pi.single (i, k) 1)) + (√2)⁻¹ * ((beam h).f x (j, k) - (beam h).f x (i, k)) / 2 * f ((beam h).f x) = (√2)⁻¹ * ((fderiv ℝ (⇑f) ((beam h).f x)) (Pi.single (j, k) 1) + (beam h).f x (j, k) / 2 * f ((beam h).f x) - ((fderiv ℝ (⇑f) ((beam h).f x)) (Pi.single (i, k) 1) + (beam h).f x (i, k) / 2 * f ((beam h).f x))) -/ ring

def box (n : Orb) : Finset Orb := Fintype.piFinset fun k => range (n k + 1)
def brk3 (a b M : Orb) : ℝ := ∏ k, brk (a k) (b k) (M k)
def mix (i j : Fin N) (α : Occ N) (M : Orb) : Occ N := fun l => if l = i then α i + α j - M else if l = j then M else α l

lemma deg_mix {i j : Fin N} (h : i ≠ j) (α : Occ N) {M : Orb} (hM : M ∈ box (α i + α j)) : deg (mix i j α M) = deg α := by
  unfold deg; zify
  --> ⊢ ∑ x, ↑(lev (mix i j α M x)) = ∑ x, ↑(lev (α x))
  rw [← sub_eq_zero, ← sum_sub_distrib, Fintype.sum_eq_add i j h fun l hl => by simp [mix, hl.1, hl.2]]
  --> ⊢ ↑(lev (mix i j α M i)) - ↑(lev (α i)) + (↑(lev (mix i j α M j)) - ↑(lev (α j))) = 0
  simp only [box, Fintype.mem_piFinset, mem_range, Pi.add_apply] at hM
  --> hM : ∀ (a : Fin 3), M a < α i a + α j a + 1
  have := hM 0; have := hM 1; have := hM 2
  --> this✝¹ : M 0 < α i 0 + α j 0 + 1;  this✝ : M 1 < α i 1 + α j 1 + 1;  this : M 2 < α i 2 + α j 2 + 1
  simp only [mix, h.symm, if_true, if_false, lev, Pi.add_apply, Pi.sub_apply]; /-> ⊢ ↑(α i 0 + α j 0 - M 0 + (α i 1 + α j 1 - M 1) + (α i 2 + α j 2 - M 2)) - ↑(α i 0 + α i 1 + α i 2) + (↑(M 0 + M 1 + M 2) - ↑(α j 0 + α j 1 + α j 2)) = 0 -/ omega

lemma Hm_beam {i j : Fin N} (h : i ≠ j) (α : Occ N) :
    (beam h).c (Hm α) = ∑ M ∈ box (α i + α j), brk3 (α i) (α j) M • Hm (mix i j α M) := by
  ext x
  --> x : Ix N → ℝ
  --> ⊢ ((beam h).c (Hm α)) x = (∑ M ∈ box (α i + α j), brk3 (α i) (α j) M • Hm (mix i j α M)) x
  have sp : ∀ F : Fin N → ℝ, ∏ l, F l = F i * F j * ∏ l ∈ {i, j}ᶜ, F l := fun F => by
    --> F : Fin N → ℝ  ⊢ ∏ l, F l = F i * F j * ∏ l ∈ {i, j}ᶜ, F l
    rw [← prod_mul_prod_compl {i, j}, prod_pair h]
  simp only [Rot.c_apply, sum_app, _root_.smul_apply, Hm_apply, smul_eq_mul]
  --> ⊢ ∏ l, ∏ k, (hf (α l k)) ((beam h).f x (l, k)) = ∑ x_1 ∈ box (α i + α j), brk3 (α i) (α j) x_1 * ∏ l, ∏ k, (hf (mix i j α x_1 l k)) (x (l, k))
  rw [sp, ← prod_mul_distrib]
  --> ⊢ (∏ x_1, (hf (α i x_1)) ((beam h).f x (i, x_1)) * (hf (α j x_1)) ((beam h).f x (j, x_1))) * ∏ l ∈ {i, j}ᶜ, … = …
  simp only [beam_apply, h.symm, if_true, if_false, hf_rot]
  --> ⊢ (∏ x_1, ∑ M ∈ range (α i x_1 + α j x_1 + 1), brk (α i x_1) (α j x_1) M * ((hf (α i x_1 + α j x_1 - M)) (x (i, x_1)) * (hf M) (x (j, x_1)))) * ∏ l ∈ {i, j}ᶜ, ∏ k, (hf (α l k)) (if l = i then (x (j, k) - x (i, k)) / √2 else if l = j then (x (i, k) + x (j, k)) / √2 else x (l, k)) = …
  rw [prod_univ_sum, sum_mul]; refine sum_congr rfl fun M _ => ?_
  --> M : Fin 3 → ℕ;  x✝ : M ∈ box (α i + α j)
  --> ⊢ (∏ i_1, brk (α i i_1) (α j i_1) (M i_1) * ((hf (α i i_1 + α j i_1 - M i_1)) (x (i, i_1)) * (hf (M i_1)) (x (j, i_1)))) * … = brk3 (α i) (α j) M * ∏ l, ∏ k, (hf (mix i j α M l k)) (x (l, k))
  rw [sp, ← mul_assoc]; congr 1
  --> ⊢ ∏ i_1, … = brk3 (α i) (α j) M * ((∏ k, (hf (mix i j α M i k)) (x (i, k))) * ∏ k, (hf (mix i j α M j k)) (x (j, k)))
  · simp [mix, h.symm, prod_mul_distrib, brk3]
  --> ⊢ … = ∏ l ∈ {i, j}ᶜ, …
  · exact prod_congr rfl fun l hl => by simp at hl; /-> l : Fin N;  hl : ¬l = i ∧ ¬l = j  ⊢ ∏ k, (hf (α l k)) (if l = i then (x (j, k) - x (i, k)) / √2 else if l = j then (x (i, k) + x (j, k)) / √2 else x (l, k)) = ∏ k, (hf (mix i j α M l k)) (x (l, k)) -/ simp [mix, hl]

def Vt : State N →ₗ[ℝ] State N →ₗ[ℝ] ℝ := ∑ i, ∑ j ∈ Iio i, wip fun x => (dst i j x)⁻¹
def Rt : State N →ₗ[ℝ] State N →ₗ[ℝ] ℝ := ∑ i, ∑ j ∈ Iio i, wip fun x => dst i j x ^ 2

def pairKer (W : ℕ → Orb → Orb → ℝ) (i j : Fin N) (α β : Occ N) : ℝ :=
  if ∀ l, l = i ∨ l = j ∨ α l = β l then ∑ M ∈ box (α i + α j), brk3 (α i) (α j) M * brk3 (β i) (β j) M *
    W (deg α - lev (α i + α j - M)) (α i + α j - M) (β i + β j - M) else 0

def share (a b c d : ℝ) (j n : ℕ) : ℝ := a * n + b * (j + n : ℕ) + d * (-1) ^ n - c

/-- The inequality for one pair, which needs no symmetry of the state. -/
theorem one_pair {K : ℕ} {lam ν a b c d : ℝ} {W : ℕ → Orb → Orb → ℝ}
    (ok : PairOK N K (lam / √2) (2 * ν) (share a b c d) W) {i j : Fin N} (h : i ≠ j)
    (S : Finset (Occ N)) (hS : ∀ α ∈ S, deg α < K) (w : Occ N → ℝ) (f Q : State N)
    (hf : f = ∑ α ∈ S, w α • Hm α + Q) (hQ : ∀ α, deg α < K → co Q α = 0) :
    ∑ α ∈ S, ∑ β ∈ S, w α * w β * pairKer W i j α β ≤
      a / 2 * ∑ k, ip (an (j, k) Q - an (i, k) Q) (an (j, k) Q - an (i, k) Q) + d * ip Q (prm (Equiv.swap i j) Q) +
      (b * num Q Q - c * ip Q Q) + lam * wip (fun x => (dst i j x)⁻¹) f f + ν * wip (fun x => dst i j x ^ 2) f f := by
  have := pair_ineq ok i (S.sigma fun α => box (α i + α j)) (fun z => w z.1 * brk3 (z.1 i) (z.1 j) z.2)
    (fun z => mix i j z.1 z.2) (fun z hz => by rw [mem_sigma] at hz; rw [deg_mix h _ hz.2]; /-> z : (_ : Occ N) × Orb;  hz : z.fst ∈ S ∧ z.snd ∈ box (z.fst i + z.fst j)  ⊢ deg z.fst < K -/ exact hS _ hz.1)
    ((beam h).c f) ((beam h).c Q) (by simp [hf, Hm_beam, sum_sigma, smul_sum, mul_smul])
    (fun α hα => ?_) (((((co_lev i ((beam h).c Q)).mul_left a).add ((co_deg ((beam h).c Q)).mul_left b)).add
      ((co_parseval ((beam h).c Q) ((flp ({i} ×ˢ univ)).c ((beam h).c Q))).mul_left d)).sub
      ((co_parseval ((beam h).c Q) ((beam h).c Q)).mul_left c) |>.congr_fun fun α => ?_)
  rotate_left
  --> α : Occ N;  hα : deg α < K  ⊢ co ((beam h).c Q) α = 0
  · rw [co, ← (beam h).ip, show (beam h).c ((beam h).c Q) = Q by ext x; simp [beam_beam], Hm_beam, map_sum, LinearMap.sum_apply]
    --> ⊢ ∑ d ∈ box (α i + α j), (ip (brk3 (α i) (α j) d • Hm (mix i j α d))) Q = 0
    refine sum_eq_zero fun M hM => ?_
    --> M : Orb;  hM : M ∈ box (α i + α j)  ⊢ (ip (brk3 (α i) (α j) M • Hm (mix i j α M))) Q = 0
    rw [map_smul, LinearMap.smul_apply, ← co, hQ _ (by rwa [deg_mix h _ hM]), smul_zero]
  --> α : Occ N
  --> ⊢ share a b c d (spec i α) (lev (α i)) * co ((beam h).c Q) α ^ 2 = a * (↑(lev (α i)) * co ((beam h).c Q) α ^ 2) + b * (↑(deg α) * co ((beam h).c Q) α ^ 2) + d * (co ((beam h).c Q) α * co ((flp ({i} ×ˢ univ)).c ((beam h).c Q)) α) - c * (co ((beam h).c Q) α * co ((beam h).c Q) α)
  · simp only [co_flp, sum_product, sum_singleton, Fin.sum_univ_three, share, deg_eq i, lev]; /-> ⊢ (a * ↑(α i 0 + α i 1 + α i 2) + b * ↑(spec i α + (α i 0 + α i 1 + α i 2)) + d * (-1) ^ (α i 0 + α i 1 + α i 2) - c) * co ((beam h).c Q) α ^ 2 = a * (↑(α i 0 + α i 1 + α i 2) * co ((beam h).c Q) α ^ 2) + b * (↑(spec i α + (α i 0 + α i 1 + α i 2)) * co ((beam h).c Q) α ^ 2) + d * (co ((beam h).c Q) α * ((-1) ^ (α i 0 + α i 1 + α i 2) * co ((beam h).c Q) α)) - … -/ ring
  refine le_of_eq_of_le ?_ (this.trans_eq ?_)
  --> ⊢ … = ∑ z ∈ S.sigma fun α => box (α i + α j), ∑ y ∈ S.sigma fun α => box (α i + α j), if Same i (mix i j y.fst y.snd) (mix i j z.fst z.snd) then w z.fst * brk3 (z.fst i) (z.fst j) z.snd * (w y.fst * brk3 (y.fst i) (y.fst j) y.snd) * W (spec i (mix i j z.fst z.snd)) (mix i j z.fst z.snd i) (mix i j y.fst y.snd i) else 0
  · simp only [sum_sigma]; refine sum_congr rfl fun α _ => ?_
    --> α : Occ N;  x✝ : α ∈ S
    --> ⊢ … = ∑ x ∈ box (α i + α j), ∑ x_1 ∈ S, ∑ x_2 ∈ box (x_1 i + x_1 j), if Same i (mix i j x_1 x_2) (mix i j α x) then w α * brk3 (α i) (α j) x * (w x_1 * brk3 (x_1 i) (x_1 j) x_2) * W (spec i (mix i j α x)) (mix i j α x i) (mix i j x_1 x_2 i) else 0
    rw [sum_comm]; refine sum_congr rfl fun β _ => ?_
    --> β : Occ N;  x✝ : β ∈ S
    --> ⊢ w α * w β * pairKer W i j α β = ∑ x ∈ box (α i + α j), ∑ x_1 ∈ box (β i + β j), if Same i (mix i j β x_1) (mix i j α x) then w α * brk3 (α i) (α j) x * (w β * brk3 (β i) (β j) x_1) * W (spec i (mix i j α x)) (mix i j α x i) (mix i j β x_1 i) else 0
    have e : ∀ M M', Same i (mix i j β M') (mix i j α M) ↔ (∀ l, l = i ∨ l = j ∨ α l = β l) ∧ M' = M := fun M M' => by
      --> M M' : Orb
      --> ⊢ Same i (mix i j β M') (mix i j α M) ↔ (∀ (l : Fin N), l = i ∨ l = j ∨ α l = β l) ∧ M' = M
      simp only [Same, mix]; constructor
      --> ⊢ (∀ (l : Fin N), l ≠ i → (if l = i then β i + β j - M' else if l = j then M' else β l) = if l = i then α i + α j - M else if l = j then M else α l) → …
      · intro H; /-> H : ∀ (l : Fin N), l ≠ i → (if l = i then β i + β j - M' else if l = j then M' else β l) = if l = i then α i + α j - M else if l = j then M else α l -/ exact ⟨fun l => by have := H l; grind, by simpa [h.symm] using H j⟩
      --> ⊢ … → ∀ (l : Fin N), l ≠ i → (if l = i then β i + β j - M' else if l = j then M' else β l) = if l = i then α i + α j - M else if l = j then M else α l
      · rintro ⟨H, rfl⟩ l hl; have := H l; /-> H : ∀ (l : Fin N), l = i ∨ l = j ∨ α l = β l;  l : Fin N;  hl : l ≠ i;  this : l = i ∨ l = j ∨ α l = β l  ⊢ … = if l = i then α i + α j - M' else if l = j then M' else α l -/ grind
    simp only [e, pairKer]
    --> ⊢ (w α * w β * if ∀ (l : Fin N), l = i ∨ l = j ∨ α l = β l then ∑ M ∈ box (α i + α j), brk3 (α i) (α j) M * brk3 (β i) (β j) M * W (deg α - lev (α i + α j - M)) (α i + α j - M) (β i + β j - M) else 0) = ∑ x ∈ box (α i + α j), ∑ x_1 ∈ box (β i + β j), if (∀ (l : Fin N), l = i ∨ l = j ∨ α l = β l) ∧ x_1 = x then … else 0
    by_cases H : ∀ l, l = i ∨ l = j ∨ α l = β l
    --> H : ∀ (l : Fin N), l = i ∨ l = j ∨ α l = β l
    · simp only [eq_true H, true_and, if_true, sum_ite_eq', mul_sum]; refine sum_congr rfl fun M hM => ?_
      --> M : Orb;  hM : M ∈ box (α i + α j)
      --> ⊢ w α * w β * (… * …) = if M ∈ box (β i + β j) then w α * brk3 (α i) (α j) M * (w β * brk3 (β i) (β j) M) * W (spec i (mix i j α M)) (mix i j α M i) (mix i j β M i) else 0
      split_ifs with m
      --> m : M ∈ box (β i + β j)
      --> ⊢ w α * w β * (brk3 (α i) (α j) M * brk3 (β i) (β j) M * W (deg α - lev (α i + α j - M)) (α i + α j - M) (β i + β j - M)) = w α * brk3 (α i) (α j) M * (w β * brk3 (β i) (β j) M) * W (spec i (mix i j α M)) (mix i j α M i) (mix i j β M i)
      · rw [← deg_mix h α hM, deg_eq i]; simp only [mix, if_true, Nat.add_sub_cancel]; /-> ⊢ w α * w β * (… * W (spec i (mix i j α M)) (α i + α j - M) (β i + β j - M)) = … * W (spec i (mix i j α M)) (α i + α j - M) (β i + β j - M) -/ ring
      --> m : M ∉ box (β i + β j)
      --> ⊢ w α * w β * (brk3 (α i) (α j) M * brk3 (β i) (β j) M * W (deg α - lev (α i + α j - M)) (α i + α j - M) (β i + β j - M)) = 0
      · simp only [box, Fintype.mem_piFinset, mem_range, Pi.add_apply, not_forall] at m
        --> m : ∃ x, ¬M x < β i x + β j x + 1
        obtain ⟨k, hk⟩ := m
        --> k : Fin 3;  hk : ¬M k < β i k + β j k + 1
        rw [show brk3 (β i) (β j) M = 0 from prod_eq_zero (mem_univ k) (brk_zero (by omega))]; /-> ⊢ w α * w β * (brk3 (α i) (α j) M * 0 * W (deg α - lev (α i + α j - M)) (α i + α j - M) (β i + β j - M)) = 0 -/ ring
    --> H : ¬∀ (l : Fin N), l = i ∨ l = j ∨ α l = β l
    · simp [H]
  --> ⊢ a * ∑ k, (ip ((an (i, k)) ((beam h).c Q))) ((an (i, k)) ((beam h).c Q)) + b * (num ((beam h).c Q)) ((beam h).c Q) + d * (ip ((beam h).c Q)) ((flp ({i} ×ˢ univ)).c ((beam h).c Q)) - c * (ip ((beam h).c Q)) ((beam h).c Q) + (lam / √2 * ((wip fun x => (rad i x)⁻¹) ((beam h).c f)) ((beam h).c f) + 2 * ν * ((wip fun x => rad i x ^ 2) ((beam h).c f)) ((beam h).c f)) = …
  have f1 : (flp ({i} ×ˢ univ)).c ((beam h).c Q) = (beam h).c (prm (Equiv.swap i j) Q) := by
    ext x; simp only [Rot.c_apply]; congr 1; ext ⟨l, k⟩
    --> x : Ix N → ℝ;  l : Fin N;  k : Fin 3
    --> ⊢ (beam h).f ((flp ({i} ×ˢ univ)).f x) (l, k) = (relab (Equiv.swap i j) 1).f ((beam h).f x) (l, k)
    by_cases a : l = i
    --> ok : PairOK N K (lam / √2) (2 * ν) (share a✝ b c d) W;  a : l = i
    · simp [beam_apply, flp_apply, a, h, h.symm, add_comm]
    --> ok : PairOK N K (lam / √2) (2 * ν) (share a✝ b c d) W;  a : ¬l = i
    by_cases b : l = j
    --> ok : PairOK N K (lam / √2) (2 * ν) (share a✝ b✝ c d) W;  b : l = j
    · simp [beam_apply, flp_apply, b, h, h.symm]; /-> ⊢ -x (i, k) + x (j, k) = x (j, k) - x (i, k) -/ ring
    --> ok : PairOK N K (lam / √2) (2 * ν) (share a✝ b✝ c d) W;  b : ¬l = j
    · simp [beam_apply, flp_apply, a, b, Ne.symm a, Equiv.swap_apply_of_ne_of_ne a b]
  have f2 : wip (fun x => (rad i x)⁻¹) ((beam h).c f) ((beam h).c f) = √2 * wip (fun x => (dst i j x)⁻¹) f f := by
    rw [← (beam h).wip (dst_good h).inv (fun _ => rfl) f f]
    --> ⊢ … = √2 * ((wip fun x => (dst i j ((beam h).f x))⁻¹) ((beam h).c f)) ((beam h).c f)
    refine ((rad_good i).inv.has _ _).eq ((((beam h).wt (dst_good h).inv).has _ _).mul _) fun x => ?_
    --> x : Ix N → ℝ
    --> ⊢ (rad i x)⁻¹ * (((beam h).c f) x * ((beam h).c f) x) = √2 * ((dst i j ((beam h).f x))⁻¹ * (((beam h).c f) x * ((beam h).c f) x))
    simp only [rad_beam h, beam_beam]; /-> ⊢ … = √2 * ((√2 * rad i x)⁻¹ * …) -/ field_simp
  have f3 : wip (fun x => dst i j x ^ 2) f f = 2 * wip (fun x => rad i x ^ 2) ((beam h).c f) ((beam h).c f) := by
    rw [← (beam h).wip (.of (dst_good h).tg) (fun _ => rfl) f f]
    --> ⊢ ((wip fun x => dst i j ((beam h).f x) ^ 2) ((beam h).c f)) ((beam h).c f) = …
    refine (((beam h).wt (.of (dst_good h).tg)).has _ _).eq (((Wt.of (rad_good i).tg).has _ _).mul _) fun x => ?_
    --> x : Ix N → ℝ
    --> ⊢ dst i j ((beam h).f x) ^ 2 * (((beam h).c f) x * ((beam h).c f) x) = 2 * (rad i x ^ 2 * (((beam h).c f) x * ((beam h).c f) x))
    simp [rad_beam h, beam_beam, mul_pow, mul_assoc]
  rw [f1, f2, f3]
  --> ⊢ … + d * (ip ((beam h).c Q)) ((beam h).c ((prm (Equiv.swap i j)) Q)) - … + (lam / √2 * (√2 * ((wip fun x => (dst i j x)⁻¹) f) f) + …) = … + ν * (2 * ((wip fun x => rad i x ^ 2) ((beam h).c f)) ((beam h).c f))
  simp only [an_beam, map_smul, LinearMap.smul_apply, Rot.ip, Rot.num, smul_eq_mul, ← mul_sum]
  rw [← mul_assoc (√2)⁻¹, ← mul_inv, mul_self_sqrt zero_le_two]; field_simp; ring

def ker (e : ℝ) (W : ℕ → Orb → Orb → ℝ) (α β : Occ N) : ℝ :=
  (if α = β then deg α - e else 0) + ∑ i, ∑ j ∈ Iio i, pairKer W i j α β

/-- The sum of the pairs' inequalities. -/
theorem all_pairs {K μ : ℕ} {lam ν a b c d p e : ℝ} {W : ℕ → Orb → Orb → ℝ}
    (ok : PairOK N K (lam / √2) (2 * ν) (share a b c d) W) (ha : 0 ≤ a) (hd : 0 ≤ d) (hp : 0 ≤ p)
    (h1 : a * N / 2 + b * (N * (N - 1) / 2) + p ≤ 1) (h2 : e ≤ c * (N * (N - 1) / 2) + p * pauli N μ - d * exch N)
    (S : Finset (Occ N)) (hS : ∀ α, α ∈ S ↔ deg α < K) {f : State N} (hf : Anti f) :
    ∑ α ∈ S, ∑ β ∈ S, co f α * co f β * ker e W α β ≤ num f f - e * ip f f + lam * Vt f f + ν * Rt f f := by
  obtain ⟨Q, hQ⟩ : ∃ Q, Q = f - ∑ α ∈ S, co f α • Hm α := ⟨_, rfl⟩
  have cq : ∀ α, co Q α = if deg α < K then 0 else co f α := fun α => by
    --> α : Occ N  ⊢ co Q α = if deg α < K then 0 else co f α
    simp [hQ, co, Hm_orth, hS]; /-> ⊢ ((ip (Hm α)) f - if deg α < K then (ip (Hm α)) f else 0) = if deg α < K then 0 else (ip (Hm α)) f -/ split_ifs <;> simp
  have aq : Anti Q := fun i j n s => by
    --> i j : Fin N;  n : i ≠ j;  s : ↑i < N / 2 ↔ ↑j < N / 2  ⊢ (prm (Equiv.swap i j)) Q = -Q
    refine eq_neg_of_add_eq_zero_left (eq_zero_of_ip ((co_parseval _ _).unique (hasSum_zero.congr_fun fun α => ?_)))
    --> α : Occ N  ⊢ co ((prm (Equiv.swap i j)) Q + Q) α * co ((prm (Equiv.swap i j)) Q + Q) α = 0
    rw [mul_self_eq_zero, co, map_add, ← co, ← co, co_prm, cq, cq, hf.co n s,
      show deg (α ∘ Equiv.swap i j) = deg α from Equiv.sum_comp _ fun l => lev (α l)]
    --> ⊢ ((if deg α < K then 0 else -co f α) + if deg α < K then 0 else co f α) = 0
    split_ifs <;> simp
  have main := sum_le_sum (s := univ) fun i _ => sum_le_sum (s := Iio i) fun j hj =>
    one_pair ok (mem_Iio.1 hj).ne' S (fun α => (hS α).1) (co f) f Q (by rw [hQ]; abel) fun α h => by rw [cq, if_pos h]
  --> main : ∑ i, ∑ i_1 < i, ∑ α ∈ S, ∑ β ∈ S, co f α * co f β * pairKer W i i_1 α β ≤ ∑ i, ∑ i_1 < i, (a / 2 * ∑ k, (ip ((an (i_1, k)) Q - (an (i, k)) Q)) ((an (i_1, k)) Q - (an (i, k)) Q) + d * (ip Q) ((prm (Equiv.swap i i_1)) Q) + (b * (num Q) Q - c * (ip Q) Q) + lam * ((wip fun x => (dst i i_1 x)⁻¹) f) f + ν * ((wip fun x => dst i i_1 x ^ 2) f) f)
  simp only [sum_add_distrib, psum_const, ← mul_sum] at main
  --> main : … ≤ a / 2 * ∑ i, ∑ i_1 < i, … + d * ∑ i, ∑ i_1 < i, (ip Q) ((prm (Equiv.swap i i_1)) Q) + ↑N * (↑N - 1) / 2 * (b * (num Q) Q - c * (ip Q) Q) + lam * ∑ i, ∑ i_1 < i, … + ν * ∑ i, ∑ i_1 < i, …
  have low : num f f - e * ip f f - (num Q Q - e * ip Q Q) = ∑ α ∈ S, co f α * co f α * (deg α - e) := by
    rw [(((co_deg f).sub ((co_parseval f f).mul_left e)).sub ((co_deg Q).sub ((co_parseval Q Q).mul_left e))).unique
      (hasSum_sum_of_ne_finset_zero (s := S) fun α h => by simp [cq, ← hS, h])]
    --> ⊢ ∑ b ∈ S, (↑(deg b) * co f b ^ 2 - e * (co f b * co f b) - (↑(deg b) * co Q b ^ 2 - e * (co Q b * co Q b))) = …
    exact sum_congr rfl fun α h => by rw [cq, if_pos ((hS α).1 h)]; /-> α : Occ N;  h : α ∈ S  ⊢ ↑(deg α) * co f α ^ 2 - e * (co f α * co f α) - (↑(deg α) * 0 ^ 2 - e * (0 * 0)) = co f α * co f α * (↑(deg α) - e) -/ ring
  have sp : ∑ α ∈ S, ∑ β ∈ S, co f α * co f β * ker e W α β = ∑ α ∈ S, co f α * co f α * (deg α - e) +
      ∑ i, ∑ j ∈ Iio i, ∑ α ∈ S, ∑ β ∈ S, co f α * co f β * pairKer W i j α β := by
    simp only [ker, mul_add, sum_add_distrib]; congr 1
    --> ⊢ (∑ x ∈ S, ∑ x_1 ∈ S, co f x * co f x_1 * if x = x_1 then ↑(deg x) - e else 0) = …
    · exact sum_congr rfl fun α h => by simp [h]
    --> ⊢ ∑ x ∈ S, ∑ x_1 ∈ S, co f x * co f x_1 * ∑ i, ∑ j < i, pairKer W i j x x_1 = …
    · simp only [mul_sum, sum_comm (s := S) (t := (univ : Finset (Fin N))), sum_comm (s := S) (t := Iio (_ : Fin N))]
  simp only [sp, Vt, Rt, LinearMap.sum_apply]
  --> ⊢ ∑ α ∈ S, co f α * co f α * (↑(deg α) - e) + ∑ i, ∑ j < i, ∑ α ∈ S, ∑ β ∈ S, co f α * co f β * pairKer W i j α β ≤ (num f) f - e * (ip f) f + lam * ∑ x, ∑ d < x, ((wip fun x_1 => (dst x d x_1)⁻¹) f) f + ν * ∑ x, ∑ d < x, ((wip fun x_1 => dst x d x_1 ^ 2) f) f
  linarith [mul_le_mul_of_nonneg_left (pair_quanta Q) ha, mul_le_mul_of_nonneg_left aq.exch hd,
    mul_le_mul_of_nonneg_left (aq.pauli μ) hp, mul_le_mul_of_nonneg_left h1 (num_nonneg Q),
    mul_le_mul_of_nonneg_left h2 (ip_nonneg Q)]

end HP
end

/-! # From the numerical facts to an inequality in each sector -/
noncomputable section
namespace HP
open MeasureTheory SchwartzMap Finset Function Real Numerics

lemma shift_sum (c : ℕ → ℝ) (A : ℕ) {u : ℝ} (hu : 0 ≤ u) :
    ∑ a ∈ range (A + 1), (if a = 0 then 0 else c (a - 1)) * √u ^ (2 * a + 1) = u * ∑ a ∈ range A, c a * √u ^ (2 * a + 1) := by
  rw [sum_range_succ', if_pos rfl, zero_mul, add_zero, mul_sum]; refine sum_congr rfl fun a _ => ?_
  --> a : ℕ;  x✝ : a ∈ range A
  --> ⊢ (if a + 1 = 0 then 0 else c (a + 1 - 1)) * √u ^ (2 * (a + 1) + 1) = u * (c a * √u ^ (2 * a + 1))
  rw [if_neg (by omega), Nat.add_sub_cancel]; /-> ⊢ c a * √u ^ (2 * (a + 1) + 1) = u * (c a * √u ^ (2 * a + 1)) -/ linear_combination c a * √u ^ (2 * a + 1) * sq_sqrt hu

lemma P_spec {s : ℝ} (hs : 0 ≤ s) (A n m : ℕ) (h : n + m < 2 * A) :
    G1 s n m = ∑ a ∈ range A, P n m a * √(1 + s)⁻¹ ^ (2 * a + 1) := by
  have hu : 0 ≤ (1 + s)⁻¹ := by positivity
  induction k : n + m using Nat.strong_induction_on generalizing n m A with | _ k ih => ?_
  --> ih : ∀ m < k✝, ∀ (A n m_1 : ℕ), n + m_1 < 2 * A → n + m_1 = m → G1 s n m_1 = ∑ a ∈ range A, P n m_1 a * √(1 + s)⁻¹ ^ (2 * a + 1)
  --> k : n + m = k✝
  replace ih := fun A n' m' (h1 : n' + m' < n + m) h2 => (ih _ (k ▸ h1) A n' m' h2 rfl).symm
  --> ih : ∀ (A n' m' : ℕ), n' + m' < n + m → n' + m' < 2 * A → ∑ a ∈ range A, P n' m' a * √(1 + s)⁻¹ ^ (2 * a + 1) = G1 s n' m'
  obtain ⟨A, rfl⟩ : ∃ B, A = B + 1 := ⟨A - 1, by omega⟩
  --> ⊢ G1 s n m = ∑ a ∈ range (A + 1), P n m a * √(1 + s)⁻¹ ^ (2 * a + 1)
  conv_rhs => enter [2, a]; rw [P]
  --> ⊢ G1 s n m = ∑ a ∈ range (A + 1), (if n = 0 then if m = 0 then ↑(if a = 0 then 1 else 0) else (if m = 1 then 0 else √↑(m - 1) * ((if a = 0 then 0 else P n (m - 2) (a - 1)) - P n (m - 2) a)) / √↑m else ((if n = 1 then 0 else √↑(n - 1) * ((if a = 0 then 0 else P (n - 2) m (a - 1)) - P (n - 2) m a)) + if m = 0 then 0 else √↑m * if a = 0 then 0 else P (n - 1) (m - 1) (a - 1)) / √↑n) * √(1 + s)⁻¹ ^ (2 * a + 1)
  have sh := fun n m => shift_sum (P n m) A hu
  --> sh : ∀ (n m : ℕ), ∑ a ∈ range (A + 1), (if a = 0 then 0 else P n m (a - 1)) * √(1 + s)⁻¹ ^ (2 * a + 1) = (1 + s)⁻¹ * ∑ a ∈ range A, P n m a * √(1 + s)⁻¹ ^ (2 * a + 1)
  rcases n with _ | n
  --> k : 0 + m = k✝;  ih : ∀ (A n' m' : ℕ), n' + m' < 0 + m → …;  h : 0 + m < 2 * (A + 1)
  --> ⊢ G1 s 0 m = ∑ a ∈ range (A + 1), (if 0 = 0 then if m = 0 then ↑(if a = 0 then 1 else 0) else (if m = 1 then 0 else √↑(m - 1) * ((if a = 0 then 0 else P 0 (m - 2) (a - 1)) - P 0 (m - 2) a)) / √↑m else ((if 0 = 1 then 0 else √↑(0 - 1) * ((if a = 0 then 0 else P (0 - 2) m (a - 1)) - P (0 - 2) m a)) + if m = 0 then 0 else √↑m * if a = 0 then 0 else P (0 - 1) (m - 1) (a - 1)) / √↑0) * √(1 + s)⁻¹ ^ (2 * a + 1)
  · rcases m with _ | _ | m
    --> k : 0 + 0 = k✝;  ih : ∀ (A n' m' : ℕ), n' + m' < 0 + 0 → …;  h : 0 + 0 < 2 * (A + 1)
    --> ⊢ G1 s 0 0 = ∑ a ∈ range (A + 1), (if 0 = 0 then if 0 = 0 then ↑(if a = 0 then 1 else 0) else (if 0 = 1 then 0 else √↑(0 - 1) * ((if a = 0 then 0 else P 0 (0 - 2) (a - 1)) - P 0 (0 - 2) a)) / √↑0 else ((if 0 = 1 then 0 else √↑(0 - 1) * ((if a = 0 then 0 else P (0 - 2) 0 (a - 1)) - P (0 - 2) 0 a)) + if 0 = 0 then 0 else √↑0 * if a = 0 then 0 else P (0 - 1) (0 - 1) (a - 1)) / √↑0) * √(1 + s)⁻¹ ^ (2 * a + 1)
    · simp [G1_zero hs]
    --> k : 0 + (0 + 1) = k✝;  ih : ∀ (A n' m' : ℕ), n' + m' < 0 + (0 + 1) → …;  h : 0 + (0 + 1) < 2 * (A + 1)
    --> ⊢ (long)
    · rw [G1_comm, G1_rec hs]; simp
    --> k : 0 + (m + 1 + 1) = k✝;  ih : ∀ (A n' m' : ℕ), n' + m' < 0 + (m + 1 + 1) → …
    --> h : 0 + (m + 1 + 1) < 2 * (A + 1)  ⊢ (long)
    · rw [G1_comm, G1_rec hs, G1_comm]
      simp only [if_true, Nat.add_one_ne_zero, if_false, Nat.add_eq_right, Nat.cast_zero, div_mul_eq_mul_div, ← sum_div, mul_assoc, ← mul_sum,
        sub_mul, sum_sub_distrib, sh]
      --> ⊢ ((1 + s)⁻¹ * (√↑(m + 1) * G1 s 0 (m + 1 - 1)) - 1 * (√↑(m + 1) * G1 s 0 (m + 1 - 1)) + (1 + s)⁻¹ * (√0 * G1 s (m + 1) (0 - 1))) / √(↑(m + 1) + 1) = √↑(m + 1 + 1 - 1) * ((1 + s)⁻¹ * ∑ a ∈ range A, P 0 (m + 1 + 1 - 2) a * √(1 + s)⁻¹ ^ (2 * a + 1) - ∑ x ∈ range (A + 1), P 0 (m + 1 + 1 - 2) x * √(1 + s)⁻¹ ^ (2 * x + 1)) / √↑(m + 1 + 1)
      rw [ih _ _ _ (by omega) (by omega), ih _ _ _ (by omega) (by omega)]; simp; /-> ⊢ ((1 + s)⁻¹ * (√(↑m + 1) * G1 s 0 m) - √(↑m + 1) * G1 s 0 m) / √(↑m + 1 + 1) = √(↑m + 1) * ((1 + s)⁻¹ * G1 s 0 m - G1 s 0 m) / √(↑m + 1 + 1) -/ ring
  --> k : n + 1 + m = k✝;  ih : ∀ (A n' m' : ℕ), n' + m' < n + 1 + m → …;  h : n + 1 + m < 2 * (A + 1)
  --> ⊢ (long)
  · rw [G1_rec hs]
    simp only [Nat.add_one_ne_zero, if_false, Nat.add_eq_right, Nat.cast_zero, div_mul_eq_mul_div, ← sum_div, add_mul, sum_add_distrib,
      Nat.cast_succ, Nat.add_sub_cancel]
    --> ⊢ (((1 + s)⁻¹ - 1) * (√↑n * G1 s (n - 1) m) + (1 + s)⁻¹ * (√↑m * G1 s n (m - 1))) / √(↑n + 1) = (∑ x ∈ range (A + 1), (if n = 0 then 0 else √↑n * ((if x = 0 then 0 else P (n + 1 - 2) m (x - 1)) - P (n + 1 - 2) m x)) * √(1 + s)⁻¹ ^ (2 * x + 1) + ∑ x ∈ range (A + 1), (if m = 0 then 0 else √↑m * if x = 0 then 0 else P n (m - 1) (x - 1)) * √(1 + s)⁻¹ ^ (2 * x + 1)) / √(↑n + 1)
    congr 2
    --> ⊢ ((1 + s)⁻¹ - 1) * (√↑n * G1 s (n - 1) m) = ∑ x ∈ range (A + 1), (if n = 0 then 0 else √↑n * ((if x = 0 then 0 else P (n + 1 - 2) m (x - 1)) - P (n + 1 - 2) m x)) * √(1 + s)⁻¹ ^ (2 * x + 1)
    · by_cases e : n = 0
      --> e : n = 0
      · simp [e]
      --> e : ¬n = 0
      simp only [e, if_false, mul_assoc, ← mul_sum, sub_mul, sum_sub_distrib, sh]
      --> ⊢ (1 + s)⁻¹ * (√↑n * G1 s (n - 1) m) - 1 * (√↑n * G1 s (n - 1) m) = √↑n * ((1 + s)⁻¹ * ∑ a ∈ range A, P (n + 1 - 2) m a * √(1 + s)⁻¹ ^ (2 * a + 1) - ∑ x ∈ range (A + 1), P (n + 1 - 2) m x * √(1 + s)⁻¹ ^ (2 * x + 1))
      rw [ih _ _ _ (by omega) (by omega), ih _ _ _ (by omega) (by omega)]; simp; /-> ⊢ (1 + s)⁻¹ * (√↑n * G1 s (n - 1) m) - √↑n * G1 s (n - 1) m = √↑n * ((1 + s)⁻¹ * G1 s (n - 1) m - G1 s (n - 1) m) -/ ring
    --> ⊢ (1 + s)⁻¹ * (√↑m * G1 s n (m - 1)) = …
    · by_cases e : m = 0
      --> e : m = 0
      · simp [e]
      --> e : ¬m = 0
      simp only [e, if_false, mul_assoc, ← mul_sum, sh]
      --> ⊢ (1 + s)⁻¹ * (√↑m * G1 s n (m - 1)) = √↑m * ((1 + s)⁻¹ * ∑ a ∈ range A, P n (m - 1) a * √(1 + s)⁻¹ ^ (2 * a + 1))
      rw [ih _ _ _ (by omega) (by omega)]; /-> ⊢ (1 + s)⁻¹ * (√↑m * G1 s n (m - 1)) = √↑m * ((1 + s)⁻¹ * G1 s n (m - 1)) -/ ring

def ob (t : ℕ × ℕ) : Orb := fun k => orbital t.1 t.2 k
def Wm (c j : ℕ) (n m : Orb) : ℝ := multiplier c j (n 0) (n 1) (n 2) (m 0) (m 1) (m 2)

lemma gram_sum (s t : Finset ℕ) (x : ℕ → ℝ) (A B : ℕ → ℕ → ℝ) :
    ∑ u ∈ s, ∑ v ∈ s, x u * (∑ w ∈ t, A w u * B w v) * x v = ∑ w ∈ t, (∑ u ∈ s, A w u * x u) * ∑ v ∈ s, B w v * x v := by
  simp only [sum_mul_sum]; simp only [mul_sum, sum_mul]; rw [sum_comm (s := t)]; refine sum_congr rfl fun u _ => ?_
  --> u : ℕ;  x✝ : u ∈ s
  --> ⊢ ∑ x_1 ∈ s, ∑ i ∈ t, x u * (A i u * B i x_1) * x x_1 = ∑ x_1 ∈ t, ∑ j ∈ s, A x_1 u * x u * (B x_1 j * x j)
  rw [sum_comm]; /-> ⊢ ∑ y ∈ t, ∑ x_1 ∈ s, x u * (A y u * B y x_1) * x x_1 = ∑ x_1 ∈ t, ∑ j ∈ s, A x_1 u * x u * (B x_1 j * x j) -/ exact sum_congr rfl fun w _ => sum_congr rfl fun v _ => by ring

theorem pair_ok (facts : Facts) (n : ℕ) {c : ℕ} (hc : c < ncases) :
    PairOK n (top c) (coupling c / √2) (2 * spring c) (share (alpha c) (beta c) (gamma c) (delta c)) (Wm c) := by
  obtain ⟨f1, f2, f3, f4, f5, -⟩ := facts
  --> f1 : ∀ c < ncases, 0 ≤ alpha c ∧ 0 ≤ beta c ∧ 0 ≤ delta c ∧ 0 ≤ kappa c ∧ 0 ≤ coupling c ∧ 0 ≤ spring c ∧ top c ≤ L ∧ alpha c * ↑N / 2 + beta c * npairs + kappa c ≤ 1 ∧ target c ≤ gamma c * npairs + kappa c * filling - delta c * exchange ∧ gamma c + delta c ≤ (alpha c + beta c) * ↑L
  --> f2 : ∀ b < 8, ∀ u < norb, (∀ k < 3, orbital b u k < L) ∧ block (orbital b u 0) (orbital b u 1) (orbital b u 2) = b ∧ place (orbital b u 0) (orbital b u 1) (orbital b u 2) = u
  --> f3 : ∀ x < L, ∀ y < L, ∀ z < L, L ≤ x + y + z ∨ place x y z < norb ∧ orbital (block x y z) (place x y z) 0 = x ∧ orbital (block x y z) (place x y z) 1 = y ∧ orbital (block x y z) (place x y z) 2 = z
  --> f4 : ∀ k < 3, ∀ b < 8, ∀ w < nprobe, above k b w < norb ∧ below k b w < norb ∧ place (probe k b w 0) (probe k b w 1) (probe k b w 2) = w ∧ (∀ l < 3, orbital b (above k b w) l = if l = k then probe k b w k + 1 else probe k b w l) ∧ (probe k b w k = 0 ∨ ∀ l < 3, orbital b (below k b w) l = if l = k then probe k b w k - 1 else probe k b w l)
  --> f5 : ∀ c < ncases, ∀ j < top c + 1, ∀ b < 8, psd norb fun u v => (if u = v then if j + level b u < top c then 0 else portion c j (level b u) else 0) + coupling c / root2 * coulomb b u v + 2 * spring c * hooke b u v - if j + level b u < top c ∧ j + level b v < top c then W c j b u v else 0
  obtain ⟨a0, b0, d0, -, g0, s0, KL, -, -, tail⟩ := f1 c hc
  --> a0 : 0 ≤ alpha c;  b0 : 0 ≤ beta c;  d0 : 0 ≤ delta c;  g0 : 0 ≤ coupling c;  s0 : 0 ≤ spring c
  --> KL : top c ≤ L;  tail : gamma c + delta c ≤ (alpha c + beta c) * ↑L
  let T := range 8 ×ˢ range norb
  have inv : ∀ t ∈ T, (∀ k, ob t k < L) ∧ block (ob t 0) (ob t 1) (ob t 2) = t.1 ∧ place (ob t 0) (ob t 1) (ob t 2) = t.2 := fun t ht => by
    --> t : ℕ × ℕ;  ht : t ∈ T
    --> ⊢ (∀ (k : Fin 3), ob t k < L) ∧ block (ob t 0) (ob t 1) (ob t 2) = t.1 ∧ place (ob t 0) (ob t 1) (ob t 2) = t.2
    simp only [T, mem_product, mem_range] at ht
    --> ht : t.1 < 8 ∧ t.2 < norb
    exact ⟨fun k => (f2 _ ht.1 _ ht.2).1 k k.2, (f2 _ ht.1 _ ht.2).2⟩
  have inj : Set.InjOn ob T := fun t ht u hu e => Prod.ext (by rw [← (inv t ht).2.1, e, (inv u hu).2.1])
    (by rw [← (inv t ht).2.2, e, (inv u hu).2.2])
  have all : ∀ m, lev m < L → m ∈ T.image ob := fun m hm => by
    --> m : Orb;  hm : lev m < L  ⊢ m ∈ image ob T
    unfold lev at hm
    --> hm : m 0 + m 1 + m 2 < L
    obtain ⟨p, x, y, z⟩ := (f3 (m 0) (by omega) (m 1) (by omega) (m 2) (by omega)).resolve_left (by omega)
    --> p : place (m 0) (m 1) (m 2) < norb
    --> x : orbital (block (m 0) (m 1) (m 2)) (place (m 0) (m 1) (m 2)) 0 = m 0
    --> y : orbital (block (m 0) (m 1) (m 2)) (place (m 0) (m 1) (m 2)) 1 = m 1
    --> z : orbital (block (m 0) (m 1) (m 2)) (place (m 0) (m 1) (m 2)) 2 = m 2
    refine mem_image.2 ⟨(block (m 0) (m 1) (m 2), _), mem_product.2 ⟨mem_range.2 (by simp only [block]; omega), mem_range.2 p⟩, ?_⟩
    --> ⊢ ob (block (m 0) (m 1) (m 2), place (m 0) (m 1) (m 2)) = m
    ext k; fin_cases k; /-> ⊢ ob (block (m 0) (m 1) (m 2), place (m 0) (m 1) (m 2)) ((fun i => i) ⟨0, ⋯⟩) = m ((fun i => i) ⟨0, ⋯⟩) -/ exacts [x, y, z]
  let qf (M : ℕ → ℕ → ℕ → ℝ) (x : Orb → ℝ) := ∑ b ∈ range 8, ∑ u ∈ range norb, ∑ v ∈ range norb, x (ob (b, u)) * M b u v * x (ob (b, v))
  refine ⟨T.image ob, fun x => coupling c / √2 * qf coulomb x + 2 * spring c * qf hooke x, fun i f Ms hM => ?_,
    fun m hm => all m (by omega), fun j m hm => ?_, fun j x => ?_⟩
  --> i : Fin n;  f : State n;  Ms : Finset (Occ n);  hM : ∀ m ∈ Ms, m i = 0
  --> ⊢ (∑ m ∈ Ms, (fun x => coupling c / √2 * qf coulomb x + 2 * spring c * qf hooke x) fun n_1 => co f (update m i n_1)) ≤ coupling c / √2 * ((wip fun x => (rad i x)⁻¹) f) f + 2 * spring c * ((wip fun x => rad i x ^ 2) f) f
  · rw [sum_add_distrib, ← mul_sum, ← mul_sum]; gcongr
    --> ⊢ (∑ i_1 ∈ Ms, qf coulomb fun n_1 => co f (update i_1 i n_1)) ≤ ((wip fun x => (rad i x)⁻¹) f) f
    · refine le_of_eq_of_le (sum_congr rfl fun m _ => ?_) (coulomb_channels T ob (fun t u => if t.1 = u.1 then rho t.1 t.2 u.2 else 0) i
        (fun t ht u hu α β hα hβ => ?_) f Ms hM fun m t => ∑ v ∈ range norb, Numerics.inverse t.1 t.2 v * co f (update m i (ob (t.1, v))))
      --> m : Occ n;  x✝ : m ∈ Ms
      --> ⊢ (qf coulomb fun n_1 => co f (update m i n_1)) = ∑ t ∈ T, (∑ v ∈ range norb, inverse t.1 t.2 v * co f (update m i (ob (t.1, v)))) * (2 * co f (update m i (ob t)) - ∑ u ∈ T, (if t.1 = u.1 then rho t.1 t.2 u.2 else 0) * ∑ v ∈ range norb, inverse u.1 u.2 v * co f (update m i (ob (u.1, v))))
      · simp only [qf, T, sum_product, coulomb, gram_sum]
        refine sum_congr rfl fun b hb => sum_congr rfl fun w hw => ?_
        --> b : ℕ;  hb : b ∈ range 8;  w : ℕ;  hw : w ∈ range norb
        --> ⊢ (∑ u ∈ range norb, inverse b w u * co f (update m i (ob (b, u)))) * ∑ v ∈ range norb, defect b w v * co f (update m i (ob (b, v))) = (∑ x ∈ range norb, inverse b w x * co f (update m i (ob (b, x)))) * (2 * co f (update m i (ob (b, w))) - ∑ x ∈ range 8, ∑ x_1 ∈ range norb, (if b = x then rho b w x_1 else 0) * ∑ x_2 ∈ range norb, inverse x x_1 x_2 * co f (update m i (ob (x, x_2))))
        congr 1; simp only [defect, sub_mul, sum_sub_distrib]; congr 1
        --> ⊢ ∑ x ∈ range norb, ↑(if w = x then 2 else 0) * co f (update m i (ob (b, x))) = 2 * co f (update m i (ob (b, w)))
        · simp [mem_range.1 hw]
        --> ⊢ ∑ x ∈ range norb, (∑ w_1 ∈ range norb, rho b w w_1 * inverse b w_1 x) * co f (update m i (ob (b, x))) = …
        · rw [sum_eq_single_of_mem b hb fun b' _ h => by simp [h.symm]]
          --> ⊢ … = ∑ x ∈ range norb, (if b = b then rho b w x else 0) * ∑ x_1 ∈ range norb, inverse b x x_1 * co f (update m i (ob (b, x_1)))
          simp only [if_true, sum_mul, mul_sum, mul_assoc]; /-> ⊢ ∑ x ∈ range norb, ∑ x_1 ∈ range norb, rho b w x_1 * (inverse b x_1 x * co f (update m i (ob (b, x)))) = ∑ x ∈ range norb, ∑ i_1 ∈ range norb, rho b w x * (inverse b x i_1 * co f (update m i (ob (b, i_1)))) -/ exact sum_comm
      --> t : ℕ × ℕ;  ht : t ∈ T;  u : ℕ × ℕ;  hu : u ∈ T;  α β : Occ n;  hα : α i = ob t;  hβ : β i = ob u
      --> ⊢ ((wip (rad i)) (Hm α)) (Hm β) = if Same i α β then if t.1 = u.1 then rho t.1 t.2 u.2 else 0 else 0
      by_cases e : t.1 = u.1
      --> e : t.1 = u.1
      · rw [rho_mat P L (fun n hn m hm s hs => P_spec hs _ _ _ (by omega)) i α β (hα ▸ (inv t ht).1) (hβ ▸ (inv u hu).1)]
        --> ⊢ (if Same i α β then ∑ a ∈ range L, P (α i 0) (β i 0) a * ∑ b ∈ range L, P (α i 1) (β i 1) b * ∑ c ∈ range L, P (α i 2) (β i 2) c * (√(2 / π) * (2 * ↑(a + b + c) + 2) * Jn (a + b + c)) else 0) = …
        simp only [hα, hβ, e, if_true, ob, rho, rho2, rho1, rho0, Jn, Nat.cast_ofNat]; rfl
      --> e : ¬t.1 = u.1
      · obtain ⟨k, hk⟩ : ∃ k, Odd (β i k + α i k) := by
          by_contra! H
          --> H : ∀ (k : Fin 3), ¬Odd (β i k + α i k)  ⊢ False
          rw [← (inv t ht).2.1, ← (inv u hu).2.1, ← hα, ← hβ] at e
          --> e : ¬block (α i 0) (α i 1) (α i 2) = block (β i 0) (β i 1) (β i 2)
          simp only [Nat.odd_iff, block] at H e
          --> e : ¬α i 0 % 2 + 2 * (α i 1 % 2) + 4 * (α i 2 % 2) = β i 0 % 2 + 2 * (β i 1 % 2) + 4 * (β i 2 % 2)
          --> H : ∀ (k : Fin 3), ¬(β i k + α i k) % 2 = 1
          have := H 0; have := H 1; have := H 2; /-> this✝¹ : ¬(β i 0 + α i 0) % 2 = 1;  this✝ : ¬(β i 1 + α i 1) % 2 = 1;  this : ¬(β i 2 + α i 2) % 2 = 1 -/ omega
        have := (flp {(i, k)}).wip (w' := rad i) (rad_good i).wt (fun x => by simp [rad, flp_apply]) (Hm α) (Hm β)
        --> this : ((wip (rad i)) ((flp {(i, k)}).c (Hm α))) ((flp {(i, k)}).c (Hm β)) = ((wip (rad i)) (Hm α)) (Hm β)
        simp only [Hm_flp, sum_singleton, map_smul, LinearMap.smul_apply, smul_eq_mul, ← mul_assoc, ← pow_add, hk.neg_one_pow] at this
        --> this : -1 * ((wip (rad i)) (Hm α)) (Hm β) = ((wip (rad i)) (Hm α)) (Hm β)
        simp only [e, if_false, ite_self]; /-> ⊢ ((wip (rad i)) (Hm α)) (Hm β) = 0 -/ linarith
    --> ⊢ (∑ i_1 ∈ Ms, qf hooke fun n_1 => co f (update i_1 i n_1)) ≤ ((wip fun x => rad i x ^ 2) f) f
    · let pr (k : Fin 3) (t : ℕ × ℕ) : Orb := fun l => probe k t.1 t.2 l
      have H : ∀ k : Fin 3, ∀ t ∈ range 8 ×ˢ range nprobe, (t.1, above k.val t.1 t.2) ∈ T ∧ below k t.1 t.2 < norb ∧
          place (pr k t 0) (pr k t 1) (pr k t 2) = t.2 ∧ ob (t.1, above k t.1 t.2) = update (pr k t) k (pr k t k + 1) ∧
          (pr k t k = 0 ∨ ob (t.1, below k t.1 t.2) = update (pr k t) k (pr k t k - 1)) := fun k t ht => by
        --> k : Fin 3;  t : ℕ × ℕ;  ht : t ∈ range 8 ×ˢ range nprobe
        --> ⊢ (t.1, above (↑k) t.1 t.2) ∈ T ∧ below (↑k) t.1 t.2 < norb ∧ place (pr k t 0) (pr k t 1) (pr k t 2) = t.2 ∧ ob (t.1, above (↑k) t.1 t.2) = update (pr k t) k (pr k t k + 1) ∧ (pr k t k = 0 ∨ ob (t.1, below (↑k) t.1 t.2) = update (pr k t) k (pr k t k - 1))
        simp only [T, mem_product, mem_range] at ht ⊢
        --> ht : t.1 < 8 ∧ t.2 < nprobe  ⊢ (t.1 < 8 ∧ above (↑k) t.1 t.2 < norb) ∧ …
        obtain ⟨a, b, c, d, e⟩ := f4 k k.2 _ ht.1 _ ht.2
        --> hc : c✝ < ncases;  a0 : 0 ≤ alpha c✝;  b0 : 0 ≤ beta c✝;  d0 : 0 ≤ delta c✝;  g0 : 0 ≤ coupling c✝
        --> s0 : 0 ≤ spring c✝;  KL : top c✝ ≤ L;  tail : gamma c✝ + delta c✝ ≤ (alpha c✝ + beta c✝) * ↑L
        --> a : above (↑k) t.1 t.2 < norb;  b : below (↑k) t.1 t.2 < norb
        --> c : place (probe (↑k) t.1 t.2 0) (probe (↑k) t.1 t.2 1) (probe (↑k) t.1 t.2 2) = t.2
        --> d : ∀ l < 3, orbital t.1 (above (↑k) t.1 t.2) l = if l = ↑k then probe (↑k) t.1 t.2 ↑k + 1 else probe (↑k) t.1 t.2 l
        --> e : probe (↑k) t.1 t.2 ↑k = 0 ∨ ∀ l < 3, orbital t.1 (below (↑k) t.1 t.2) l = if l = ↑k then probe (↑k) t.1 t.2 ↑k - 1 else probe (↑k) t.1 t.2 l
        exact ⟨⟨ht.1, a⟩, b, c, funext fun l => by simpa [update_apply, Fin.val_inj, ob, pr] using d l l.2,
          e.imp id fun e => funext fun l => by simpa [update_apply, Fin.val_inj, ob, pr] using e l l.2⟩
      refine le_of_eq_of_le (sum_congr rfl fun m _ => ?_) (spring_channels (fun k => (range 8 ×ˢ range nprobe).image (pr k)) i f Ms hM)
      --> m : Occ n;  x✝ : m ∈ Ms
      --> ⊢ (qf hooke fun n_1 => co f (update m i n_1)) = ∑ k, ∑ n_1 ∈ image (pr k) (range 8 ×ˢ range nprobe), xop k (fun n_2 => co f (update m i n_2)) n_1 ^ 2
      generalize (fun n => co f (update m i n)) = x
      --> x : Orb → ℝ  ⊢ qf hooke x = ∑ k, ∑ n ∈ image (pr k) (range 8 ×ˢ range nprobe), xop k x n ^ 2
      trans ∑ k : Fin 3, qf (fun b u v => ∑ w ∈ range nprobe, ladder k b w u * ladder k b w v) x
      --> ⊢ qf hooke x = ∑ k, qf (fun b u v => ∑ w ∈ range nprobe, ladder (↑k) b w u * ladder (↑k) b w v) x
      · simp only [qf, hooke, sum_range (n := 3), Fin.sum_univ_three, mul_add, add_mul, sum_add_distrib]
      --> ⊢ ∑ k, qf (fun b u v => ∑ w ∈ range nprobe, ladder (↑k) b w u * ladder (↑k) b w v) x = …
      refine sum_congr rfl fun k _ => ?_
      --> k : Fin 3;  x✝ : k ∈ univ
      --> ⊢ qf (fun b u v => ∑ w ∈ range nprobe, ladder (↑k) b w u * ladder (↑k) b w v) x = ∑ n ∈ image (pr k) (range 8 ×ˢ range nprobe), xop k x n ^ 2
      rw [sum_image, sum_product]
      --> ⊢ … = ∑ x_1 ∈ range 8, ∑ y ∈ range nprobe, xop k x (pr k (x_1, y)) ^ 2
      · simp only [qf, gram_sum, ← sq]; refine sum_congr rfl fun b hb => sum_congr rfl fun w hw => ?_
        --> b : ℕ;  hb : b ∈ range 8;  w : ℕ;  hw : w ∈ range nprobe
        --> ⊢ (∑ u ∈ range norb, ladder (↑k) b w u * x (ob (b, u))) ^ 2 = xop k x (pr k (b, w)) ^ 2
        obtain ⟨a, b, -, d, e⟩ := H k (b, w) (mem_product.2 ⟨hb, hw⟩)
        --> hb : b✝ ∈ range 8;  a : ((b✝, w).1, above ↑k (b✝, w).1 (b✝, w).2) ∈ T
        --> b : below ↑k (b✝, w).1 (b✝, w).2 < norb
        --> d : ob ((b✝, w).1, above ↑k (b✝, w).1 (b✝, w).2) = update (pr k (b✝, w)) k (pr k (b✝, w) k + 1)
        --> e : pr k (b✝, w) k = 0 ∨ ob ((b✝, w).1, below ↑k (b✝, w).1 (b✝, w).2) = update (pr k (b✝, w)) k (pr k (b✝, w) k - 1)
        --> ⊢ (∑ u ∈ range norb, ladder (↑k) b✝ w u * x (ob (b✝, u))) ^ 2 = xop k x (pr k (b✝, w)) ^ 2
        congr 1
        --> ⊢ ∑ u ∈ range norb, ladder (↑k) b✝ w u * x (ob (b✝, u)) = xop k x (pr k (b✝, w))
        simp only [ladder, Nat.cast_zero, add_mul, ite_mul, zero_mul, sum_add_distrib, sum_ite_eq', (mem_product.1 a).2, mem_range.2 b, if_true, xop]
        --> ⊢ √↑(probe (↑k) b✝ w ↑k + 1) * x (ob (b✝, above (↑k) b✝ w)) + √↑(probe (↑k) b✝ w ↑k) * x (ob (b✝, below (↑k) b✝ w)) = √(↑(pr k (b✝, w) k) + 1) * x (update (pr k (b✝, w)) k (pr k (b✝, w) k + 1)) + √↑(pr k (b✝, w) k) * x (update (pr k (b✝, w)) k (pr k (b✝, w) k - 1))
        congr 1
        --> ⊢ √↑(probe (↑k) b✝ w ↑k + 1) * x (ob (b✝, above (↑k) b✝ w)) = √(↑(pr k (b✝, w) k) + 1) * x (update (pr k (b✝, w)) k (pr k (b✝, w) k + 1))
        · rw [← d]; /-> ⊢ … = √(↑(pr k (b✝, w) k) + 1) * x (ob ((b✝, w).1, above ↑k (b✝, w).1 (b✝, w).2)) -/ simp [pr]
        --> ⊢ √↑(probe (↑k) b✝ w ↑k) * x (ob (b✝, below (↑k) b✝ w)) = √↑(pr k (b✝, w) k) * x (update (pr k (b✝, w)) k (pr k (b✝, w) k - 1))
        · rcases e with e | e
          --> e : pr k (b✝, w) k = 0
          · simp only [pr] at e; /-> e : probe (↑k) b✝ w ↑k = 0 -/ simp [pr, e]
          --> e : ob ((b✝, w).1, below ↑k (b✝, w).1 (b✝, w).2) = update (pr k (b✝, w)) k (pr k (b✝, w) k - 1)
          · rw [← e]
      --> ⊢ Set.InjOn (pr k) ↑(range 8 ×ˢ range nprobe)
      · intro t ht u hu e
        --> t : ℕ × ℕ;  ht : t ∈ ↑(range 8 ×ˢ range nprobe);  u : ℕ × ℕ;  hu : u ∈ ↑(range 8 ×ˢ range nprobe)
        --> e : pr k t = pr k u  ⊢ t = u
        obtain ⟨a, -, c, d, -⟩ := H k t ht
        --> hc : c✝ < ncases;  a0 : 0 ≤ alpha c✝;  b0 : 0 ≤ beta c✝;  d0 : 0 ≤ delta c✝;  g0 : 0 ≤ coupling c✝
        --> s0 : 0 ≤ spring c✝;  KL : top c✝ ≤ L;  tail : gamma c✝ + delta c✝ ≤ (alpha c✝ + beta c✝) * ↑L
        --> a : (t.1, above (↑k) t.1 t.2) ∈ T;  c : place (pr k t 0) (pr k t 1) (pr k t 2) = t.2
        --> d : ob (t.1, above (↑k) t.1 t.2) = update (pr k t) k (pr k t k + 1)
        obtain ⟨a', -, c', d', -⟩ := H k u hu
        --> a' : (u.1, above (↑k) u.1 u.2) ∈ T;  c' : place (pr k u 0) (pr k u 1) (pr k u 2) = u.2
        --> d' : ob (u.1, above (↑k) u.1 u.2) = update (pr k u) k (pr k u k + 1)
        exact Prod.ext (Prod.mk.inj (inj a a' (by rw [d, d', e]))).1 (by rw [← c, e, c'])
  --> j : ℕ;  m : Orb;  hm : m ∉ image ob T  ⊢ 0 ≤ share (alpha c) (beta c) (gamma c) (delta c) j (lev m)
  · have : (L : ℝ) ≤ lev m := by exact_mod_cast not_lt.1 (mt (all m) hm)
    have : (-1 : ℝ) ≤ (-1) ^ lev m := by rcases neg_one_pow_eq_or ℝ (lev m) with h | h <;> simp [h]
    unfold share; push_cast; /-> ⊢ 0 ≤ alpha c * ↑(lev m) + beta c * (↑j + ↑(lev m)) + delta c * (-1) ^ lev m - gamma c -/ nlinarith [j.cast_nonneg (α := ℝ)]
  --> j : ℕ;  x : Orb → ℝ
  --> ⊢ ∑ n ∈ image ob T, ∑ n' ∈ image ob T, (x n * if j + lev n < top c ∧ j + lev n' < top c then Wm c j n n' else 0) * x n' ≤ ∑ n ∈ image ob T, (if j + lev n < top c then 0 else share (alpha c) (beta c) (gamma c) (delta c) j (lev n)) * x n ^ 2 + (fun x => coupling c / √2 * qf coulomb x + 2 * spring c * qf hooke x) x
  have main : ∀ j < top c + 1, ∑ n ∈ T.image ob, ∑ n' ∈ T.image ob, x n * (if j + lev n < top c ∧ j + lev n' < top c then Wm c j n n' else 0) * x n' ≤
      ∑ n ∈ T.image ob, (if j + lev n < top c then 0 else share (alpha c) (beta c) (gamma c) (delta c) j (lev n)) * x n ^ 2 +
        (coupling c / √2 * qf coulomb x + 2 * spring c * qf hooke x) := fun j hj => by
    --> hj : j < top c + 1  ⊢ … ≤ … + (coupling c / √2 * qf coulomb x + 2 * spring c * qf hooke x)
    simp only [sum_image inj]; rw [← sub_nonneg]
    --> ⊢ 0 ≤ ∑ x_1 ∈ T, (if j + lev (ob x_1) < top c then 0 else share (alpha c) (beta c) (gamma c) (delta c) j (lev (ob x_1))) * x (ob x_1) ^ 2 + … - ∑ x_1 ∈ T, ∑ x_2 ∈ T, (x (ob x_1) * if j + lev (ob x_1) < top c ∧ j + lev (ob x_2) < top c then Wm c j (ob x_1) (ob x_2) else 0) * x (ob x_2)
    simp only [T, sum_product, qf, mul_sum (range 8), ← sum_add_distrib, ← sum_sub_distrib]
    refine sum_nonneg fun b hb => (f5 c hc j hj b (mem_range.1 hb) fun u => x (ob (b, u))).trans_eq ?_
    --> b : ℕ;  hb : b ∈ range 8  ⊢ (long)
    simp only [mul_sum, ← sum_add_distrib, ← sum_sub_distrib]; refine sum_congr rfl fun u hu => ?_
    --> u : ℕ;  hu : u ∈ range norb  ⊢ (long)
    have I := fun b hb u hu => (inv (b, u) (mem_product.2 ⟨hb, hu⟩)).2
    --> I : ∀ b ∈ range 8, ∀ (u : ℕ), (b, u).2 ∈ range norb → block (ob (b, u) 0) (ob (b, u) 1) (ob (b, u) 2) = (b, u).1 ∧ place (ob (b, u) 0) (ob (b, u) 1) (ob (b, u) 2) = (b, u).2
    --> ⊢ (long)
    rw [sum_eq_single_of_mem b hb fun b' hb' h => sum_eq_zero fun v hv => by simp [Wm, multiplier, I b hb u hu, I b' hb' v hv, h.symm]]
    have e : ∀ y : ℝ, y * x (ob (b, u)) ^ 2 = ∑ v ∈ range norb, x (ob (b, u)) * (if u = v then y else 0) * x (ob (b, v)) := fun y => by
      --> y : ℝ
      --> ⊢ y * x (ob (b, u)) ^ 2 = ∑ v ∈ range norb, (x (ob (b, u)) * if u = v then y else 0) * x (ob (b, v))
      simp [mem_range.1 hu]; /-> ⊢ y * x (ob (b, u)) ^ 2 = x (ob (b, u)) * y * x (ob (b, u)) -/ ring
    rw [e, ← sum_add_distrib, ← sum_sub_distrib]; refine sum_congr rfl fun v hv => ?_
    --> v : ℕ;  hv : v ∈ range norb  ⊢ (long)
    have l : ∀ u, level b u = lev (ob (b, u)) := fun _ => rfl
    simp only [Wm, multiplier, I b hb u hu, I b hb v hv, if_true, l, Nat.cast_zero, Nat.cast_one, Nat.cast_ofNat, root2, portion, share]; ring
  by_cases hj : j < top c + 1
  --> hj : j < top c + 1
  · exact main j hj
  --> hj : ¬j < top c + 1
  have := main (top c) (by omega)
  --> this : ∑ n ∈ image ob T, ∑ n' ∈ image ob T, (x n * if top c + lev n < top c ∧ top c + lev n' < top c then Wm c (top c) n n' else 0) * x n' ≤ ∑ n ∈ image ob T, (if top c + lev n < top c then 0 else share (alpha c) (beta c) (gamma c) (delta c) (top c) (lev n)) * x n ^ 2 + (coupling c / √2 * qf coulomb x + 2 * spring c * qf hooke x)
  have no : ∀ m, ¬ j + m < top c := by omega
  simp only [add_lt_iff_neg_left, not_lt_zero, no, and_self, if_false] at this ⊢
  --> this : ∑ x_1 ∈ image ob T, ∑ x_2 ∈ image ob T, x x_1 * 0 * x x_2 ≤ ∑ x_1 ∈ image ob T, share (alpha c) (beta c) (gamma c) (delta c) (top c) (lev x_1) * x x_1 ^ 2 + …
  --> ⊢ ∑ x_1 ∈ image ob T, ∑ x_2 ∈ image ob T, x x_1 * 0 * x x_2 ≤ ∑ x_1 ∈ image ob T, share (alpha c) (beta c) (gamma c) (delta c) j (lev x_1) * x x_1 ^ 2 + (coupling c / √2 * qf coulomb x + 2 * spring c * qf hooke x)
  refine this.trans ?_
  --> ⊢ ∑ x_1 ∈ image ob T, share (alpha c) (beta c) (gamma c) (delta c) (top c) (lev x_1) * x x_1 ^ 2 + … ≤ ∑ x_1 ∈ image ob T, share (alpha c) (beta c) (gamma c) (delta c) j (lev x_1) * x x_1 ^ 2 + (coupling c / √2 * qf coulomb x + 2 * spring c * qf hooke x)
  unfold share; gcongr; omega

def row (n p : ℕ) : Occ n := fun i k => occ p i k

lemma deg_row (p : ℕ) : deg (row N p) = degree p := by rw [degree, sum_range]; /-> ⊢ deg (row N p) = ∑ i, (occ p (↑i) 0 + occ p (↑i) 1 + occ p (↑i) 2) -/ rfl

lemma row_inj (facts : Facts) {c : ℕ} (hc : c < ncases) : Set.InjOn (row N) (range (nrows c)) := fun p hp q hq e => by
  --> ⊢ p = q
  obtain ⟨-, -, -, -, -, f, -⟩ := facts
  --> f : ∀ c < ncases, (top c = 0 ∨ 0 < nrows c ∧ degree 0 = 0) ∧ ∀ p < nrows c, degree p < top c ∧ number p (3 * N) = p ∧ (top c ≤ degree p + 1 ∨ ∀ i < N, ∀ k < 3, number p (3 * i + k) < nrows c ∧ ∀ j < N, ∀ l < 3, occ (number p (3 * i + k)) j l = occ p j l + if j = i ∧ l = k then 1 else 0)
  rw [← ((f c hc).2 p (mem_range.1 hp)).2.1, ← ((f c hc).2 q (mem_range.1 hq)).2.1]
  --> ⊢ number p (3 * N) = number q (3 * N)
  refine sum_congr rfl fun t ht => ?_
  --> t : ℕ;  ht : t ∈ range (3 * N)
  --> ⊢ binom (∑ u ∈ range (t + 1), occ p (u / 3) (u % 3) + if 3 * N ≤ t then t + 1 else t) (t + 1) = binom (∑ u ∈ range (t + 1), occ q (u / 3) (u % 3) + if 3 * N ≤ t then t + 1 else t) (t + 1)
  congr 2; refine sum_congr rfl fun u hu => ?_
  --> u : ℕ;  hu : u ∈ range (t + 1)  ⊢ occ p (u / 3) (u % 3) = occ q (u / 3) (u % 3)
  rw [mem_range] at ht hu
  --> ht : t < 3 * N;  hu : u < t + 1
  exact congrFun₂ e ⟨u / 3, by omega⟩ ⟨u % 3, by omega⟩

lemma row_all (facts : Facts) {c : ℕ} (hc : c < ncases) (α : Occ N) : α ∈ (range (nrows c)).image (row N) ↔ deg α < top c := by
  obtain ⟨-, -, -, -, -, f, -⟩ := facts
  --> f : ∀ c < ncases, (top c = 0 ∨ 0 < nrows c ∧ degree 0 = 0) ∧ ∀ p < nrows c, degree p < top c ∧ number p (3 * N) = p ∧ (top c ≤ degree p + 1 ∨ ∀ i < N, ∀ k < 3, number p (3 * i + k) < nrows c ∧ ∀ j < N, ∀ l < 3, occ (number p (3 * i + k)) j l = occ p j l + if j = i ∧ l = k then 1 else 0)
  obtain ⟨f0, f⟩ := f c hc
  --> f0 : top c = 0 ∨ 0 < nrows c ∧ degree 0 = 0
  --> f : ∀ p < nrows c, degree p < top c ∧ number p (3 * N) = p ∧ (top c ≤ degree p + 1 ∨ ∀ i < N, ∀ k < 3, number p (3 * i + k) < nrows c ∧ ∀ j < N, ∀ l < 3, occ (number p (3 * i + k)) j l = occ p j l + if j = i ∧ l = k then 1 else 0)
  simp only [mem_image, mem_range]
  --> ⊢ (∃ a < nrows c, row N a = α) ↔ deg α < top c
  refine ⟨by rintro ⟨p, hp, rfl⟩; rw [deg_row]; exact (f p hp).1, fun h => ?_⟩
  --> h : deg α < top c  ⊢ ∃ a < nrows c, row N a = α
  have z : ∀ α : Occ N, deg α = 0 ↔ ∀ i k, α i k = 0 := fun α => by simp [deg, lev, Fin.forall_fin_succ, and_assoc]
  induction e : deg α generalizing α with
  | zero =>
    --> e : deg α = 0
    have := f0.resolve_left (by omega)
    --> this : 0 < nrows c ∧ degree 0 = 0
    exact ⟨0, this.1, by ext i k; /-> i : Fin N;  k : Fin 3  ⊢ row N 0 i k = α i k -/ rw [(z α).1 e, (z _).1 ((deg_row 0).trans this.2)]⟩
  | succ d ih =>
    --> d : ℕ;  ih : ∀ (α : Occ N), deg α < top c → deg α = d → ∃ a < nrows c, row N a = α;  e : deg α = d + 1
    obtain ⟨i, k, hik⟩ : ∃ i k, α i k ≠ 0 := by by_contra! H; have := (z α).2 H; /-> H : ∀ (i : Fin N) (k : Fin 3), α i k = 0;  this : deg α = 0  ⊢ False -/ omega
    obtain ⟨β, hβ⟩ : ∃ β : Occ N, ∀ j l, α j l = β j l + if j = i ∧ l = k then 1 else 0 :=
      ⟨fun j l => α j l - if j = i ∧ l = k then 1 else 0, fun j l => by grind⟩
    have hd : deg α = deg β + 1 := by
      simp only [deg, lev, hβ, sum_add_distrib, ite_and]; /-> ⊢ (∑ x, β x 0 + ∑ x, if x = i then if 0 = k then 1 else 0 else 0) + (∑ x, β x 1 + ∑ x, if x = i then if 1 = k then 1 else 0 else 0) + (∑ x, β x 2 + ∑ x, if x = i then if 2 = k then 1 else 0 else 0) = ∑ x, β x 0 + ∑ x, β x 1 + ∑ x, β x 2 + 1 -/ fin_cases k <;> simp <;> omega
    obtain ⟨p, hp, rfl⟩ := ih β (by omega) (by omega)
    --> p : ℕ;  hp : p < nrows c
    --> hβ : ∀ (j : Fin N) (l : Fin 3), α j l = row N p j l + if j = i ∧ l = k then 1 else 0
    --> hd : deg α = deg (row N p) + 1
    rw [deg_row] at hd
    --> hd : deg α = degree p + 1
    obtain ⟨a, b⟩ := (f p hp).2.2.resolve_left (by omega) i i.2 k k.2
    --> a : number p (3 * ↑i + ↑k) < nrows c
    --> b : ∀ j < N, ∀ l < 3, occ (number p (3 * ↑i + ↑k)) j l = occ p j l + if j = ↑i ∧ l = ↑k then 1 else 0
    exact ⟨_, a, by ext j l; rw [hβ]; /-> j : Fin N;  l : Fin 3  ⊢ row N (number p (3 * ↑i + ↑k)) j l = row N p j l + if j = i ∧ l = k then 1 else 0 -/ simpa only [Fin.val_inj, row] using b j j.2 l l.2⟩

lemma sum_box (n : Orb) (F : Orb → ℝ) :
    ∑ M ∈ box n, F M = ∑ x ∈ range (n 0 + 1), ∑ y ∈ range (n 1 + 1), ∑ z ∈ range (n 2 + 1), F ![x, y, z] := by
  simp only [← sum_product']
  --> ⊢ ∑ M ∈ box n, F M = ∑ x ∈ range (n 0 + 1) ×ˢ range (n 1 + 1) ×ˢ range (n 2 + 1), F ![x.1, x.2.1, x.2.2]
  have e : ∀ M : Orb, ![M 0, M 1, M 2] = M := fun M => by ext k; /-> M : Orb;  k : Fin (Nat.succ 0).succ.succ  ⊢ ![M 0, M 1, M 2] k = M k -/ fin_cases k <;> rfl
  refine sum_nbij' (fun M => (M 0, M 1, M 2)) (fun t => ![t.1, t.2.1, t.2.2]) ?_ ?_ ?_ ?_ ?_ <;> simp [box, Fin.forall_fin_succ, e]

lemma element_eq (s p q : ℕ) (h : row N p = row N q ↔ p = q) :
    element s p q = phase s p * phase s q * (ker (target (caseof s)) (Wm (caseof s)) (row N p) (row N q) +
      if row N p = row N q ∧ deg (row N p) < 5 then bonus s else 0) := by
  have un : ∀ l : Fin N, unlike p q l = if row N p l = row N q l then 0 else 1 := fun l => by
    --> l : Fin N  ⊢ unlike p q ↑l = if row N p l = row N q l then 0 else 1
    simp [unlike, row, funext_iff, Fin.forall_fin_succ]
  rw [element, sum_range]; simp only [un, Nat.cast_zero]
  --> ⊢ (if 2 < ∑ x, if row N p x = row N q x then 0 else 1 then 0 else phase s p * phase s q * ((if p = q then ↑(degree p) - target (caseof s) else 0) + ∑ i ∈ range N, ∑ j ∈ range i, pairterm (caseof s) p q i j + if p = q ∧ degree p < 5 then bonus s else 0)) = …
  by_cases H : 2 < ∑ l, if row N p l = row N q l then 0 else 1
  --> H : 2 < ∑ l, if row N p l = row N q l then 0 else 1
  · rw [if_pos H, ker, if_neg (fun e => by simp [e] at H), if_neg (fun e => by simp [e.1] at H), sum_eq_zero fun i _ => sum_eq_zero fun j hj => ?_]
    --> ⊢ 0 = phase s p * phase s q * (0 + 0 + 0)
    · simp
    --> i : Fin N;  x✝ : i ∈ univ;  j : Fin N;  hj : j ∈ Iio i
    --> ⊢ pairKer (Wm (caseof s)) i j (row N p) (row N q) = 0
    refine if_neg fun e => ?_
    --> e : ∀ (l : Fin N), l = i ∨ l = j ∨ row N p l = row N q l  ⊢ False
    rw [Fintype.sum_eq_add i j (mem_Iio.1 hj).ne' fun l hl => if_pos (by have := e l; tauto)] at H
    --> H : 2 < (if row N p i = row N q i then 0 else 1) + if row N p j = row N q j then 0 else 1
    split_ifs at H <;> omega
  --> H : ¬2 < ∑ l, if row N p l = row N q l then 0 else 1
  rw [if_neg H, ker, sum_range]; simp only [h, deg_row]; congr 3; refine sum_congr rfl fun i _ => ?_
  --> i : Fin N;  x✝ : i ∈ univ
  --> ⊢ ∑ j ∈ range ↑i, pairterm (caseof s) p q (↑i) j = ∑ j < i, pairKer (Wm (caseof s)) i j (row N p) (row N q)
  rw [← Nat.Iio_eq_range, ← Fin.map_valEmbedding_Iio, sum_map]; refine sum_congr rfl fun j _ => ?_
  --> j : Fin N;  x✝ : j ∈ Iio i
  --> ⊢ pairterm (caseof s) p q (↑i) (Fin.valEmbedding j) = pairKer (Wm (caseof s)) i j (row N p) (row N q)
  refine if_congr ?_ ?_ rfl
  --> ⊢ (∑ l ∈ range N, if l = ↑i ∨ l = Fin.valEmbedding j then 0 else unlike p q l) = 0 ↔ ∀ (l : Fin N), l = i ∨ l = j ∨ row N p l = row N q l
  · rw [sum_range]; /-> ⊢ (∑ i_1, if ↑i_1 = ↑i ∨ ↑i_1 = Fin.valEmbedding j then 0 else unlike p q ↑i_1) = 0 ↔ … -/ simp [un, Fin.val_inj, or_iff_not_imp_left]
  · have b : bracket = brk := by ext a b m; /-> a b m : ℕ  ⊢ bracket a b m = brk a b m -/ simp only [bracket, brk, Nat.cast_zero, Nat.cast_one, Nat.cast_ofNat]
    simp only [sum_box, brk3, Fin.prod_univ_three, bracket3, b, deg_row]; rfl

def axis (n : ℕ) (k : Fin 3) : Rot (Ix n) := flp (univ ×ˢ {k})
def Par {n : ℕ} (f : State n) (p : Fin 3 → ℕ) : Prop := ∀ k, (axis n k).c f = (-1 : ℝ) ^ p k • f

/-- The Hamiltonian, less `e`. -/
def Ham {n : ℕ} (e lam ν : ℝ) : State n →ₗ[ℝ] State n →ₗ[ℝ] ℝ := num + (-e) • ip + lam • Vt + ν • Rt

lemma Ham_apply {n : ℕ} (e lam ν : ℝ) (f g : State n) : Ham e lam ν f g = num f g - e * ip f g + lam * Vt f g + ν * Rt f g := by
  simp only [Ham, LinearMap.add_apply, LinearMap.smul_apply, smul_eq_mul]; /-> ⊢ (num f) g + -e * (ip f) g + lam * (Vt f) g + ν * (Rt f) g = … -/ ring

theorem sector' (facts : Facts) {n : ℕ} (hn : N = n) {s : ℕ} (hs : s < nsectors) (f : State n) (ha : Anti f)
    (hp : Par f fun k => parity s k) (ht : tau s ≠ 0 → prm Fin.revPerm f = tau s • f)
    (hd : dropped s < nrows (caseof s) → co f (row n (dropped s)) = 0) :
    0 ≤ Ham (target (caseof s)) (coupling (caseof s)) (spring (caseof s)) f f +
      bonus s * ∑ α ∈ (range (nrows (caseof s))).image (row n) with deg α < 5, co f α ^ 2 := by
  subst hn
  --> f : State N;  hd : dropped s < nrows (caseof s) → co f (row N (dropped s)) = 0
  --> ⊢ 0 ≤ … + bonus s * ∑ α ∈ image (row N) (range (nrows (caseof s))) with deg α < 5, co f α ^ 2
  obtain ⟨f1, -, -, -, -, -, f7, f8, -⟩ := id facts
  --> f1 : ∀ c < ncases, 0 ≤ alpha c ∧ 0 ≤ beta c ∧ 0 ≤ delta c ∧ 0 ≤ kappa c ∧ 0 ≤ coupling c ∧ 0 ≤ spring c ∧ top c ≤ L ∧ alpha c * ↑N / 2 + beta c * npairs + kappa c ≤ 1 ∧ target c ≤ gamma c * npairs + kappa c * filling - delta c * exchange ∧ gamma c + delta c ≤ (alpha c + beta c) * ↑L
  --> f8 : ∀ s < nsectors / 4 + 1, ∀ t < 4, nsectors ≤ 4 * s + t ∨ psd (norbits (4 * s + t)) fun a b => ∑ g ∈ range (members (4 * s + t) a), ∑ h ∈ range (members (4 * s + t) b), element (4 * s + t) (member (4 * s + t) a g) (member (4 * s + t) b h)
  obtain ⟨hc, mv, m1, m2⟩ := f7 s hs
  --> hc : caseof s < ncases
  --> m1 : ∀ p < nrows (caseof s), phase s p = 0 ∨ orbit s p < norbits s ∧ seat s p < members s (orbit s p) ∧ member s (orbit s p) (seat s p) = p
  --> m2 : ∀ a < norbits s, ∀ g < members s a, member s a g < nrows (caseof s) ∧ orbit s (member s a g) = a ∧ seat s (member s a g) = g
  obtain ⟨a0, -, d0, k0, -, -, -, h1, h2, -⟩ := f1 _ hc
  --> a0 : 0 ≤ alpha (caseof s);  d0 : 0 ≤ delta (caseof s);  k0 : 0 ≤ kappa (caseof s)
  --> h1 : alpha (caseof s) * ↑N / 2 + beta (caseof s) * npairs + kappa (caseof s) ≤ 1
  --> h2 : target (caseof s) ≤ gamma (caseof s) * npairs + kappa (caseof s) * filling - delta (caseof s) * exchange
  simp only [Nat.cast_zero, Nat.cast_one, Nat.cast_ofNat, npairs, filling, exchange] at a0 d0 k0 h1 h2 mv m1
  --> h1 : alpha (caseof s) * ↑N / 2 + beta (caseof s) * (↑N * (↑N - 1) / 2) + kappa (caseof s) ≤ 1
  --> h2 : target (caseof s) ≤ gamma (caseof s) * (↑N * (↑N - 1) / 2) + kappa (caseof s) * (↑N * ↑fermi - 2 * ∑ x ∈ range fermi, ∑ y ∈ range fermi, ∑ z ∈ range fermi, ↑(fermi - (x + y + z))) - delta (caseof s) * (↑(N / 2) + (↑N - ↑(N / 2) ^ 2 - (↑N - ↑(N / 2)) ^ 2) / 2)
  have psd := f8 (s / 4) (by omega) (s % 4) (by omega)
  --> psd : nsectors ≤ 4 * (s / 4) + s % 4 ∨ Numerics.psd (norbits (4 * (s / 4) + s % 4)) fun a b => ∑ g ∈ range (members (4 * (s / 4) + s % 4) a), ∑ h ∈ range (members (4 * (s / 4) + s % 4) b), element (4 * (s / 4) + s % 4) (member (4 * (s / 4) + s % 4) a g) (member (4 * (s / 4) + s % 4) b h)
  rw [Nat.div_add_mod] at psd
  --> psd : nsectors ≤ s ∨ Numerics.psd (norbits s) fun a b => ∑ g ∈ range (members s a), ∑ h ∈ range (members s b), element s (member s a g) (member s b h)
  obtain ⟨x, hx⟩ : ∃ x : ℕ → ℝ, ∀ a, x a = co f (row N (member s a 0)) := ⟨_, fun _ => rfl⟩
  have cf : ∀ p < nrows (caseof s), co f (row N p) = phase s p * x (orbit s p) := fun p => by
    --> p : ℕ  ⊢ p < nrows (caseof s) → co f (row N p) = phase s p * x (orbit s p)
    induction st : steps s p using Nat.strong_induction_on generalizing p with | _ d ih => ?_
    --> d : ℕ
    --> ih : ∀ m < d, ∀ (p : ℕ), steps s p = m → p < nrows (caseof s) → co f (row N p) = phase s p * x (orbit s p)
    --> st : steps s p = d
    intro h; have := mv p h
    --> h : p < nrows (caseof s)
    by_cases e0 : move s p = 0
    --> e0 : move s p = 0
    · rw [if_pos e0] at this; /-> this : phase s p = 1 ∧ member s (orbit s p) 0 = p -/ rw [hx, this.1, this.2, one_mul]
    --> e0 : ¬move s p = 0
    rw [if_neg e0] at this
    by_cases e1 : move s p = 1
    --> e1 : move s p = 1
    · rw [if_pos e1] at this; rw [this.1, zero_mul]
      --> this : phase s p = 0 ∧ (p = dropped s ∨ ∑ k ∈ range 3, (∑ i ∈ range N, occ p i k + parity s k) % 2 ≠ 0)
      --> ⊢ co f (row N p) = 0
      rcases this.2 with e | e
      --> e : p = dropped s
      · rw [e]; /-> ⊢ co f (row N (dropped s)) = 0 -/ exact hd (e ▸ h)
      --> e : ∑ k ∈ range 3, (∑ i ∈ range N, occ p i k + parity s k) % 2 ≠ 0
      rw [sum_range] at e
      --> e : ∑ i, (∑ i_1 ∈ range N, occ p i_1 ↑i + parity s ↑i) % 2 ≠ 0
      obtain ⟨k, -, hk⟩ := exists_ne_zero_of_sum_ne_zero e
      --> k : Fin 3;  hk : (∑ i ∈ range N, occ p i ↑k + parity s ↑k) % 2 ≠ 0
      have c := congrArg (co · (row N p)) (hp k)
      --> c : co ((axis N k).c f) (row N p) = co ((-1) ^ (fun k => parity s ↑k) k • f) (row N p)
      simp only [axis, co_flp, sum_product, sum_singleton] at c
      --> c : ((-1) ^ ∑ x, row N p x k) * co f (row N p) = co ((-1) ^ parity s ↑k • f) (row N p)
      rw [sum_range] at hk
      --> hk : (∑ i, occ p ↑i ↑k + parity s ↑k) % 2 ≠ 0
      have o := (Nat.odd_iff.2 (Nat.mod_two_ne_zero.1 hk)).neg_one_pow (α := ℝ)
      --> o : (-1) ^ (∑ i, occ p ↑i ↑k + parity s ↑k) = -1
      simp only [co, map_smul, smul_eq_mul, row, pow_add] at c o ⊢
      --> c : ((-1) ^ ∑ x, occ p ↑x ↑k) * (ip (Hm (row N p))) f = (-1) ^ parity s ↑k * (ip (Hm (row N p))) f
      --> o : ((-1) ^ ∑ i, occ p ↑i ↑k) * (-1) ^ parity s ↑k = -1  ⊢ (ip (Hm (row N p))) f = 0
      rcases neg_one_pow_eq_or ℝ (parity s k) with z | z <;> rw [z] at c o <;> grind
    --> e1 : ¬move s p = 1
    rw [if_neg e1] at this
    obtain ⟨u, v⟩ := this
    --> u : if move s p = 2 then tau s ≠ 0 ∧ ∀ i < N, ∀ k < 3, occ (partner s p) i k = occ p (N - (i + 1)) k else swap1 s p < N ∧ swap2 s p < swap1 s p ∧ (swap1 s p < N / 2 ∨ N / 2 ≤ swap2 s p) ∧ ∀ i < N, ∀ k < 3, occ (partner s p) i k = occ p (if i = swap1 s p then swap2 s p else if i = swap2 s p then swap1 s p else i) k
    --> v : (partner s p < nrows (caseof s) ∧ steps s (partner s p) < steps s p) ∧ orbit s (partner s p) = orbit s p ∧ phase s (partner s p) = character s p * phase s p ∨ partner s p = p ∧ character s p ≠ 1 ∧ phase s p = 0
    have : character s p ≠ 0 ∧ co f (row N (partner s p)) = character s p * co f (row N p) := by
      unfold character
      --> ⊢ (if move s p = 2 then tau s else -1) ≠ 0 ∧ co f (row N (partner s p)) = (if move s p = 2 then tau s else -1) * co f (row N p)
      by_cases e2 : move s p = 2
      --> e2 : move s p = 2
      · rw [if_pos e2] at u ⊢
        --> u : tau s ≠ 0 ∧ ∀ i < N, ∀ k < 3, occ (partner s p) i k = occ p (N - (i + 1)) k
        --> ⊢ tau s ≠ 0 ∧ co f (row N (partner s p)) = tau s * co f (row N p)
        rw [show row N (partner s p) = row N p ∘ Fin.revPerm from funext₂ fun i k => u.2 i i.2 k k.2, ← co_prm, ht u.1]
        --> ⊢ tau s ≠ 0 ∧ co (tau s • f) (row N p) = tau s * co f (row N p)
        exact ⟨u.1, by simp [co]⟩
      --> e2 : ¬move s p = 2
      · rw [if_neg e2] at u ⊢
        --> u : swap1 s p < N ∧ swap2 s p < swap1 s p ∧ (swap1 s p < N / 2 ∨ N / 2 ≤ swap2 s p) ∧ ∀ i < N, ∀ k < 3, occ (partner s p) i k = occ p (if i = swap1 s p then swap2 s p else if i = swap2 s p then swap1 s p else i) k
        --> ⊢ -1 ≠ 0 ∧ co f (row N (partner s p)) = -1 * co f (row N p)
        obtain ⟨u1, u2, u3, u4⟩ := u
        --> u1 : swap1 s p < N;  u2 : swap2 s p < swap1 s p;  u3 : swap1 s p < N / 2 ∨ N / 2 ≤ swap2 s p
        --> u4 : ∀ i < N, ∀ k < 3, occ (partner s p) i k = occ p (if i = swap1 s p then swap2 s p else if i = swap2 s p then swap1 s p else i) k
        rw [show row N (partner s p) = row N p ∘ Equiv.swap ⟨_, u1⟩ ⟨_, u2.trans u1⟩ from funext₂ fun i k => by
          --> i : Fin N;  k : Fin 3
          --> ⊢ row N (partner s p) i k = (row N p ∘ ⇑(Equiv.swap ⟨swap1 s p, u1⟩ ⟨swap2 s p, ⋯⟩)) i k
          simpa only [row, comp_apply, Equiv.swap_apply_def, Fin.ext_iff, apply_ite Fin.val] using u4 i i.2 k k.2,
          ha.co (by simp; omega) (by simp only; /-> ⊢ swap1 s p < N / 2 ↔ swap2 s p < N / 2 -/ omega)]
        --> ⊢ -1 ≠ 0 ∧ -co f (row N p) = -1 * co f (row N p)
        simp
    rcases v with ⟨v1, v2, v3⟩ | ⟨v1, v2, v3⟩
    --> v1 : partner s p < nrows (caseof s) ∧ steps s (partner s p) < steps s p
    --> v2 : orbit s (partner s p) = orbit s p;  v3 : phase s (partner s p) = character s p * phase s p
    · refine mul_left_cancel₀ this.1 ?_
      --> ⊢ character s p * co f (row N p) = character s p * (phase s p * x (orbit s p))
      rw [← this.2, ih _ (st ▸ v1.2) _ rfl v1.1, v2, v3, mul_assoc]
    --> v1 : partner s p = p;  v2 : character s p ≠ 1;  v3 : phase s p = 0
    · rw [v1] at this; rw [v3, zero_mul]; /-> this : character s p ≠ 0 ∧ co f (row N p) = character s p * co f (row N p)  ⊢ co f (row N p) = 0 -/ exact eq_zero_of_mul_eq_self_left v2 this.2.symm
  have re : ∀ F : ℕ → ℝ, ∑ p ∈ range (nrows (caseof s)), co f (row N p) * F p =
      ∑ a ∈ range (norbits s), ∑ g ∈ range (members s a), phase s (member s a g) * x a * F (member s a g) := fun F => by
    --> F : ℕ → ℝ
    --> ⊢ ∑ p ∈ range (nrows (caseof s)), co f (row N p) * F p = ∑ a ∈ range (norbits s), ∑ g ∈ range (members s a), phase s (member s a g) * x a * F (member s a g)
    rw [sum_sigma']; symm
    --> ⊢ ∑ x_1 ∈ (range (norbits s)).sigma fun a => range (members s a), phase s (member s x_1.fst x_1.snd) * x x_1.fst * F (member s x_1.fst x_1.snd) = …
    refine sum_of_injOn (fun z => member s z.1 z.2) ?_ ?_ ?_ ?_
    --> ⊢ Set.InjOn (fun z => member s z.fst z.snd) ↑((range (norbits s)).sigma fun a => range (members s a))
    · rintro ⟨a, g⟩ h ⟨b, k⟩ h' e
      --> a g : ℕ;  h : ⟨a, g⟩ ∈ ↑((range (norbits s)).sigma fun a => range (members s a));  b k : ℕ
      --> h' : ⟨b, k⟩ ∈ ↑((range (norbits s)).sigma fun a => range (members s a))
      --> e : (fun z => member s z.fst z.snd) ⟨a, g⟩ = (fun z => member s z.fst z.snd) ⟨b, k⟩
      --> ⊢ ⟨a, g⟩ = ⟨b, k⟩
      simp only [mem_coe, mem_sigma, mem_range] at h h' e
      --> e : member s a g = member s b k;  h : a < norbits s ∧ g < members s a
      --> h' : b < norbits s ∧ k < members s b
      have u := (m2 a h.1 g h.2).2; have v := (m2 b h'.1 k h'.2).2
      --> u : orbit s (member s a g) = a ∧ seat s (member s a g) = g
      --> v : orbit s (member s b k) = b ∧ seat s (member s b k) = k
      rw [e, v.1, v.2] at u; /-> u : b = a ∧ k = g -/ rw [u.1, u.2]
    --> ⊢ Set.MapsTo (fun z => member s z.fst z.snd) ↑((range (norbits s)).sigma fun a => range (members s a)) ↑(range (nrows (caseof s)))
    · intro z h; simp only [mem_coe, mem_sigma, mem_range] at h ⊢; /-> z : (_ : ℕ) × ℕ;  h : z.fst < norbits s ∧ z.snd < members s z.fst  ⊢ member s z.fst z.snd < nrows (caseof s) -/ exact (m2 _ h.1 _ h.2).1
    --> ⊢ ∀ i ∈ range (nrows (caseof s)), i ∉ (fun z => member s z.fst z.snd) '' ↑((range (norbits s)).sigma fun a => range (members s a)) → co f (row N i) * F i = 0
    · intro p h h'
      --> p : ℕ;  h : p ∈ range (nrows (caseof s))
      --> h' : p ∉ (fun z => member s z.fst z.snd) '' ↑((range (norbits s)).sigma fun a => range (members s a))
      --> ⊢ co f (row N p) * F p = 0
      rcases m1 p (mem_range.1 h) with e | e
      --> e : phase s p = 0
      · simp [cf p (mem_range.1 h), e]
      --> e : orbit s p < norbits s ∧ seat s p < members s (orbit s p) ∧ member s (orbit s p) (seat s p) = p
      · exact (h' ⟨⟨orbit s p, seat s p⟩, by simp [e], e.2.2⟩).elim
    --> ⊢ ∀ i ∈ …, phase s (member s i.fst i.snd) * x i.fst * F (member s i.fst i.snd) = co f (row N (member s i.fst i.snd)) * F (member s i.fst i.snd)
    · intro z h; simp only [mem_sigma, mem_range] at h
      --> z : (_ : ℕ) × ℕ;  h : z.fst < norbits s ∧ z.snd < members s z.fst
      --> ⊢ phase s (member s z.fst z.snd) * x z.fst * F (member s z.fst z.snd) = co f (row N (member s z.fst z.snd)) * F (member s z.fst z.snd)
      have u := m2 _ h.1 _ h.2; /-> u : member s z.fst z.snd < nrows (caseof s) ∧ orbit s (member s z.fst z.snd) = z.fst ∧ seat s (member s z.fst z.snd) = z.snd -/ rw [cf _ u.1, u.2.1]
  rw [Ham_apply]
  --> ⊢ 0 ≤ (num f) f - target (caseof s) * (ip f) f + coupling (caseof s) * (Vt f) f + spring (caseof s) * (Rt f) f + …
  have bo : ∀ S : Finset (Occ N), bonus s * ∑ α ∈ S with deg α < 5, co f α ^ 2 =
      ∑ α ∈ S, ∑ β ∈ S, co f α * co f β * if α = β ∧ deg α < 5 then bonus s else 0 := fun S => by
    --> S : Finset (Occ N)
    --> ⊢ bonus s * ∑ α ∈ S with deg α < 5, co f α ^ 2 = ∑ α ∈ S, ∑ β ∈ S, co f α * co f β * if α = β ∧ deg α < 5 then bonus s else 0
    rw [sum_filter, mul_sum]; /-> ⊢ (∑ i ∈ S, bonus s * if deg i < 5 then co f i ^ 2 else 0) = … -/ exact sum_congr rfl fun α h => by simp [ite_and, h, sq, mul_comm]
  refine le_trans ?_ (add_le_add (all_pairs (μ := fermi) (pair_ok facts N hc) a0 d0 k0 h1 h2 _ (row_all facts hc) ha) (bo _).ge)
  --> ⊢ 0 ≤ ∑ α ∈ …, ∑ β ∈ image (row N) (range (nrows (caseof s))), co f α * co f β * ker (target (caseof s)) (Wm (caseof s)) α β + ∑ α ∈ image (row N) (range (nrows (caseof s))), ∑ β ∈ image (row N) (range (nrows (caseof s))), co f α * co f β * if α = β ∧ deg α < 5 then bonus s else 0
  simp only [← sum_add_distrib, ← mul_add]
  --> ⊢ 0 ≤ ∑ x ∈ …, ∑ x_1 ∈ …, co f x * co f x_1 * (ker (target (caseof s)) (Wm (caseof s)) x x_1 + if x = x_1 ∧ deg x < 5 then bonus s else 0)
  refine (psd.resolve_left (by omega) x).trans_eq ?_
  --> ⊢ ∑ i ∈ range (norbits s), ∑ j ∈ range (norbits s), x i * (fun a b => ∑ g ∈ range (members s a), ∑ h ∈ range (members s b), element s (member s a g) (member s b h)) i j * x j = …
  simp only [sum_image (row_inj facts hc), mul_assoc (co f _), ← mul_sum, re]
  simp only [mul_sum, sum_mul]; refine sum_congr rfl fun a ha => ?_
  --> a : ℕ;  ha : a ∈ range (norbits s)  ⊢ (long)
  rw [sum_comm]; refine sum_congr rfl fun g hg => sum_congr rfl fun b hb => sum_congr rfl fun h hh => ?_
  --> g : ℕ;  hg : g ∈ range (members s a);  b : ℕ;  hb : b ∈ range (norbits s);  h : ℕ
  --> hh : h ∈ range (members s b)
  --> ⊢ x a * … * x b = phase s (member s a g) * x a * (phase s (member s b h) * x b * (ker (target (caseof s)) (Wm (caseof s)) (row N (member s a g)) (row N (member s b h)) + if row N (member s a g) = row N (member s b h) ∧ deg (row N (member s a g)) < 5 then bonus s else 0))
  rw [mem_range] at ha hg hb hh
  --> ha : a < norbits s;  hg : g < members s a;  hb : b < norbits s;  hh : h < members s b
  rw [element_eq _ _ _ ((row_inj facts hc).eq_iff (mem_range.2 (m2 a ha g hg).1) (mem_range.2 (m2 b hb h hh).1))]; /-> ⊢ x a * (phase s (member s a g) * phase s (member s b h) * …) * x b = phase s (member s a g) * x a * (phase s (member s b h) * x b * (ker (target (caseof s)) (Wm (caseof s)) (row N (member s a g)) (row N (member s b h)) + if row N (member s a g) = row N (member s b h) ∧ deg (row N (member s a g)) < 5 then bonus s else 0)) -/ ring

theorem sector (facts : Facts) {n : ℕ} (hn : N = n) {s : ℕ} (hs : s < nsectors) (hb : bonus s = 0) (f : State n) (ha : Anti f)
    (hp : Par f fun k => parity s k) (ht : tau s ≠ 0 → prm Fin.revPerm f = tau s • f) (hd : nrows (caseof s) ≤ dropped s) :
    0 ≤ Ham (target (caseof s)) (coupling (caseof s)) (spring (caseof s)) f f := by
  simpa only [hb, zero_mul, add_zero] using sector' facts hn hs f ha hp ht (by omega)

end HP
end

/-! # Sectors, and the change of units -/
noncomputable section
namespace HP
open MeasureTheory SchwartzMap Finset Function Real Filter Topology
variable {N : ℕ}

lemma pairs_invariant (w : ℝ → ℝ) (hw : ∀ i j : Fin N, i ≠ j → Wt fun x => w (dst i j x)) (s : Rot (Ix N)) (σ : Equiv.Perm (Fin N))
    (h : ∀ i j x, dst i j (s.f x) = dst (σ i) (σ j) x) (f g : State N) :
    ∑ i, ∑ j ∈ Iio i, wip (fun x => w (dst i j x)) (s.c f) (s.c g) = ∑ i, ∑ j ∈ Iio i, wip (fun x => w (dst i j x)) f g := by
  have e : ∀ f g : State N, ∑ i, ∑ j ∈ Iio i, wip (fun x => w (dst i j x)) f g =
      (∑ i, ∑ j, if i = j then 0 else wip (fun x => w (dst i j x)) f g) / 2 := fun f g => by
    --> ⊢ … = (∑ i, ∑ j, if i = j then 0 else ((wip fun x => w (dst i j x)) f) g) / 2
    have := psum_symm (fun i j => if i = j then 0 else wip (fun x => w (dst i j x)) f g) fun i j => by simp only [dst_comm i j, eq_comm]
    --> this : (∑ i, ∑ j < i, if i = j then 0 else ((wip fun x => w (dst i j x)) f) g) = ((∑ i, ∑ j, if i = j then 0 else ((wip fun x => w (dst i j x)) f) g) - ∑ i, if i = i then 0 else ((wip fun x => w (dst i i x)) f) g) / 2
    simp only [if_true, sum_const_zero, sub_zero] at this
    --> this : (∑ i, ∑ j < i, if i = j then 0 else ((wip fun x => w (dst i j x)) f) g) = (∑ i, ∑ j, if i = j then 0 else ((wip fun x => w (dst i j x)) f) g) / 2
    rw [← this]; /-> ⊢ … = ∑ i, ∑ j < i, … -/ exact sum_congr rfl fun i _ => sum_congr rfl fun j hj => (if_neg (mem_Iio.1 hj).ne').symm
  rw [e, e]; congr 1; symm
  --> ⊢ (∑ i, ∑ j, if i = j then 0 else ((wip fun x => w (dst i j x)) f) g) = ∑ i, ∑ j, if i = j then 0 else …
  refine Fintype.sum_equiv σ _ _ fun i => Fintype.sum_equiv σ _ _ fun j => ?_
  --> i j : Fin N
  --> ⊢ (if i = j then 0 else ((wip fun x => w (dst i j x)) f) g) = if σ i = σ j then 0 else ((wip fun x => w (dst (σ i) (σ j) x)) (s.c f)) (s.c g)
  by_cases n : i = j
  --> n : i = j
  · simp [n]
  --> n : ¬i = j
  rw [if_neg n, if_neg (by simpa), s.wip (hw i j n) fun x => by rw [h]]

lemma Ham_invariant (s : Rot (Ix N)) (σ : Equiv.Perm (Fin N)) (h : ∀ i j x, dst i j (s.f x) = dst (σ i) (σ j) x)
    (e lam ν : ℝ) (f g : State N) : Ham e lam ν (s.c f) (s.c g) = Ham e lam ν f g := by
  simp only [Ham_apply, Rot.ip, Rot.num, Vt, Rt, LinearMap.sum_apply]
  --> ⊢ (num f) g - e * (ip f) g + lam * ∑ x, ∑ d < x, ((wip fun x_1 => (dst x d x_1)⁻¹) (s.c f)) (s.c g) + ν * ∑ x, ∑ d < x, ((wip fun x_1 => dst x d x_1 ^ 2) (s.c f)) (s.c g) = (num f) g - e * (ip f) g + lam * ∑ x, ∑ d < x, ((wip fun x_1 => (dst x d x_1)⁻¹) f) g + ν * ∑ x, ∑ d < x, ((wip fun x_1 => dst x d x_1 ^ 2) f) g
  rw [pairs_invariant (·⁻¹) (fun i j n => (dst_good n).inv) s σ h, pairs_invariant (· ^ 2) (fun i j n => .of (dst_good n).tg) s σ h]

lemma Ham_prm (σ : Equiv.Perm (Fin N)) (e lam ν : ℝ) (f g : State N) : Ham e lam ν (prm σ f) (prm σ g) = Ham e lam ν f g :=
  Ham_invariant (relab σ 1) σ (fun _ _ _ => rfl) e lam ν f g

lemma axis_apply (k : Fin 3) (x : Conf N) (p : Ix N) : (axis N k).f x p = if k = p.2 then -x p else x p := by
  simp only [axis, flp_apply, mem_product, mem_univ, mem_singleton, true_and, eq_comm]

lemma axis_prm (k : Fin 3) (σ : Equiv.Perm (Fin N)) (f : State N) : (axis N k).c (prm σ f) = prm σ ((axis N k).c f) := by
  ext x; simp only [Rot.c_apply]; congr 1; ext p; /-> x : Ix N → ℝ;  p : Ix N  ⊢ (relab σ 1).f ((axis N k).f x) p = (axis N k).f ((relab σ 1).f x) p -/ simp [axis_apply]

lemma halves (B : State N →ₗ[ℝ] State N →ₗ[ℝ] ℝ) {f g : State N} (e : B g g = B f f)
    (h : ∀ n < 2, 0 ≤ B (f + (-1 : ℝ) ^ n • g) (f + (-1 : ℝ) ^ n • g)) : 0 ≤ B f f := by
  have a := h 0 (by omega); have b := h 1 (by omega)
  --> a : 0 ≤ (B (f + (-1) ^ 0 • g)) (f + (-1) ^ 0 • g);  b : 0 ≤ (B (f + (-1) ^ 1 • g)) (f + (-1) ^ 1 • g)
  simp at a b; /-> a : 0 ≤ (B f) f + (B f) g + ((B g) f + (B g) g);  b : 0 ≤ (B f) f + -(B f) g + ((B g) g + -(B g) f) -/ linarith

lemma by_parity {e lam ν : ℝ} (h : ∀ p : Fin 3 → ℕ, (∀ k, p k < 2) → ∀ f : State N, Anti f → Par f p → 0 ≤ Ham e lam ν f f)
    (f : State N) (hf : Anti f) : 0 ≤ Ham e lam ν f f := by
  suffices ∀ (s : Finset (Fin 3)) (f : State N), Anti f → (∀ k ∉ s, ∃ n < 2, (axis N k).c f = (-1 : ℝ) ^ n • f) → 0 ≤ Ham e lam ν f f from
    this univ f hf (by simp)
  intro s; induction s using Finset.induction_on with
  --> ⊢ ∀ (f : State N), Anti f → (∀ k ∉ ∅, ∃ n < 2, (axis N k).c f = (-1) ^ n • f) → 0 ≤ ((Ham e lam ν) f) f
  | empty => intro f hf H; choose p a b using fun k => H k (by simp); /-> hf✝ : Anti f✝;  H : ∀ k ∉ ∅, ∃ n < 2, (axis N k).c f = (-1) ^ n • f;  p : Fin 3 → ℕ;  a : ∀ (k : Fin 3), p k < 2;  b : ∀ (k : Fin 3), (axis N k).c f = (-1) ^ p k • f -/ exact h p a f hf b
  | insert k s hk ih =>
    --> k : Fin 3;  s : Finset (Fin 3);  hk : k ∉ s
    --> ih : ∀ (f : State N), Anti f → (∀ k ∉ s, ∃ n < 2, (axis N k).c f = (-1) ^ n • f) → 0 ≤ ((Ham e lam ν) f) f
    --> ⊢ ∀ (f : State N), Anti f → (∀ k_1 ∉ insert k s, ∃ n < 2, (axis N k_1).c f = (-1) ^ n • f) → 0 ≤ ((Ham e lam ν) f) f
    intro f hf H
    --> hf✝ : Anti f✝;  H : ∀ k_1 ∉ insert k s, ∃ n < 2, (axis N k_1).c f = (-1) ^ n • f
    refine halves _ (Ham_invariant (axis N k) 1 (fun i j x => ?_) e lam ν f f) fun n hn => ih _ (fun i j a b => ?_) fun l hl => ?_
    --> i j : Fin N;  x : Ix N → ℝ  ⊢ dst i j ((axis N k).f x) = dst (1 i) (1 j) x
    · simp only [dst, axis_apply, Equiv.Perm.one_apply]; congr 2; ext l; /-> l : Fin 3  ⊢ ((if k = l then -x (i, l) else x (i, l)) - if k = l then -x (j, l) else x (j, l)) ^ 2 = (x (i, l) - x (j, l)) ^ 2 -/ split_ifs <;> ring
    --> n : ℕ;  hn : n < 2;  i j : Fin N;  a : i ≠ j;  b : ↑i < N / 2 ↔ ↑j < N / 2
    --> ⊢ (prm (Equiv.swap i j)) (f + (-1) ^ n • (axis N k).c f) = -(f + (-1) ^ n • (axis N k).c f)
    · rw [map_add, map_smul, ← axis_prm, hf i j a b, map_neg]; /-> ⊢ -f + (-1) ^ n • -(axis N k).c f = -(f + (-1) ^ n • (axis N k).c f) -/ module
    --> n : ℕ;  hn : n < 2;  l : Fin 3;  hl : l ∉ s
    --> ⊢ ∃ n_1 < 2, (axis N l).c (f + (-1) ^ n • (axis N k).c f) = (-1) ^ n_1 • (f + (-1) ^ n • (axis N k).c f)
    by_cases e : l = k
    --> h : ∀ (p : Fin 3 → ℕ), (∀ (k : Fin 3), p k < 2) → ∀ (f : State N), Anti f → Par f p → 0 ≤ ((Ham e✝ lam ν) f) f
    --> ih : ∀ (f : State N), Anti f → (∀ k ∉ s, ∃ n < 2, (axis N k).c f = (-1) ^ n • f) → 0 ≤ ((Ham e✝ lam ν) f) f
    --> e : l = k
    · refine ⟨n, hn, ?_⟩
      --> ⊢ (axis N l).c (f + (-1) ^ n • (axis N k).c f) = (-1) ^ n • (f + (-1) ^ n • (axis N k).c f)
      have : (axis N k).c ((axis N k).c f) = f := by
        ext x; simp only [Rot.c_apply]; congr 1; ext p; simp only [axis_apply]; /-> x : Ix N → ℝ;  p : Ix N  ⊢ (if k = p.2 then -if k = p.2 then -x p else x p else if k = p.2 then -x p else x p) = x p -/ split_ifs <;> simp
      rw [e, map_add, map_smul, this, smul_add, smul_smul, ← mul_pow]; /-> ⊢ (axis N k).c f + (-1) ^ n • f = (-1) ^ n • f + (-1 * -1) ^ n • (axis N k).c f -/ simp [add_comm]
    --> h : ∀ (p : Fin 3 → ℕ), (∀ (k : Fin 3), p k < 2) → ∀ (f : State N), Anti f → Par f p → 0 ≤ ((Ham e✝ lam ν) f) f
    --> ih : ∀ (f : State N), Anti f → (∀ k ∉ s, ∃ n < 2, (axis N k).c f = (-1) ^ n • f) → 0 ≤ ((Ham e✝ lam ν) f) f
    --> e : ¬l = k
    · obtain ⟨m, hm, z⟩ := H l (by simp [e, hl])
      --> m : ℕ;  hm : m < 2;  z : (axis N l).c f = (-1) ^ m • f
      have : (axis N l).c ((axis N k).c f) = (axis N k).c ((axis N l).c f) := by
        ext x; simp only [Rot.c_apply]; congr 1; ext p; simp only [axis_apply]; /-> x : Ix N → ℝ;  p : Ix N  ⊢ (if k = p.2 then -if l = p.2 then -x p else x p else if l = p.2 then -x p else x p) = if l = p.2 then -if k = p.2 then -x p else x p else if k = p.2 then -x p else x p -/ split_ifs <;> rfl
      exact ⟨m, hm, by rw [map_add, map_smul, this, z, map_smul]; /-> ⊢ (-1) ^ m • f + (-1) ^ n • (-1) ^ m • (axis N k).c f = (-1) ^ m • (f + (-1) ^ n • (axis N k).c f) -/ module⟩

def stretch (hN : (N : ℝ) ≠ 0) {a κ : ℝ} (ha : a ≠ 0) (hκ : κ ≠ 0) : Conf N ≃ₗ[ℝ] (Fin N → Space) where
  toFun z i := WithLp.toLp 2 fun k => a * (z (i, k) + (κ - 1) / N * ∑ j, z (j, k))
  invFun x p := a⁻¹ * (x p.1 p.2 + (κ⁻¹ - 1) / N * ∑ j, x j p.2)
  map_add' x y := by ext i k; simp [sum_add_distrib]; /-> i : Fin N;  k : Fin 3  ⊢ a * (x (i, k) + y (i, k) + (κ - 1) / ↑N * (∑ x_1, x (x_1, k) + ∑ x, y (x, k))) = a * (x (i, k) + (κ - 1) / ↑N * ∑ x_1, x (x_1, k)) + a * (y (i, k) + (κ - 1) / ↑N * ∑ x, y (x, k)) -/ ring
  map_smul' c x := by ext i k; simp [← mul_sum]; /-> i : Fin N;  k : Fin 3  ⊢ a * (c * x (i, k) + (κ - 1) / ↑N * (c * ∑ i, x (i, k))) = c * (a * (x (i, k) + (κ - 1) / ↑N * ∑ i, x (i, k))) -/ ring
  left_inv z := by ext p; simp [← mul_sum, sum_add_distrib]; field_simp; /-> p : Ix N  ⊢ κ * (z p * ↑N + (κ - 1) * ∑ j, z (j, p.2)) + (∑ j, z (j, p.2)) * (1 - κ) * (1 + (κ - 1)) = z p * κ * ↑N -/ ring
  right_inv z := by ext i k; simp [← mul_sum, sum_add_distrib]; field_simp; /-> i : Fin N;  k : Fin 3  ⊢ (z i).ofLp k * κ * ↑N + (1 - κ) * ∑ x, (z x).ofLp k + (∑ x, (z x).ofLp k) * (κ - 1) * (κ + (1 - κ)) = (z i).ofLp k * κ * ↑N -/ ring

lemma stretch_sq (hN : (N : ℝ) ≠ 0) (a κ : ℝ) (z : Fin N → ℝ) :
    ∑ i, (a * (z i + (κ - 1) / N * ∑ j, z j)) ^ 2 = a ^ 2 * (∑ i, z i ^ 2 + (κ ^ 2 - 1) / N * (∑ i, z i) ^ 2) := by
  simp only [mul_pow a, add_sq, ← mul_sum, sum_add_distrib, ← sum_mul, sum_const, card_univ, Fintype.card_fin, nsmul_eq_mul]
  --> ⊢ a ^ 2 * (∑ x, z x ^ 2 + (2 * ∑ j, z j) * ((κ - 1) / ↑N * ∑ j, z j) + ↑N * ((κ - 1) / ↑N * ∑ j, z j) ^ 2) = a ^ 2 * (∑ i, z i ^ 2 + (κ ^ 2 - 1) / ↑N * (∑ j, z j) ^ 2)
  field_simp; /-> ⊢ a ^ 2 * ((∑ x, z x ^ 2) * ↑N + 2 * (∑ j, z j) ^ 2 * (κ - 1) + (∑ j, z j) ^ 2 * (κ - 1) ^ 2) = a ^ 2 * ((∑ x, z x ^ 2) * ↑N + (∑ j, z j) ^ 2 * (κ ^ 2 - 1)) -/ ring

def shiftv (N : ℕ) (k : Fin 3) : Conf N := ∑ i, Pi.single (i, k) 1

/-- In new units, the internal motion has the frequency `k ω` and the centre of mass keeps `ω`. -/
theorem transfer (hN : 0 < N) {k : ℝ} (hk : 0 < k) (hω : 0 < frequency) :
    ∃ T : Conf N ≃L[ℝ] (Fin N → Space), ∃ c > 0, (∀ σ z, T ((relab σ 1).f z) = T z ∘ σ) ∧
      ∀ (f : State N) (ψ : (Fin N → Space) → ℝ), (∀ z, f z = ψ (T z)) → ∫ x, ψ x ^ 2 = c * ip f f ∧
        ∫ x, (kinetic ψ x + potential x * ψ x ^ 2) = c * (frequency *
          (k * Ham (-(3 * (N - 1) / 2)) √(2 / (k * frequency)) ((1 / k ^ 2 - 1) / (4 * N)) f f + 3 / 2 * ip f f +
            (1 - k) / N * ∑ l, ip (av (shiftv N l) f) (av (shiftv N l) f))) := by
  have n0 : (N : ℝ) ≠ 0 := by positivity
  obtain ⟨κ, κ0, rfl⟩ : ∃ κ > 0, κ ^ 2 = k := ⟨√k, by positivity, sq_sqrt hk.le⟩
  --> ⊢ ∃ T, ∃ c > 0, … ∧ ∀ (f : State N) (ψ : (Fin N → Space) → ℝ), (∀ (z : Ix N → ℝ), f z = ψ (T z)) → … ∧ … = c * (frequency * (κ ^ 2 * ((Ham (-(3 * (↑N - 1) / 2)) (√(2 / (κ ^ 2 * frequency))) ((1 / (κ ^ 2) ^ 2 - 1) / (4 * ↑N))) f) f + 3 / 2 * (ip f) f + (1 - κ ^ 2) / ↑N * …))
  obtain ⟨a, a0, ha⟩ : ∃ a > 0, √(2 / (κ ^ 2 * frequency)) = 2 * a := ⟨√(2 / (κ ^ 2 * frequency)) / 2, by positivity, by ring⟩
  have hw : frequency = 1 / (2 * a ^ 2 * κ ^ 2) := by
    rw [sqrt_eq_iff_mul_self_eq (by positivity) (by positivity)] at ha; field_simp at ha ⊢; /-> ha : 1 = 2 * κ ^ 2 * frequency * a ^ 2  ⊢ 2 * κ ^ 2 * frequency * a ^ 2 = 1 -/ linarith
  let T := (stretch n0 a0.ne' κ0.ne').toContinuousLinearEquiv
  have hT : ∀ z i k, T z i k = a * (z (i, k) + (κ - 1) / N * ∑ j, z (j, k)) := fun _ _ _ => rfl
  clear_value T
  obtain ⟨c, c0, hc⟩ : ∃ c > (0 : ℝ), ∀ F : (Fin N → Space) → ℝ, ∫ x, F x = c * ∫ z, F (T z) := by
    have := T.isAddHaarMeasure_map volume
    --> this : (Measure.map (⇑T) volume).IsAddHaarMeasure
    refine ⟨Measure.addHaarScalarFactor volume (volume.map T), Measure.addHaarScalarFactor_pos_of_isAddHaarMeasure _ _, fun F => ?_⟩
    --> F : (Fin N → Space) → ℝ
    --> ⊢ ∫ (x : Fin N → Space), F x = ↑(volume.addHaarScalarFactor (Measure.map (⇑T) volume)) * ∫ (z : Conf N), F (T z)
    conv_lhs => rw [Measure.isAddLeftInvariant_eq_smul volume (volume.map T)]
    --> ⊢ ∫ (x : Fin N → Space), F x ∂volume.addHaarScalarFactor (Measure.map (⇑T) volume) • Measure.map (⇑T) volume = …
    rw [integral_smul_nnreal_measure, MeasurableEmbedding.integral_map (f := T) T.toHomeomorph.measurableEmbedding]; /-> ⊢ … • ∫ (x : Conf N), F (T x) ∂volume = … -/ rfl
  refine ⟨T, c, c0, fun σ z => ?_, fun f ψ h => ⟨by simp only [hc, ip_apply, h, sq], ?_⟩⟩
  --> σ : Equiv.Perm (Fin N);  z : Ix N → ℝ  ⊢ T ((relab σ 1).f z) = T z ∘ ⇑σ
  · ext i k; /-> i : Fin N;  k : Fin 3  ⊢ (T ((relab σ 1).f z) i).ofLp k = ((T z ∘ ⇑σ) i).ofLp k -/ simp only [comp_apply, hT, relab_apply, Equiv.Perm.one_apply, Equiv.sum_comp σ fun j => z (j, k)]
  --> f : State N;  ψ : (Fin N → Space) → ℝ;  h : ∀ (z : Ix N → ℝ), f z = ψ (T z)
  --> ⊢ ∫ (x : Fin N → Space), kinetic ψ x + potential x * ψ x ^ 2 = c * (frequency * (κ ^ 2 * ((Ham (-(3 * (↑N - 1) / 2)) (√(2 / (κ ^ 2 * frequency))) ((1 / (κ ^ 2) ^ 2 - 1) / (4 * ↑N))) f) f + 3 / 2 * (ip f) f + (1 - κ ^ 2) / ↑N * ∑ l, (ip ((av (shiftv N l)) f)) ((av (shiftv N l)) f)))
  rw [hc]; congr 1
  --> ⊢ ∫ (z : Conf N), kinetic ψ (T z) + potential (T z) * ψ (T z) ^ 2 = frequency * …
  have I := ((((((HasInt.sum univ fun (p : Ix N) _ => av_sq (Pi.single p 1) f).add
    ((HasInt.sum univ fun i _ => HasInt.sum (Iio i) fun j hj => (dst_good (mem_Iio.1 hj).ne').inv.has f f).mul (2 * a))).add
    ((HasInt.sum univ fun i _ => HasInt.sum (Iio i) fun j hj => (Wt.of (dst_good (mem_Iio.1 hj).ne').tg).has f f).mul
      ((1 / (κ ^ 2) ^ 2 - 1) / (4 * N)))).mul (κ ^ 2)).add ((HasInt.sum univ fun l _ => av_sq (shiftv N l) f).mul ((1 - κ ^ 2) / N))).mul frequency)
  refine (I.congr fun z => ?_).2.trans ?_
  swap
  --> ⊢ frequency * (κ ^ 2 * (∑ i, ((ip ((av (Pi.single i 1)) f)) ((av (Pi.single i 1)) f) + Pi.single i 1 ⬝ᵥ Pi.single i 1 / 2 * (ip f) f) + 2 * a * ∑ i, ∑ i_1 < i, ((wip fun x => (dst i i_1 x)⁻¹) f) f + (1 / (κ ^ 2) ^ 2 - 1) / (4 * ↑N) * ∑ i, ∑ i_1 < i, ((wip fun x => dst i i_1 x ^ 2) f) f) + (1 - κ ^ 2) / ↑N * ∑ i, ((ip ((av (shiftv N i)) f)) ((av (shiftv N i)) f) + shiftv N i ⬝ᵥ shiftv N i / 2 * (ip f) f)) = …
  · have : ∀ l, shiftv N l ⬝ᵥ shiftv N l = N := fun l => by simp [shiftv, sum_dotProduct, Pi.single_apply]
    simp only [Ham_apply, ha, Vt, Rt, LinearMap.sum_apply, sum_add_distrib, num_apply, this, single_dotProduct, Pi.single_eq_same,
      sum_const, card_univ, Fintype.card_prod, Fintype.card_fin, nsmul_eq_mul, an]
    push_cast; congr 1; linear_combination (1 - κ ^ 2) * 3 / 2 * ip f f * mul_inv_cancel₀ n0
  --> z : Ix N → ℝ
  --> ⊢ frequency * (κ ^ 2 * (∑ i, (((Dv (Pi.single i 1)) f) z ^ 2 + (Pi.single i 1 ⬝ᵥ z) ^ 2 / 4 * f z ^ 2) + 2 * a * ∑ i, ∑ i_1 < i, (dst i i_1 z)⁻¹ * (f z * f z) + (1 / (κ ^ 2) ^ 2 - 1) / (4 * ↑N) * ∑ i, ∑ i_1 < i, dst i i_1 z ^ 2 * (f z * f z)) + (1 - κ ^ 2) / ↑N * ∑ i, (((Dv (shiftv N i)) f) z ^ 2 + (shiftv N i ⬝ᵥ z) ^ 2 / 4 * f z ^ 2)) = …
  obtain ⟨d, hd⟩ : ∃ d : Fin N → Fin 3 → ℝ, ∀ i k, fderiv ℝ ψ (T z) (Pi.single i (EuclideanSpace.single k 1)) = d i k := ⟨_, fun _ _ => rfl⟩
  have d1 : ∀ i k, Dv (Pi.single (i, k) 1) f z = a * (d i k + (κ - 1) / N * ∑ j, d j k) := fun i k => by
    --> i : Fin N;  k : Fin 3  ⊢ ((Dv (Pi.single (i, k) 1)) f) z = a * (d i k + (κ - 1) / ↑N * ∑ j, d j k)
    have : T (Pi.single (i, k) 1) = a • (Pi.single i (EuclideanSpace.single k 1) + ((κ - 1) / N) • ∑ j, Pi.single j (EuclideanSpace.single k 1) : Fin N → Space) := by
      rw [Finset.univ_sum_single fun _ => _]
      --> ⊢ T (Pi.single (i, k) 1) = a • (… + ((κ - 1) / ↑N) • fun x => EuclideanSpace.single k 1)
      ext j l; rw [hT]; /-> j : Fin N;  l : Fin 3  ⊢ a * (Pi.single (i, k) 1 (j, l) + (κ - 1) / ↑N * ∑ j, Pi.single (i, k) 1 (j, l)) = ((a • …) j).ofLp l -/ by_cases p : j = i <;> by_cases q : l = k <;> simp [p, q, Pi.single_apply, mul_add]
    rw [Dv_apply, show ⇑f = ψ ∘ T from funext h, T.comp_right_fderiv]
    --> ⊢ (fderiv ℝ ψ (T z) ∘SL ↑T) (Pi.single (i, k) 1) = a * (d i k + (κ - 1) / ↑N * ∑ j, d j k)
    simp only [ContinuousLinearMap.comp_apply, ContinuousLinearEquiv.coe_coe, this, map_smul, map_add, map_sum, hd, smul_eq_mul]
  have d2 : ∀ k, Dv (shiftv N k) f z = a * κ * ∑ j, d j k := fun k => by
    --> k : Fin 3  ⊢ ((Dv (shiftv N k)) f) z = a * κ * ∑ j, d j k
    rw [Dv_apply, shiftv, map_sum]; simp only [← Dv_apply, d1, ← mul_sum, sum_add_distrib]; simp; field_simp; /-> ⊢ (∑ j, d j k) * (1 + (κ - 1)) = (∑ j, d j k) * κ -/ ring
  have d3 : ∀ i j, 1 / ‖T z i - T z j‖ = a⁻¹ * (dst i j z)⁻¹ := fun i j => by
    --> i j : Fin N  ⊢ 1 / ‖T z i - T z j‖ = a⁻¹ * (dst i j z)⁻¹
    simp only [EuclideanSpace.norm_eq, PiLp.sub_apply, hT, ← mul_sub, add_sub_add_right_eq_sub, norm_eq_abs, sq_abs, mul_pow, ← mul_sum]
    --> ⊢ 1 / √(a ^ 2 * ∑ i_1, (z (i, i_1) - z (j, i_1)) ^ 2) = a⁻¹ * (dst i j z)⁻¹
    rw [sqrt_mul (sq_nonneg a), sqrt_sq a0.le, one_div, mul_inv, dst]
  have d4 : ∑ i, ∑ j ∈ Iio i, dst i j z ^ 2 = ∑ k, (N * ∑ i, z (i, k) ^ 2 - (∑ i, z (i, k)) ^ 2) := by
    simp only [dst_sq, sum_comm (s := Iio _)]; rw [sum_comm]; refine sum_congr rfl fun k _ => ?_
    --> k : Fin 3;  x✝ : k ∈ univ
    --> ⊢ ∑ x, ∑ x_1 < x, (z (x, k) - z (x_1, k)) ^ 2 = ↑N * ∑ i, z (i, k) ^ 2 - (∑ i, z (i, k)) ^ 2
    rw [psum_symm _ fun i j => sub_sq_comm _ _]; simp only [sub_self]
    --> ⊢ (∑ i, ∑ j, (z (i, k) - z (j, k)) ^ 2 - ∑ x, 0 ^ 2) / 2 = ↑N * ∑ i, z (i, k) ^ 2 - (∑ i, z (i, k)) ^ 2
    simp [sub_sq, sum_add_distrib, ← mul_sum, ← sum_mul]; /-> ⊢ (↑N * ∑ x, z (x, k) ^ 2 - (2 * ∑ i, z (i, k)) * ∑ i, z (i, k) + ↑N * ∑ x, z (x, k) ^ 2) / 2 = … -/ ring
  simp only [kinetic, potential, hd, d3, EuclideanSpace.real_norm_sq_eq, hT, Fintype.sum_prod_type_right, d1, d2]
  --> ⊢ frequency * (κ ^ 2 * (∑ x, ∑ x_1, ((a * (d x_1 x + (κ - 1) / ↑N * ∑ x_2, d x_2 x)) ^ 2 + (Pi.single (x_1, x) 1 ⬝ᵥ z) ^ 2 / 4 * f z ^ 2) + … + …) + (1 - κ ^ 2) / ↑N * ∑ x, ((a * κ * ∑ j, d j x) ^ 2 + (shiftv N x ⬝ᵥ z) ^ 2 / 4 * f z ^ 2)) = ∑ x, ∑ x_1, d x x_1 ^ 2 / 2 + (∑ x, (∑ x_1 < x, a⁻¹ * (dst x x_1 z)⁻¹ + (frequency ^ 2 * ∑ x_1, (a * (z (x, x_1) + (κ - 1) / ↑N * ∑ j, z (j, x_1))) ^ 2) / 2)) * ψ (T z) ^ 2
  simp only [shiftv, sum_dotProduct, single_dotProduct, one_mul, sum_add_distrib, ← sum_mul, ← sum_div, ← mul_sum, d4,
    sum_comm (s := (univ : Finset (Fin N))) (t := (univ : Finset (Fin 3))), stretch_sq n0]
  generalize ∑ i, ∑ j ∈ Iio i, (dst i j z)⁻¹ = V
  --> V : ℝ  ⊢ (long)
  simp only [Fin.sum_univ_three, hw, h]; field_simp; ring

theorem energy_of_Ham (hN : 0 < N) {k e E : ℝ} (hk : 0 < k) (k1 : k ≤ 1) (hω : 0 < frequency)
    (h : ∀ f : State N, Anti f → 0 ≤ Ham e √(2 / (k * frequency)) ((1 / k ^ 2 - 1) / (4 * N)) f f)
    (hE : E ≤ frequency * (k * (e + 3 * (N - 1) / 2) + 3 / 2)) : EnergyAtLeast N (N / 2) E := fun ψ sm cs an => by
  --> ⊢ E * ∫ (x : Fin N → Space), ψ x ^ 2 ≤ ∫ (x : Fin N → Space), kinetic ψ x + potential x * ψ x ^ 2
  obtain ⟨T, c, c0, hT, H⟩ := transfer hN hk hω
  --> T : Conf N ≃L[ℝ] Fin N → Space;  c : ℝ;  c0 : c > 0
  --> hT : ∀ (σ : Equiv.Perm (Fin N)) (z : Ix N → ℝ), T ((relab σ 1).f z) = T z ∘ ⇑σ
  --> H : ∀ (f : State N) (ψ : (Fin N → Space) → ℝ), (∀ (z : Ix N → ℝ), f z = ψ (T z)) → ∫ (x : Fin N → Space), ψ x ^ 2 = c * (ip f) f ∧ ∫ (x : Fin N → Space), kinetic ψ x + potential x * ψ x ^ 2 = c * (frequency * (k * ((Ham (-(3 * (↑N - 1) / 2)) (√(2 / (k * frequency))) ((1 / k ^ 2 - 1) / (4 * ↑N))) f) f + 3 / 2 * (ip f) f + (1 - k) / ↑N * ∑ l, (ip ((av (shiftv N l)) f)) ((av (shiftv N l)) f)))
  let f : State N := (cs.comp_homeomorph T.toHomeomorph).toSchwartzMap (sm.comp T.contDiff)
  have hf : ∀ z, f z = ψ (T z) := fun _ => rfl
  have p := h f fun i j a b => by ext z; /-> i j : Fin N;  a : i ≠ j;  b : ↑i < N / 2 ↔ ↑j < N / 2;  z : Ix N → ℝ  ⊢ ((prm (Equiv.swap i j)) f) z = (-f) z -/ simp [hf, hT, an i j a b]
  --> p : 0 ≤ ((Ham e (√(2 / (k * frequency))) ((1 / k ^ 2 - 1) / (4 * ↑N))) f) f
  rw [(H f ψ hf).1, (H f ψ hf).2, mul_left_comm]; gcongr c * ?_
  --> ⊢ E * (ip f) f ≤ frequency * (k * ((Ham (-(3 * (↑N - 1) / 2)) (√(2 / (k * frequency))) ((1 / k ^ 2 - 1) / (4 * ↑N))) f) f + 3 / 2 * (ip f) f + (1 - k) / ↑N * ∑ l, (ip ((av (shiftv N l)) f)) ((av (shiftv N l)) f))
  refine (mul_le_mul_of_nonneg_right hE (ip_nonneg f)).trans ?_
  --> ⊢ frequency * (k * (e + 3 * (↑N - 1) / 2) + 3 / 2) * (ip f) f ≤ …
  rw [mul_assoc]; gcongr frequency * ?_
  --> ⊢ … * (ip f) f ≤ … + …
  have : 0 ≤ (1 - k) / N * ∑ l, ip (av (shiftv N l) f) (av (shiftv N l) f) :=
    mul_nonneg (div_nonneg (by linarith) N.cast_nonneg) (sum_nonneg fun _ _ => ip_nonneg _)
  rw [Ham_apply] at p ⊢; /-> p : 0 ≤ (num f) f - e * (ip f) f + √(2 / (k * frequency)) * (Vt f) f + (1 / k ^ 2 - 1) / (4 * ↑N) * (Rt f) f  ⊢ … ≤ k * ((num f) f - -(3 * (↑N - 1) / 2) * (ip f) f + √(2 / (k * frequency)) * (Vt f) f + (1 / k ^ 2 - 1) / (4 * ↑N) * (Rt f) f) + 3 / 2 * (ip f) f + … -/ linarith [mul_nonneg hk.le p]

/-- The rest of the pair potential is at least its minimum. -/
lemma Ham_mono {e e' lam lam' ν ν' t : ℝ} (h1 : lam' ≤ lam) (t0 : 0 ≤ t) (h2 : (lam - lam') * t ^ 3 / 2 ≤ ν - ν')
    (h3 : e ≤ e' + N * (N - 1) / 2 * (3 / 2 * (lam - lam') * t)) (f : State N) : Ham e' lam' ν' f f ≤ Ham e lam ν f f := by
  have := sum_le_sum (s := univ) fun (i : Fin N) _ => sum_le_sum (s := Iio i) fun j hj =>
    have G := dst_good (mem_Iio.1 hj).ne'
    ((ip_has f f).mul (3 / 2 * (lam - lam') * t)).le (((G.inv.has f f).mul (lam - lam')).add (((Wt.of G.tg).has f f).mul (ν - ν')))
      (G.ne.mono fun x hx => by
        --> i : Fin N;  x✝ : i ∈ univ;  j : Fin N;  hj : j ∈ Iio i;  G : Good (dst i j);  x : Ix N → ℝ
        --> hx : dst i j x ≠ 0
        --> ⊢ 3 / 2 * (lam - lam') * t * (f x * f x) ≤ (lam - lam') * ((dst i j x)⁻¹ * (f x * f x)) + (ν - ν') * (dst i j x ^ 2 * (f x * f x))
        have r := (G.nn x).lt_of_ne' hx
        --> r : 0 < dst i j x
        simp only [← mul_assoc _ _ (f x * f x), ← add_mul]
        --> ⊢ … ≤ ((lam - lam') * (dst i j x)⁻¹ + (ν - ν') * dst i j x ^ 2) * (f x * f x)
        refine mul_le_mul_of_nonneg_right ?_ (mul_self_nonneg _)
        --> ⊢ 3 / 2 * (lam - lam') * t ≤ (lam - lam') * (dst i j x)⁻¹ + (ν - ν') * dst i j x ^ 2
        generalize dst i j x = y at r
        --> y : ℝ;  r : 0 < y  ⊢ 3 / 2 * (lam - lam') * t ≤ (lam - lam') * y⁻¹ + (ν - ν') * y ^ 2
        have : 3 / 2 * t ≤ y⁻¹ + t ^ 3 / 2 * y ^ 2 := by
          field_simp; /-> ⊢ 3 * t * y ≤ 2 + t ^ 3 * y ^ 3 -/ linarith [show 0 ≤ (t * y - 1) ^ 2 * (t * y + 2) by positivity]
        linarith [mul_le_mul_of_nonneg_left this (sub_nonneg.2 h1), mul_le_mul_of_nonneg_right h2 (sq_nonneg y)])
  --> this : ∑ i, ∑ i < i, 3 / 2 * (lam - lam') * t * (ip f) f ≤ ∑ i, ∑ i_1 < i, ((lam - lam') * ((wip fun x => (dst i i_1 x)⁻¹) f) f + (ν - ν') * ((wip fun x => dst i i_1 x ^ 2) f) f)
  rw [psum_const] at this; simp only [sum_add_distrib, ← mul_sum] at this
  --> this : ↑N * (↑N - 1) / 2 * (3 / 2 * (lam - lam') * t * (ip f) f) ≤ (lam - lam') * ∑ i, ∑ i_1 < i, … + (ν - ν') * ∑ i, ∑ i_1 < i, …
  simp only [Ham_apply, Vt, Rt, LinearMap.sum_apply]; /-> ⊢ (num f) f - e' * (ip f) f + lam' * ∑ x, ∑ d < x, ((wip fun x_1 => (dst x d x_1)⁻¹) f) f + ν' * ∑ x, ∑ d < x, ((wip fun x_1 => dst x d x_1 ^ 2) f) f ≤ (num f) f - e * (ip f) f + lam * ∑ x, ∑ d < x, ((wip fun x_1 => (dst x d x_1)⁻¹) f) f + ν * ∑ x, ∑ d < x, ((wip fun x_1 => dst x d x_1 ^ 2) f) f -/ linarith [mul_le_mul_of_nonneg_right h3 (ip_nonneg f)]

/-- The variational principle, for a Schwartz trial function. -/
theorem not_energy (hN : 0 < N) {e E : ℝ} (hω : 0 < frequency) {u : State N} (hu : Anti u)
    (h : Ham e √(2 / frequency) 0 u u < 0) (hE : frequency * (e + 3 * N / 2) ≤ E) : ¬EnergyAtLeast N (N / 2) E := fun cl => by
  --> ⊢ False
  let χ : ContDiffBump (0 : ℝ) := default
  let X : 𝓢(ℝ, ℝ) := χ.hasCompactSupport.toSchwartzMap χ.contDiff
  have X0 : X 0 = 1 := χ.one_of_mem_closedBall (by simp [χ.rIn_pos.le])
  have X1 : ∀ t, χ.rOut ≤ t → X t = 0 := fun t ht => χ.zero_of_le_dist (by simpa using ht.trans (le_abs_self t))
  clear_value X
  have tq : HasTemperateGrowth fun x : Conf N => x ⬝ᵥ x := by unfold dotProduct; /-> ⊢ HasTemperateGrowth fun x => ∑ i, x i * x i -/ fun_prop
  let cut (Y : 𝓢(ℝ, ℝ)) (ε : ℝ) : State N →ₗ[ℝ] State N := mu fun x => Y (ε * x ⬝ᵥ x)
  have ca : ∀ Y ε f x, cut Y ε f x = Y (ε * x ⬝ᵥ x) * f x := fun Y ε => mu_apply (Y.hasTemperateGrowth.comp ((HasTemperateGrowth.const ε).mul tq))
  clear_value cut
  have cont : ∀ w, Wt w → ∀ Y Z f g, Continuous fun ε => wip w (cut Y ε f) (cut Z ε g) := fun w hw Y Z f g => by
    --> w : (Ix N → ℝ) → ℝ;  hw : Wt w;  Y Z : 𝓢(ℝ, ℝ);  f g : State N
    --> ⊢ Continuous fun ε => ((wip w) ((cut Y ε) f)) ((cut Z ε) g)
    simp only [wip_apply hw]
    --> ⊢ Continuous fun ε => ∫ (x : Ix N → ℝ), w x * (((cut Y ε) f) x * ((cut Z ε) g) x)
    refine continuous_of_dominated (fun ε => (hw.two _ _).1) (fun ε => .of_forall fun x => ?_)
      ((hw.two f g).norm.const_mul (SchwartzMap.seminorm ℝ 0 0 Y * SchwartzMap.seminorm ℝ 0 0 Z)) (.of_forall fun x => by simp only [ca]; /-> x : Ix N → ℝ  ⊢ Continuous fun x_1 => w x * (Y (x_1 * x ⬝ᵥ x) * f x * (Z (x_1 * x ⬝ᵥ x) * g x)) -/ fun_prop)
    --> ε : ℝ;  x : Ix N → ℝ
    --> ⊢ ‖…‖ ≤ (SchwartzMap.seminorm ℝ 0 0) Y * (SchwartzMap.seminorm ℝ 0 0) Z * ‖w x * (f x * g x)‖
    rw [ca, ca, mul_mul_mul_comm, mul_left_comm, norm_mul, norm_mul]; /-> ⊢ ‖Y (ε * x ⬝ᵥ x)‖ * ‖Z (ε * x ⬝ᵥ x)‖ * ‖w x * (f x * g x)‖ ≤ … -/ gcongr <;> apply norm_le_seminorm
  have da : ∀ p ε, an p (cut X ε u) = cut X ε (an p u) + (2 * ε) • cut (derivCLM ℝ ℝ X) ε (mu (· p) u) := fun p ε => by
    --> p : Ix N;  ε : ℝ
    --> ⊢ (an p) ((cut X ε) u) = (cut X ε) ((an p) u) + (2 * ε) • (cut ((derivCLM ℝ ℝ) X) ε) ((mu fun x => x p) u)
    ext x
    --> x : Ix N → ℝ  ⊢ ((an p) ((cut X ε) u)) x = ((cut X ε) ((an p) u) + …) x
    have a := ((((hasDerivAt_id' (0 : ℝ)).const_mul (2 * x p)).fun_add (hasDerivAt_pow 2 0)).const_add (x ⬝ᵥ x)).const_mul ε
    --> a : HasDerivAt (fun y => ε * (x ⬝ᵥ x + (2 * x p * y + y ^ 2))) (ε * (2 * x p * 1 + ↑2 * 0 ^ (2 - 1))) 0
    have := (X.differentiableAt.hasDerivAt.comp 0 a).fun_mul (hasDeriv_line u x (Pi.single p 1))
    --> this : HasDerivAt (fun i => (⇑X ∘ fun y => ε * (x ⬝ᵥ x + (2 * x p * y + y ^ 2))) i * u (x + i • Pi.single p 1)) (deriv (⇑X) (ε * (x ⬝ᵥ x + (2 * x p * 0 + 0 ^ 2))) * (ε * (2 * x p * 1 + ↑2 * 0 ^ (2 - 1))) * u (x + 0 • Pi.single p 1) + (⇑X ∘ fun y => ε * (x ⬝ᵥ x + (2 * x p * y + y ^ 2))) 0 * ((Dv (Pi.single p 1)) u) x) 0
    rw [av_apply, Dv_eq (this.congr_of_eventuallyEq (.of_forall fun t => by simp only [ca, comp_apply]; congr 3; simp; /-> t : ℝ  ⊢ x ⬝ᵥ x + t * x p + t * (x p + t) = x ⬝ᵥ x + (2 * x p * t + t ^ 2) -/ ring))]
    --> ⊢ deriv (⇑X) (ε * (x ⬝ᵥ x + (2 * x p * 0 + 0 ^ 2))) * (ε * (2 * x p * 1 + ↑2 * 0 ^ (2 - 1))) * u (x + 0 • Pi.single p 1) + (⇑X ∘ fun y => ε * (x ⬝ᵥ x + (2 * x p * y + y ^ 2))) 0 * ((Dv (Pi.single p 1)) u) x + Pi.single p 1 ⬝ᵥ x / 2 * ((cut X ε) u) x = …
    simp [ca, av_apply, mu_apply (tg_coord p)]; /-> ⊢ deriv (⇑X) (ε * x ⬝ᵥ x) * (ε * (2 * x p)) * u x + X (ε * x ⬝ᵥ x) * ((Dv (Pi.single p 1)) u) x + x p / 2 * (X (ε * x ⬝ᵥ x) * u x) = X (ε * x ⬝ᵥ x) * (((Dv (Pi.single p 1)) u) x + x p / 2 * u x) + 2 * ε * (deriv (⇑X) (ε * x ⬝ᵥ x) * (x p * u x)) -/ ring
  have C : Continuous fun ε => Ham e √(2 / frequency) 0 (cut X ε u) (cut X ε u) := by
    have c1 : ∀ Y Z f g, Continuous fun ε => ip (cut Y ε f) (cut Z ε g) := cont _ (.of (.const 1))
    simp only [Ham_apply, zero_mul, add_zero, num_apply, da, Vt, LinearMap.sum_apply, map_add, map_smul, LinearMap.add_apply, LinearMap.smul_apply, smul_eq_mul]
    refine ((continuous_finsetSum _ fun p _ => ?_).sub ((c1 _ _ _ _).const_mul _)).add
      ((continuous_finsetSum _ fun i _ => continuous_finsetSum _ fun j hj => cont _ (dst_good (mem_Iio.1 hj).ne').inv _ _ _ _).const_mul _)
    --> p : Ix N;  x✝ : p ∈ univ
    --> ⊢ Continuous fun ε => (ip ((cut X ε) ((an p) u))) ((cut X ε) ((an p) u)) + 2 * ε * (ip ((cut ((derivCLM ℝ ℝ) X) ε) ((mu fun x => x p) u))) ((cut X ε) ((an p) u)) + 2 * ε * ((ip ((cut X ε) ((an p) u))) ((cut ((derivCLM ℝ ℝ) X) ε) ((mu fun x => x p) u)) + 2 * ε * (ip ((cut ((derivCLM ℝ ℝ) X) ε) ((mu fun x => x p) u))) ((cut ((derivCLM ℝ ℝ) X) ε) ((mu fun x => x p) u)))
    have t : Continuous fun ε : ℝ => 2 * ε := by fun_prop
    exact ((c1 _ _ _ _).add (t.mul (c1 _ _ _ _))).add (t.mul ((c1 _ _ _ _).add (t.mul (c1 _ _ _ _))))
  obtain ⟨ε, ε0, neg⟩ := ((C.tendsto 0).eventually_lt_const (u := 0) (by rwa [show cut X 0 u = u by ext x; simp [ca, X0]])).exists_gt
  --> ε : ℝ;  ε0 : 0 < ε;  neg : ((Ham e (√(2 / frequency)) 0) ((cut X ε) u)) ((cut X ε) u) < 0
  obtain ⟨T, c, c0, hT, H⟩ := transfer hN one_pos hω
  --> T : Conf N ≃L[ℝ] Fin N → Space;  c : ℝ;  c0 : c > 0
  --> hT : ∀ (σ : Equiv.Perm (Fin N)) (z : Ix N → ℝ), T ((relab σ 1).f z) = T z ∘ ⇑σ
  --> H : ∀ (f : State N) (ψ : (Fin N → Space) → ℝ), (∀ (z : Ix N → ℝ), f z = ψ (T z)) → ∫ (x : Fin N → Space), ψ x ^ 2 = c * (ip f) f ∧ ∫ (x : Fin N → Space), kinetic ψ x + potential x * ψ x ^ 2 = c * (frequency * (1 * ((Ham (-(3 * (↑N - 1) / 2)) (√(2 / (1 * frequency))) ((1 / 1 ^ 2 - 1) / (4 * ↑N))) f) f + 3 / 2 * (ip f) f + (1 - 1) / ↑N * ∑ l, (ip ((av (shiftv N l)) f)) ((av (shiftv N l)) f)))
  have cs : HasCompactSupport (cut X ε u) := .intro (isCompact_closedBall 0 √(χ.rOut / ε)) fun x hx => by
    --> x : Ix N → ℝ;  hx : x ∉ Metric.closedBall 0 √(χ.rOut / ε)  ⊢ ((cut X ε) u) x = 0
    simp only [Metric.mem_closedBall, dist_zero_right, not_le] at hx
    --> hx : √(χ.rOut / ε) < ‖x‖
    have := (lt_sq_of_sqrt_lt hx).le.trans (norm_sq_le x)
    --> this : χ.rOut / ε ≤ ∑ i, x i ^ 2
    rw [div_le_iff₀' ε0] at this
    --> this : χ.rOut ≤ ε * ∑ i, x i ^ 2
    rw [ca, X1 _ (by simpa only [dotProduct, sq] using this), zero_mul]
  have := cl (cut X ε u ∘ T.symm) (((cut X ε u).smooth _).comp T.symm.contDiff) (cs.comp_homeomorph T.symm.toHomeomorph) fun i j a b x => by
    --> i j : Fin N;  a : i ≠ j;  b : ↑i < N / 2 ↔ ↑j < N / 2;  x : Fin N → Space
    --> ⊢ (⇑((cut X ε) u) ∘ ⇑T.symm) (x ∘ ⇑(Equiv.swap i j)) = -(⇑((cut X ε) u) ∘ ⇑T.symm) x
    obtain ⟨z, rfl⟩ := T.surjective x
    --> z : Conf N
    --> ⊢ (⇑((cut X ε) u) ∘ ⇑T.symm) (T z ∘ ⇑(Equiv.swap i j)) = -(⇑((cut X ε) u) ∘ ⇑T.symm) (T z)
    have : u ((relab (Equiv.swap i j) 1).f z) = -u z := congrArg (· z) (hu i j a b)
    simp [← hT, ca, Rot.dot, this]
  --> this : E * ∫ (x : Fin N → Space), (⇑((cut X ε) u) ∘ ⇑T.symm) x ^ 2 ≤ ∫ (x : Fin N → Space), kinetic (⇑((cut X ε) u) ∘ ⇑T.symm) x + potential x * (⇑((cut X ε) u) ∘ ⇑T.symm) x ^ 2
  obtain ⟨h1, h2⟩ := H (cut X ε u) (cut X ε u ∘ T.symm) (by simp)
  --> h1 : ∫ (x : Fin N → Space), (⇑((cut X ε) u) ∘ ⇑T.symm) x ^ 2 = c * (ip ((cut X ε) u)) ((cut X ε) u)
  --> h2 : ∫ (x : Fin N → Space), kinetic (⇑((cut X ε) u) ∘ ⇑T.symm) x + potential x * (⇑((cut X ε) u) ∘ ⇑T.symm) x ^ 2 = c * (frequency * (1 * ((Ham (-(3 * (↑N - 1) / 2)) (√(2 / (1 * frequency))) ((1 / 1 ^ 2 - 1) / (4 * ↑N))) ((cut X ε) u)) ((cut X ε) u) + 3 / 2 * (ip ((cut X ε) u)) ((cut X ε) u) + (1 - 1) / ↑N * ∑ l, (ip ((av (shiftv N l)) ((cut X ε) u))) ((av (shiftv N l)) ((cut X ε) u))))
  rw [h1, h2, mul_left_comm] at this
  --> this : c * (E * (ip ((cut X ε) u)) ((cut X ε) u)) ≤ c * (frequency * (1 * ((Ham (-(3 * (↑N - 1) / 2)) (√(2 / (1 * frequency))) ((1 / 1 ^ 2 - 1) / (4 * ↑N))) ((cut X ε) u)) ((cut X ε) u) + 3 / 2 * (ip ((cut X ε) u)) ((cut X ε) u) + (1 - 1) / ↑N * ∑ l, (ip ((av (shiftv N l)) ((cut X ε) u))) ((av (shiftv N l)) ((cut X ε) u))))
  replace this := le_of_mul_le_mul_left this c0
  --> this : E * (ip ((cut X ε) u)) ((cut X ε) u) ≤ frequency * …
  simp only [Ham_apply, one_mul, one_pow, div_one, sub_self, zero_div] at this neg
  --> this : … ≤ frequency * ((num ((cut X ε) u)) ((cut X ε) u) - -(3 * (↑N - 1) / 2) * (ip ((cut X ε) u)) ((cut X ε) u) + √(2 / frequency) * (Vt ((cut X ε) u)) ((cut X ε) u) + 0 * (Rt ((cut X ε) u)) ((cut X ε) u) + … + 0 * …)
  --> neg : (num ((cut X ε) u)) ((cut X ε) u) - e * (ip ((cut X ε) u)) ((cut X ε) u) + √(2 / frequency) * (Vt ((cut X ε) u)) ((cut X ε) u) + 0 * (Rt ((cut X ε) u)) ((cut X ε) u) < 0
  linarith [mul_le_mul_of_nonneg_right hE (ip_nonneg (cut X ε u)), mul_neg_of_pos_of_neg hω neg]

end HP
end

/-! # Integrals of correlated Gaussians, for the multipliers of four electrons -/
noncomputable section
namespace HP
open MeasureTheory SchwartzMap Finset Function Real Filter Topology

abbrev V3 := Fin 3 → ℝ

/-- A symmetric matrix, with entries 00, 11, 22, 01, 02, 12. -/
structure S3 where
  (a b c d e f : ℝ)

namespace S3
def q (A : S3) (u v : V3) : ℝ := A.a * (u 0 * v 0) + A.b * (u 1 * v 1) + A.c * (u 2 * v 2) +
  A.d * (u 0 * v 1 + u 1 * v 0) + A.e * (u 0 * v 2 + u 2 * v 0) + A.f * (u 1 * v 2 + u 2 * v 1)
def adj (A : S3) : S3 := ⟨A.b * A.c - A.f * A.f, A.a * A.c - A.e * A.e, A.a * A.b - A.d * A.d,
  A.e * A.f - A.d * A.c, A.d * A.f - A.e * A.b, A.d * A.e - A.f * A.a⟩
def det (A : S3) : ℝ := A.a * A.adj.a + A.d * A.adj.d + A.e * A.adj.e
def line (A B : S3) (t : ℝ) : S3 := ⟨A.a + t * B.a, A.b + t * B.b, A.c + t * B.c, A.d + t * B.d, A.e + t * B.e, A.f + t * B.f⟩
def plus (A B : S3) : S3 := ⟨A.a + B.a, A.b + B.b, A.c + B.c, A.d + B.d, A.e + B.e, A.f + B.f⟩
def tr (A B : S3) : ℝ := A.a * B.a + A.b * B.b + A.c * B.c + 2 * (A.d * B.d + A.e * B.e + A.f * B.f)
def mixed (A B : S3) : S3 := ⟨A.b * B.c + B.b * A.c - 2 * A.f * B.f, A.a * B.c + B.a * A.c - 2 * A.e * B.e, A.a * B.b + B.a * A.b - 2 * A.d * B.d,
  A.e * B.f + B.e * A.f - A.d * B.c - B.d * A.c, A.d * B.f + B.d * A.f - A.e * B.b - B.e * A.b, A.d * B.e + B.d * A.e - A.f * B.a - B.f * A.a⟩
def mv (A : S3) (v : V3) : V3 := ![A.a * v 0 + A.d * v 1 + A.e * v 2, A.d * v 0 + A.b * v 1 + A.f * v 2, A.e * v 0 + A.f * v 1 + A.c * v 2]
def one : S3 := ⟨1, 1, 1, 0, 0, 0⟩
def outer (v : V3) : S3 := ⟨v 0 * v 0, v 1 * v 1, v 2 * v 2, v 0 * v 1, v 0 * v 2, v 1 * v 2⟩
def Pos (A : S3) : Prop := 0 < A.a ∧ 0 < A.adj.c ∧ 0 < A.det

@[simp] lemma line_zero (A B : S3) : A.line B 0 = A := by simp [line]
lemma q_line (A B : S3) (t : ℝ) (u v : V3) : (A.line B t).q u v = A.q u v + t * B.q u v := by simp only [q, line]; ring

variable {A B : S3}
lemma Pos.chol (h : A.Pos) : ∃ L : S3, L.a * L.b * L.c = √A.det ∧
    ∀ v, A.q v v = (L.a * v 0 + L.d * v 1 + L.e * v 2) ^ 2 + (L.b * v 1 + L.f * v 2) ^ 2 + (L.c * v 2) ^ 2 := by
  obtain ⟨h1, h2, h3⟩ := h
  --> h1 : 0 < A.a;  h2 : 0 < A.adj.c;  h3 : 0 < A.det
  refine ⟨⟨√A.a, √A.adj.c / √A.a, √A.det / √A.adj.c, √A.a * (A.d / A.a), √A.a * (A.e / A.a), √A.adj.c / √A.a * (-A.adj.f / A.adj.c)⟩,
    by field_simp, fun v => ?_⟩
  --> v : V3  ⊢ (long)
  simp only [mul_assoc, ← mul_add, mul_pow, div_pow, sq_sqrt h1.le, sq_sqrt h2.le, sq_sqrt h3.le]
  --> ⊢ A.q v v = A.a * (v 0 + A.d / A.a * v 1 + A.e / A.a * v 2) ^ 2 + A.adj.c / A.a * (v 1 + -A.adj.f / A.adj.c * v 2) ^ 2 + A.det / A.adj.c * v 2 ^ 2
  field_simp; simp only [q, det, adj]; ring

lemma Pos.nonneg (h : A.Pos) (v : V3) : 0 ≤ A.q v v := by obtain ⟨L, -, e⟩ := h.chol; rw [e]; /-> L : S3;  e : ∀ (v : V3), A.q v v = (L.a * v 0 + L.d * v 1 + L.e * v 2) ^ 2 + (L.b * v 1 + L.f * v 2) ^ 2 + (L.c * v 2) ^ 2  ⊢ 0 ≤ (L.a * v 0 + L.d * v 1 + L.e * v 2) ^ 2 + (L.b * v 1 + L.f * v 2) ^ 2 + (L.c * v 2) ^ 2 -/ positivity

lemma Pos.near (h : A.Pos) (B : S3) : ∀ᶠ t in 𝓝 0, (A.line B t).Pos := by
  have k : ∀ F : S3 → ℝ, 0 < F A → Continuous (fun t => F (A.line B t)) → ∀ᶠ t in 𝓝 0, 0 < F (A.line B t) :=
    fun F p c => (c.tendsto 0).eventually_const_lt (by simpa using p)
  refine (k (·.a) h.1 ?_).and ((k (·.adj.c) h.2.1 ?_).and (k det h.2.2 ?_)) <;> simp only [det, adj, line] <;> fun_prop

lemma pos_iff : A.Pos ↔ ∃ ε > 0, ∀ v : V3, ε * (v 0 ^ 2 + v 1 ^ 2 + v 2 ^ 2) ≤ A.q v v := by
  constructor
  --> ⊢ A.Pos → ∃ ε > 0, ∀ (v : V3), ε * (v 0 ^ 2 + v 1 ^ 2 + v 2 ^ 2) ≤ A.q v v
  · intro h
    --> h : A.Pos
    obtain ⟨t, t0, p⟩ := (h.near one).exists_lt
    --> t : ℝ;  t0 : t < 0;  p : (A.line one t).Pos
    refine ⟨-t, by linarith, fun v => ?_⟩
    --> v : V3  ⊢ -t * (v 0 ^ 2 + v 1 ^ 2 + v 2 ^ 2) ≤ A.q v v
    have := p.nonneg v; rw [q_line, q.eq_1 one] at this; simp only [one] at this; /-> this : 0 ≤ A.q v v + t * (1 * (v 0 * v 0) + 1 * (v 1 * v 1) + 1 * (v 2 * v 2) + 0 * (v 0 * v 1 + v 1 * v 0) + 0 * (v 0 * v 2 + v 2 * v 0) + 0 * (v 1 * v 2 + v 2 * v 1)) -/ linarith
  --> ⊢ (∃ ε > 0, ∀ (v : V3), ε * (v 0 ^ 2 + v 1 ^ 2 + v 2 ^ 2) ≤ A.q v v) → A.Pos
  · rintro ⟨ε, ε0, h⟩
    --> ε : ℝ;  ε0 : ε > 0;  h : ∀ (v : V3), ε * (v 0 ^ 2 + v 1 ^ 2 + v 2 ^ 2) ≤ A.q v v
    have k : ∀ x y z : ℝ, 0 < x ^ 2 + y ^ 2 + z ^ 2 → 0 < A.q ![x, y, z] ![x, y, z] := fun x y z p => (mul_pos ε0 p).trans_le (h ![x, y, z])
    have h1 : 0 < A.a := by simpa [q] using k 1 0 0 (by norm_num)
    have h2 : 0 < A.adj.c := pos_of_mul_pos_right ((k (-A.d) A.a 0 (by positivity)).trans_eq (by simp [q, adj]; ring)) h1.le
    exact ⟨h1, h2, pos_of_mul_pos_right ((k A.adj.e A.adj.f A.adj.c (by positivity)).trans_eq (by simp [q, det, adj]; ring)) h2.le⟩

lemma Pos.line (h : A.Pos) (hB : ∀ v, 0 ≤ B.q v v) {t : ℝ} (t0 : 0 ≤ t) : (A.line B t).Pos := by
  obtain ⟨ε, ε0, h⟩ := pos_iff.1 h
  --> ε : ℝ;  ε0 : ε > 0;  h : ∀ (v : V3), ε * (v 0 ^ 2 + v 1 ^ 2 + v 2 ^ 2) ≤ A.q v v
  exact pos_iff.2 ⟨ε, ε0, fun v => by rw [q_line]; /-> v : V3  ⊢ ε * (v 0 ^ 2 + v 1 ^ 2 + v 2 ^ 2) ≤ A.q v v + t * B.q v v -/ linarith [h v, mul_nonneg t0 (hB v)]⟩

lemma Pos.plus (h : A.Pos) (hB : B.Pos) : (A.plus B).Pos := by simpa [S3.line, S3.plus] using h.line hB.nonneg zero_le_one

lemma Pos.minor (h : A.Pos) {v : V3} (hv : v ≠ 0) : 0 < A.adj.q v v := by
  obtain ⟨ε, ε0, k⟩ := pos_iff.1 h
  --> ε : ℝ;  ε0 : ε > 0;  k : ∀ (v : V3), ε * (v 0 ^ 2 + v 1 ^ 2 + v 2 ^ 2) ≤ A.q v v
  refine pos_of_mul_pos_right (((mul_pos ε0 ?_).trans_le (k (A.adj.mv v))).trans_eq (by simp [q, mv, det, adj]; ring)) h.2.2.le
  --> ⊢ 0 < A.adj.mv v 0 ^ 2 + A.adj.mv v 1 ^ 2 + A.adj.mv v 2 ^ 2
  by_contra! z
  --> z : A.adj.mv v 0 ^ 2 + A.adj.mv v 1 ^ 2 + A.adj.mv v 2 ^ 2 ≤ 0  ⊢ False
  have e : A.det • v = A.mv (A.adj.mv v) := by ext i; /-> i : Fin 3  ⊢ (A.det • v) i = A.mv (A.adj.mv v) i -/ fin_cases i <;> simp [mv, det, adj] <;> ring
  generalize A.adj.mv v = u at z e
  --> u : V3;  z : u 0 ^ 2 + u 1 ^ 2 + u 2 ^ 2 ≤ 0;  e : A.det • v = A.mv u
  have : u 0 = 0 ∧ u 1 = 0 ∧ u 2 = 0 := by
    refine ⟨?_, ?_, ?_⟩ <;> rw [← sq_nonpos_iff] <;> linarith [sq_nonneg (u 0), sq_nonneg (u 1), sq_nonneg (u 2)]
  exact smul_ne_zero h.2.2.ne' hv (by rw [e]; /-> ⊢ A.mv u = 0 -/ simp [mv, this])
end S3

/-- Jacobi coordinates, along the axis `k`. -/
def jac (x : Conf 4) (k : Fin 3) : V3 :=
  ![(x (0, k) + x (1, k) - x (2, k) - x (3, k)) / 2, (x (0, k) - x (1, k) + x (2, k) - x (3, k)) / 2, (x (0, k) - x (1, k) - x (2, k) + x (3, k)) / 2]
def cen (x : Conf 4) (k : Fin 3) : ℝ := (x (0, k) + x (1, k) + x (2, k) + x (3, k)) / 2
def Qf (A : S3) (x y : Conf 4) : ℝ := ∑ k, A.q (jac x k) (jac y k)
def Cf (x y : Conf 4) : ℝ := ∑ k, cen x k * cen y k
def trip (w u v : V3) : ℝ := w 0 * (u 1 * v 2 - u 2 * v 1) + w 1 * (u 2 * v 0 - u 0 * v 2) + w 2 * (u 0 * v 1 - u 1 * v 0)
def nn (w : V3) (x y : Conf 4) : ℝ := trip w (jac x 0) (jac y 1)

@[fun_prop] lemma tg_jac (k a : Fin 3) : HasTemperateGrowth fun x => jac x k a := by fin_cases a <;> simp [jac] <;> fun_prop
@[fun_prop] lemma tg_Qf (A : S3) : HasTemperateGrowth fun x => Qf A x x := by unfold Qf S3.q; /-> ⊢ HasTemperateGrowth fun x => ∑ k, (A.a * (jac x k 0 * jac x k 0) + A.b * (jac x k 1 * jac x k 1) + A.c * (jac x k 2 * jac x k 2) + A.d * (jac x k 0 * jac x k 1 + jac x k 1 * jac x k 0) + A.e * (jac x k 0 * jac x k 2 + jac x k 2 * jac x k 0) + A.f * (jac x k 1 * jac x k 2 + jac x k 2 * jac x k 1)) -/ fun_prop
@[fun_prop] lemma tg_Cf : HasTemperateGrowth fun x => Cf x x := by unfold Cf cen; /-> ⊢ HasTemperateGrowth fun x => ∑ k, (x (0, k) + x (1, k) + x (2, k) + x (3, k)) / 2 * ((x (0, k) + x (1, k) + x (2, k) + x (3, k)) / 2) -/ fun_prop
@[fun_prop] lemma tg_nn (w : V3) : HasTemperateGrowth fun x => nn w x x := by unfold nn trip; /-> ⊢ HasTemperateGrowth fun x => w 0 * (jac x 0 1 * jac x 1 2 - jac x 0 2 * jac x 1 1) + w 1 * (jac x 0 2 * jac x 1 0 - jac x 0 0 * jac x 1 2) + w 2 * (jac x 0 0 * jac x 1 1 - jac x 0 1 * jac x 1 0) -/ fun_prop

lemma jac_line (x v : Conf 4) (t : ℝ) (k a : Fin 3) : jac (x + t • v) k a = jac x k a + t * jac v k a := by
  fin_cases a <;> simp [jac] <;> ring
lemma Qf_line (A : S3) (x v : Conf 4) (t : ℝ) : Qf A (x + t • v) (x + t • v) = Qf A x x + 2 * Qf A x v * t + Qf A v v * t ^ 2 := by
  simp only [Qf, Fin.sum_univ_three, S3.q, jac_line]; ring
lemma Cf_line (x v : Conf 4) (t : ℝ) : Cf (x + t • v) (x + t • v) = Cf x x + 2 * Cf x v * t + Cf v v * t ^ 2 := by
  simp [Cf, Fin.sum_univ_three, cen]; ring
lemma sq_jac (x : Conf 4) : ∑ p, x p ^ 2 = Qf .one x x + Cf x x := by
  simp [Fintype.sum_prod_type, Fin.sum_univ_three, Fin.sum_univ_four, Qf, Cf, S3.q, S3.one, jac, cen]; ring

lemma poly_deriv {F : ℝ → ℝ} (b c d : ℝ) (h : ∀ t, F t = F 0 + b * t + c * t ^ 2 + d * t ^ 3) : HasDerivAt F b 0 := by
  refine ((((((hasDerivAt_id' (0 : ℝ)).const_mul b).const_add (F 0)).fun_add ((hasDerivAt_pow 2 0).const_mul c)).fun_add
    ((hasDerivAt_pow 3 0).const_mul d)).congr_of_eventuallyEq (.of_forall h)).congr_deriv (by simp)

def gs (A : S3) (c : ℝ) (p : Conf 4 → ℝ) : State 4 := toS fun x => p x * exp (-(Qf A x x + c * Cf x x) / 2)

lemma gs_apply {A : S3} (h : A.Pos) {c : ℝ} (c0 : 0 < c) {p : Conf 4 → ℝ} (hp : HasTemperateGrowth p) (x : Conf 4) :
    gs A c p x = p x * exp (-(Qf A x x + c * Cf x x) / 2) := by
  obtain ⟨ε, ε0, h⟩ := S3.pos_iff.1 h
  --> ε : ℝ;  ε0 : ε > 0;  h : ∀ (v : V3), ε * (v 0 ^ 2 + v 1 ^ 2 + v 2 ^ 2) ≤ A.q v v
  refine toS_gauss hp (tg_div ((tg_Qf A).add ((HasTemperateGrowth.const c).mul tg_Cf)).neg 2) (ε := min ε c / 2) (by positivity) (fun x => ?_) x
  --> ⊢ (-((fun x => Qf A x x) + (fun x => c) * fun x => Cf x x)) x / 2 ≤ -(min ε c / 2) * ‖x‖ ^ 2
  have a : 0 ≤ Qf .one x x := sum_nonneg fun k _ => by simp [S3.q, S3.one, ← sq]; /-> k : Fin 3;  x✝ : k ∈ univ  ⊢ 0 ≤ jac x k 0 ^ 2 + jac x k 1 ^ 2 + jac x k 2 ^ 2 -/ positivity
  have b : 0 ≤ Cf x x := sum_nonneg fun k _ => mul_self_nonneg _
  have d : ε * Qf .one x x ≤ Qf A x x := by
    rw [Qf, mul_sum]; /-> ⊢ ∑ i, ε * S3.one.q (jac x i) (jac x i) ≤ Qf A x x -/ exact sum_le_sum fun k _ => le_of_eq_of_le (by simp [S3.q, S3.one, sq]) (h _)
  have e := (norm_sq_le x).trans_eq (sq_jac x)
  --> e : ‖x‖ ^ 2 ≤ Qf S3.one x x + Cf x x
  show -(Qf A x x + c * Cf x x) / 2 ≤ _
  --> ⊢ -(Qf A x x + c * Cf x x) / 2 ≤ -(min ε c / 2) * ‖x‖ ^ 2
  linarith [mul_le_mul_of_nonneg_left e (lt_min ε0 c0).le, mul_le_mul_of_nonneg_right (min_le_left ε c) a, mul_le_mul_of_nonneg_right (min_le_right ε c) b]

lemma gs_Dv {A : S3} (h : A.Pos) {c : ℝ} (c0 : 0 < c) {p : Conf 4 → ℝ} (hp : HasTemperateGrowth p) (v x : Conf 4) {d : ℝ}
    (hd : HasDerivAt (fun t : ℝ => p (x + t • v)) d 0) :
    Dv v (gs A c p) x = (d - p x * (Qf A x v + c * Cf x v)) * exp (-(Qf A x x + c * Cf x x) / 2) := by
  apply Dv_eq; simp only [gs_apply h c0 hp]
  --> ⊢ HasDerivAt (fun t => p (x + t • v) * rexp (-(Qf A (x + t • v) (x + t • v) + c * Cf (x + t • v) (x + t • v)) / 2)) ((d - p x * (Qf A x v + c * Cf x v)) * rexp (-(Qf A x x + c * Cf x x) / 2)) 0
  refine (hd.fun_mul (poly_deriv (-(Qf A x v + c * Cf x v)) (-(Qf A v v + c * Cf v v) / 2) 0 fun t => ?_).exp).congr_deriv ?_
  --> t : ℝ
  --> ⊢ … / 2 = -(Qf A (x + 0 • v) (x + 0 • v) + c * Cf (x + 0 • v) (x + 0 • v)) / 2 + -(Qf A x v + c * Cf x v) * t + -(Qf A v v + c * Cf v v) / 2 * t ^ 2 + 0 * t ^ 3
  · simp only [Qf_line, Cf_line]; /-> ⊢ -(Qf A x x + 2 * Qf A x v * t + Qf A v v * t ^ 2 + c * (Cf x x + 2 * Cf x v * t + Cf v v * t ^ 2)) / 2 = -(Qf A x x + 2 * Qf A x v * 0 + Qf A v v * 0 ^ 2 + c * (Cf x x + 2 * Cf x v * 0 + Cf v v * 0 ^ 2)) / 2 + -(Qf A x v + c * Cf x v) * t + … + 0 * t ^ 3 -/ ring
  --> ⊢ d * rexp (-(Qf A (x + 0 • v) (x + 0 • v) + c * Cf (x + 0 • v) (x + 0 • v)) / 2) + p (x + 0 • v) * (rexp (-(Qf A (x + 0 • v) (x + 0 • v) + c * Cf (x + 0 • v) (x + 0 • v)) / 2) * -(Qf A x v + c * Cf x v)) = (d - p x * (Qf A x v + c * Cf x v)) * rexp (-(Qf A x x + c * Cf x x) / 2)
  · simp only [zero_smul, add_zero]; /-> ⊢ d * rexp (-(Qf A x x + c * Cf x x) / 2) + p x * (rexp (-(Qf A x x + c * Cf x x) / 2) * -(Qf A x v + c * Cf x v)) = … -/ ring

def Gs (A : S3) (x : Conf 4) : ℝ := exp (-(Qf A x x + 1 * Cf x x) / 2)
def Zc : ℝ := 2 * ∫ x : Conf 4, exp (-(∑ p, x p ^ 2) / 2)

lemma Gs_line (A B : S3) (t : ℝ) (x : Conf 4) : Gs (A.line B t) x = Gs A x * exp (t * (-Qf B x x / 2)) := by
  simp only [Gs, ← exp_add, Qf, S3.q_line, Fin.sum_univ_three]; congr 1; /-> ⊢ -(A.q (jac x 0) (jac x 0) + t * B.q (jac x 0) (jac x 0) + (A.q (jac x 1) (jac x 1) + t * B.q (jac x 1) (jac x 1)) + (A.q (jac x 2) (jac x 2) + t * B.q (jac x 2) (jac x 2)) + 1 * Cf x x) / 2 = -(A.q (jac x 0) (jac x 0) + A.q (jac x 1) (jac x 1) + A.q (jac x 2) (jac x 2) + 1 * Cf x x) / 2 + t * (-(B.q (jac x 0) (jac x 0) + B.q (jac x 1) (jac x 1) + B.q (jac x 2) (jac x 2)) / 2) -/ ring

lemma Gs_integrable {A : S3} (h : A.Pos) {p : Conf 4 → ℝ} (hp : HasTemperateGrowth p) : Integrable fun x => p x * Gs A x :=
  (gs A 1 p).integrable.congr (.of_forall (gs_apply h one_pos hp))

lemma Zc_pos : 0 < Zc := by
  refine mul_pos two_pos (integral_exp_pos ?_)
  --> ⊢ Integrable (fun x => rexp ((-∑ p, x p ^ 2) / 2)) volume
  simpa only [one_mul, Gs, sq_jac] using Gs_integrable (A := .one) (by simp [S3.Pos, S3.one, S3.det, S3.adj]) (.const 1)

def Jz : Fin 3 → Fin 4 → ℤ := ![![1, 1, -1, -1], ![1, -1, 1, -1], ![1, -1, -1, 1]]

lemma Gs_int {A : S3} (h : A.Pos) : HasInt (Gs A) (Zc / 2 / √A.det ^ 3) := by
  refine ⟨by simpa using Gs_integrable h (.const 1), ?_⟩
  --> ⊢ ∫ (x : Ix 4 → ℝ), Gs A x = Zc / 2 / √A.det ^ 3
  obtain ⟨L, d, e⟩ := h.chol
  --> L : S3;  d : L.a * L.b * L.c = √A.det
  --> e : ∀ (v : V3), A.q v v = (L.a * v 0 + L.d * v 1 + L.e * v 2) ^ 2 + (L.b * v 1 + L.f * v 2) ^ 2 + (L.c * v 2) ^ 2
  have D := h.2.2
  --> D : 0 < A.det
  let H : Matrix (Fin 4) (Fin 4) ℝ := !![1/2, 1/2, -1/2, -1/2; 1/2, -1/2, 1/2, -1/2; 1/2, -1/2, -1/2, 1/2; 1/2, 1/2, 1/2, 1/2]
  let U : Matrix (Fin 4) (Fin 4) ℝ := !![L.a, L.d, L.e, 0; 0, L.b, L.f, 0; 0, 0, L.c, 0; 0, 0, 0, 1]
  let M : Matrix (Ix 4) (Ix 4) ℝ := Matrix.kroneckerMap (· * ·) (U * H) 1
  have dH : |H.det| = 1 := by simp [H, Matrix.det_succ_row_zero, Fin.sum_univ_succ, Fin.succAbove]; /-> ⊢ |2⁻¹ * (-1 / 2 * (-1 / 2 * 2⁻¹ + -(2⁻¹ * 2⁻¹)) + -(2⁻¹ * (-1 / 2 * 2⁻¹ + -(2⁻¹ * 2⁻¹)))) + (-(2⁻¹ * (2⁻¹ * (-1 / 2 * 2⁻¹ + -(2⁻¹ * 2⁻¹)) + -1 / 2 * (2⁻¹ * 2⁻¹ + -(-1 / 2 * 2⁻¹)))) + (-1 / 2 * (2⁻¹ * (-1 / 2 * 2⁻¹ + -(2⁻¹ * 2⁻¹)) + -1 / 2 * (2⁻¹ * 2⁻¹ + -(-1 / 2 * 2⁻¹))) + (-1) ^ 3 * (-1 / 2) * (-(-1 / 2 * (2⁻¹ * 2⁻¹ + -(-1 / 2 * 2⁻¹))) + 2⁻¹ * (2⁻¹ * 2⁻¹ + -(-1 / 2 * 2⁻¹)))))| = 1 -/ norm_num
  have dU : U.det = √A.det := by rw [← d]; simp [U, Matrix.det_succ_column_zero, Fin.sum_univ_succ, Fin.succAbove]; /-> ⊢ L.a * (L.b * L.c) = L.a * L.b * L.c -/ ring
  have dM : |M.det| = √A.det ^ 3 := by simp [M, Matrix.det_kronecker, dH, dU, abs_of_nonneg (sqrt_nonneg _)]
  have := integral_map (μ := volume) (φ := Matrix.toLin' M) (LinearMap.continuous_on_pi _).aemeasurable
    (f := fun x : Conf 4 => exp (-(∑ p, x p ^ 2) / 2)) (Continuous.aestronglyMeasurable (by fun_prop))
  --> this : ∫ (y : Ix 4 → ℝ), rexp ((-∑ p, y p ^ 2) / 2) ∂Measure.map (⇑(Matrix.toLin' M)) volume = ∫ (x : Ix 4 → ℝ), rexp ((-∑ p, (Matrix.toLin' M) x p ^ 2) / 2)
  rw [Real.map_matrix_volume_pi_eq_smul_volume_pi (abs_pos.1 (by rw [dM]; positivity)), integral_smul_measure,
    ENNReal.toReal_ofReal (abs_nonneg _), abs_inv, dM] at this
  --> this : (√A.det ^ 3)⁻¹ • ∫ (x : Ix 4 → ℝ), rexp ((-∑ p, x p ^ 2) / 2) ∂volume = …
  refine Eq.trans ?_ (this.symm.trans (by rw [Zc, smul_eq_mul]; /-> ⊢ (√A.det ^ 3)⁻¹ * ∫ (x : Ix 4 → ℝ), rexp ((-∑ p, x p ^ 2) / 2) ∂volume = (2 * ∫ (x : Conf 4), rexp ((-∑ p, x p ^ 2) / 2)) / 2 / √A.det ^ 3 -/ ring))
  --> ⊢ ∫ (x : Ix 4 → ℝ), Gs A x = ∫ (x : Ix 4 → ℝ), rexp ((-∑ p, (Matrix.toLin' M) x p ^ 2) / 2)
  congr 1; ext x; rw [Gs, one_mul, Qf, Cf, ← sum_add_distrib, Fintype.sum_prod_type_right]; congr 4; ext k
  --> x : Ix 4 → ℝ;  k : Fin 3
  --> ⊢ A.q (jac x k) (jac x k) + cen x k * cen x k = ∑ x_1, (Matrix.toLin' M) x (x_1, k) ^ 2
  have : ∀ i, Matrix.toLin' M x (i, k) = ∑ j, (U * H) i j * x (j, k) := fun i => by
    --> i : Fin 4  ⊢ (Matrix.toLin' M) x (i, k) = ∑ j, (U * H) i j * x (j, k)
    simp [M, Matrix.mulVec, dotProduct, Fintype.sum_prod_type, Matrix.one_apply]
  simp only [this, e]; simp [Matrix.mul_apply, Fin.sum_univ_four, U, H, jac, cen]; ring

/-- Gaussian integration by parts. -/
lemma stein {A : S3} (h : A.Pos) (k a : Fin 3) : ∃ v : Conf 4, (∀ l b, jac v l b = if l = k then A.adj.mv (Pi.single a 1) b / A.det else 0) ∧
    ∀ (p d : Conf 4 → ℝ) (I : ℝ), HasTemperateGrowth p → HasInt (fun x => d x * Gs A x) I →
      (∀ x, HasDerivAt (fun t : ℝ => p (x + t • v)) (d x) 0) → HasInt (fun x => jac x k a * p x * Gs A x) I := by
  have D := h.2.2
  --> D : 0 < A.det
  obtain ⟨v, hv, hc⟩ : ∃ v : Conf 4, (∀ l b, jac v l b = if l = k then A.adj.mv (Pi.single a 1) b / A.det else 0) ∧ ∀ l, cen v l = 0 := by
    suffices ∀ y : Fin 3 → V3, ∃ v : Conf 4, (∀ l b, jac v l b = y l b) ∧ ∀ l, cen v l = 0 from this _
    --> ⊢ ∀ (y : Fin 3 → V3), ∃ v, (∀ (l b : Fin 3), jac v l b = y l b) ∧ ∀ (l : Fin 3), cen v l = 0
    refine fun y => ⟨fun p => ∑ b, Jz b p.1 * y p.2 b / 2, fun l b => ?_, fun l => ?_⟩
    --> y : Fin 3 → V3;  l b : Fin 3  ⊢ jac (fun p => ∑ b, ↑(Jz b p.1) * y p.2 b / 2) l b = y l b
    · fin_cases b <;> simp [jac, Jz, Fin.sum_univ_three] <;> ring
    --> y : Fin 3 → V3;  l : Fin 3  ⊢ cen (fun p => ∑ b, ↑(Jz b p.1) * y p.2 b / 2) l = 0
    · simp [cen, Jz, Fin.sum_univ_three]; /-> ⊢ y l 0 / 2 + y l 1 / 2 + y l 2 / 2 + (y l 0 / 2 + -y l 1 / 2 + -y l 2 / 2) + (-y l 0 / 2 + y l 1 / 2 + -y l 2 / 2) + (-y l 0 / 2 + -y l 1 / 2 + y l 2 / 2) = 0 -/ ring
  refine ⟨v, hv, fun p d I hp hI hd => ?_⟩
  --> p d : Conf 4 → ℝ;  I : ℝ;  hp : HasTemperateGrowth p;  hI : HasInt (fun x => d x * Gs A x) I
  --> hd : ∀ (x : Conf 4), HasDerivAt (fun t => p (x + t • v)) (d x) 0
  have := hI.add (HasInt.mul ⟨SchwartzMap.integrable _, int_Dv v (gs A 1 p)⟩ (-1))
  --> this : HasInt (fun x => d x * Gs A x + -1 * ((Dv v) (gs A 1 p)) x) (I + -1 * 0)
  rw [mul_zero, add_zero] at this
  --> this : HasInt (fun x => d x * Gs A x + -1 * ((Dv v) (gs A 1 p)) x) I
  refine this.congr fun x => ?_
  --> x : Ix 4 → ℝ  ⊢ d x * Gs A x + -1 * ((Dv v) (gs A 1 p)) x = jac x k a * p x * Gs A x
  have e : Qf A x v = jac x k a := by
    rw [Qf, Fintype.sum_eq_single k fun l n => by simp [S3.q, hv, n]]
    --> ⊢ A.q (jac x k) (jac v k) = jac x k a
    simp only [S3.q, hv, if_true]; field_simp; fin_cases a <;> simp [S3.mv, S3.det, S3.adj] <;> ring
  rw [gs_Dv h one_pos hp v x (hd x), ← Gs, e]; simp [Cf, hc]; /-> ⊢ d x * Gs A x + -((d x - p x * jac x k a) * Gs A x) = jac x k a * p x * Gs A x -/ ring

lemma jac_deriv (x v : Conf 4) (k a : Fin 3) : HasDerivAt (fun t : ℝ => jac (x + t • v) k a) (jac v k a) 0 :=
  poly_deriv _ 0 0 fun t => by simp only [jac_line]; /-> ⊢ jac x k a + t * jac v k a = jac x k a + 0 * jac v k a + jac v k a * t + 0 * t ^ 2 + 0 * t ^ 3 -/ ring

def dens (A : S3) (w z : V3) (x : Conf 4) : ℝ := nn w x x * nn z x x * Gs A x

lemma dens_int {A : S3} (h : A.Pos) (w z : V3) : HasInt (dens A w z) (Zc * (A.q w z / (A.det * A.det * √A.det))) := by
  have D := h.2.2
  --> D : 0 < A.det
  obtain ⟨c, hc⟩ : ∃ c : Fin 3 → V3, ∀ a b, A.adj.mv (Pi.single a 1) b / A.det = c a b := ⟨_, fun _ _ => rfl⟩
  have two : ∀ a b, HasInt (fun x => jac x 1 a * jac x 1 b * Gs A x) (c a b * (Zc / 2 / √A.det ^ 3)) := fun a b => by
    --> a b : Fin 3  ⊢ HasInt (fun x => jac x 1 a * jac x 1 b * Gs A x) (c a b * (Zc / 2 / √A.det ^ 3))
    obtain ⟨v, hv, H⟩ := stein h 1 a
    --> v : Conf 4;  hv : ∀ (l b : Fin 3), jac v l b = if l = 1 then A.adj.mv (Pi.single a 1) b / A.det else 0
    --> H : ∀ (p d : Conf 4 → ℝ) (I : ℝ), HasTemperateGrowth p → HasInt (fun x => d x * Gs A x) I → (∀ (x : Conf 4), HasDerivAt (fun t => p (x + t • v)) (d x) 0) → HasInt (fun x => jac x 1 a * p x * Gs A x) I
    exact H _ _ _ (tg_jac 1 b) ((Gs_int h).mul _) fun x => (jac_deriv x v 1 b).congr_deriv (by simp [hv, hc])
  have four : ∀ a b a' b', HasInt (fun x => jac x 0 a * (jac x 0 a' * (jac x 1 b * jac x 1 b')) * Gs A x)
      (c a a' * (c b b' * (Zc / 2 / √A.det ^ 3))) := fun a b a' b' => by
    --> a b a' b' : Fin 3
    --> ⊢ HasInt (fun x => jac x 0 a * (jac x 0 a' * (jac x 1 b * jac x 1 b')) * Gs A x) (c a a' * (c b b' * (Zc / 2 / √A.det ^ 3)))
    obtain ⟨v, hv, H⟩ := stein h 0 a
    --> v : Conf 4;  hv : ∀ (l b : Fin 3), jac v l b = if l = 0 then A.adj.mv (Pi.single a 1) b / A.det else 0
    --> H : ∀ (p d : Conf 4 → ℝ) (I : ℝ), HasTemperateGrowth p → HasInt (fun x => d x * Gs A x) I → (∀ (x : Conf 4), HasDerivAt (fun t => p (x + t • v)) (d x) 0) → HasInt (fun x => jac x 0 a * p x * Gs A x) I
    exact H _ (fun x => c a a' * (jac x 1 b * jac x 1 b')) _ (by fun_prop) (((two b b').mul _).congr fun x => by ring) fun x =>
      ((jac_deriv x v 0 a').fun_mul ((jac_deriv x v 1 b).fun_mul (jac_deriv x v 1 b'))).congr_deriv (by simp [hv, hc])
  have := HasInt.sum univ fun a _ => HasInt.sum univ fun b _ => (((four (a + 1) (a + 2) (b + 1) (b + 2)).add (four (a + 2) (a + 1) (b + 2) (b + 1))).add
    (((four (a + 1) (a + 2) (b + 2) (b + 1)).add (four (a + 2) (a + 1) (b + 1) (b + 2))).mul (-1))).mul (w a * z b)
  convert this using 1
  --> ⊢ dens A w z = fun x => ∑ i, ∑ i_1, w i * z i_1 * (jac x 0 (i + 1) * (jac x 0 (i_1 + 1) * (jac x 1 (i + 2) * jac x 1 (i_1 + 2))) * Gs A x + jac x 0 (i + 2) * (jac x 0 (i_1 + 2) * (jac x 1 (i + 1) * jac x 1 (i_1 + 1))) * Gs A x + -1 * (jac x 0 (i + 1) * (jac x 0 (i_1 + 2) * (jac x 1 (i + 2) * jac x 1 (i_1 + 1))) * Gs A x + jac x 0 (i + 2) * (jac x 0 (i_1 + 1) * (jac x 1 (i + 1) * jac x 1 (i_1 + 2))) * Gs A x))
  · ext x; simp only [Fin.sum_univ_three, Fin.reduceAdd, dens, nn, trip]; /-> x : Conf 4  ⊢ (long) -/ ring
  --> ⊢ Zc * … = ∑ i, ∑ i_1, w i * z i_1 * (c (i + 1) (i_1 + 1) * (c (i + 2) (i_1 + 2) * (Zc / 2 / √A.det ^ 3)) + c (i + 2) (i_1 + 2) * (c (i + 1) (i_1 + 1) * (Zc / 2 / √A.det ^ 3)) + -1 * (c (i + 1) (i_1 + 2) * (c (i + 2) (i_1 + 1) * (Zc / 2 / √A.det ^ 3)) + c (i + 2) (i_1 + 1) * (c (i + 1) (i_1 + 2) * (Zc / 2 / √A.det ^ 3))))
  · rw [pow_succ, sq_sqrt D.le]
    --> ⊢ … = ∑ i, ∑ i_1, w i * z i_1 * (c (i + 1) (i_1 + 1) * (c (i + 2) (i_1 + 2) * (Zc / 2 / (A.det * √A.det))) + c (i + 2) (i_1 + 2) * (c (i + 1) (i_1 + 1) * (Zc / 2 / (A.det * √A.det))) + -1 * (c (i + 1) (i_1 + 2) * (c (i + 2) (i_1 + 1) * (Zc / 2 / (A.det * √A.det))) + c (i + 2) (i_1 + 1) * (c (i + 1) (i_1 + 2) * (Zc / 2 / (A.det * √A.det)))))
    trans Zc * (A.det * A.q w z) / (A.det ^ 3 * √A.det)
    --> ⊢ Zc * (A.q w z / (A.det * A.det * √A.det)) = Zc * (A.det * A.q w z) / (A.det ^ 3 * √A.det)
    · field_simp
    --> ⊢ Zc * (A.det * A.q w z) / (A.det ^ 3 * √A.det) = …
    rw [show A.det * A.q w z = (A.a * A.adj.a + A.d * A.adj.d + A.e * A.adj.e) * A.q w z from rfl]
    --> ⊢ Zc * ((A.a * A.adj.a + A.d * A.adj.d + A.e * A.adj.e) * A.q w z) / (A.det ^ 3 * √A.det) = …
    simp [Fin.sum_univ_three, ← hc, S3.mv, S3.adj, S3.q]; ring

def kc : ℝ := √(2 / π) / 3

/-- The distance between `i` and `j` is the length of the combination `e` of Jacobi vectors. -/
structure IsPair (i j : Fin 4) (e : V3) : Prop where
  ne : i ≠ j
  nz : e ≠ 0
  sq : ∀ x, dst i j x ^ 2 = Qf (.outer e) x x

lemma dens_dst {A : S3} (h : A.Pos) (w z : V3) {i j : Fin 4} {e : V3} (p : IsPair i j e) :
    HasInt (fun x => (dst i j x)⁻¹ * dens A w z x)
      (Zc * kc * ((2 * A.q w z + w ⬝ᵥ e * z ⬝ᵥ e * A.det / A.adj.q e e) / √(A.adj.q e e) / A.det ^ 2)) ∧
    HasInt (fun x => dst i j x * dens A w z x)
      (Zc * (2 * kc) * ((4 * A.q w z - w ⬝ᵥ e * z ⬝ᵥ e * A.det / A.adj.q e e) * (√(A.adj.q e e) / A.det ^ 3))) := by
  have G := dst_good p.ne
  --> G : Good (dst i j)
  have F : ∀ x, dens A w z x = gs A 1 (fun x => nn w x x * nn z x x) x := fun x => (gs_apply h one_pos ((tg_nn w).mul (tg_nn z)) x).symm
  obtain ⟨d, d0, hd⟩ : ∃ d > 0, A.det = d ^ 2 := ⟨_, sqrt_pos.2 h.2.2, (sq_sqrt h.2.2.le).symm⟩
  obtain ⟨m, m0, hm⟩ : ∃ m > 0, A.adj.q e e = m ^ 2 := ⟨_, sqrt_pos.2 (h.minor p.nz), (sq_sqrt (h.minor p.nz).le).symm⟩
  have o : ∀ u v, (S3.outer e).q u v = u ⬝ᵥ e * v ⬝ᵥ e := fun u v => by simp only [S3.q, S3.outer, dotProduct, Fin.sum_univ_three]; /-> u v : V3  ⊢ e 0 * e 0 * (u 0 * v 0) + e 1 * e 1 * (u 1 * v 1) + e 2 * e 2 * (u 2 * v 2) + e 0 * e 1 * (u 0 * v 1 + u 1 * v 0) + e 0 * e 2 * (u 0 * v 2 + u 2 * v 0) + e 1 * e 2 * (u 1 * v 2 + u 2 * v 1) = (u 0 * e 0 + u 1 * e 1 + u 2 * e 2) * (v 0 * e 0 + v 1 * e 1 + v 2 * e 2) -/ ring
  generalize hy : w ⬝ᵥ e * z ⬝ᵥ e = y
  --> y : ℝ;  hy : w ⬝ᵥ e * z ⬝ᵥ e = y
  --> ⊢ HasInt … (Zc * kc * ((2 * A.q w z + y * A.det / A.adj.q e e) / √(A.adj.q e e) / A.det ^ 2)) ∧ HasInt (fun x => dst i j x * dens A w z x) (Zc * (2 * kc) * ((4 * A.q w z - y * A.det / A.adj.q e e) * (√(A.adj.q e e) / A.det ^ 3)))
  have H : ∀ s > 0, ∫ x, gs A 1 (fun x => nn w x x * nn z x x) x * exp (-s * dst i j x ^ 2 / 2) = ∑ k : Fin 2,
      Zc / d ^ 5 * ![y * d ^ 2 / m ^ 2, A.q w z - y * d ^ 2 / m ^ 2] k * √(1 + (m / d) ^ 2 * s)⁻¹ ^ (2 * k.val + 3) := fun s s0 => by
    --> s : ℝ;  s0 : s > 0
    --> ⊢ ∫ (x : Ix 4 → ℝ), (gs A 1 fun x => nn w x x * nn z x x) x * rexp (-s * dst i j x ^ 2 / 2) = ∑ k, Zc / d ^ 5 * ![y * d ^ 2 / m ^ 2, A.q w z - y * d ^ 2 / m ^ 2] k * √(1 + (m / d) ^ 2 * s)⁻¹ ^ (2 * ↑k + 3)
    rw [((dens_int (h.line (B := .outer e) (fun v => by rw [o]; exact mul_self_nonneg _) s0.le) w z).congr fun x => by
      --> x : Ix 4 → ℝ
      --> ⊢ dens (A.line (S3.outer e) s) w z x = (gs A 1 fun x => nn w x x * nn z x x) x * rexp (-s * dst i j x ^ 2 / 2)
      rw [← F, dens, dens, Gs_line, p.sq, ← mul_assoc]; congr 2; ring).2]
    --> ⊢ Zc * ((A.line (S3.outer e) s).q w z / ((A.line (S3.outer e) s).det * (A.line (S3.outer e) s).det * √(A.line (S3.outer e) s).det)) = …
    obtain ⟨r, r0, hr⟩ : ∃ r > 0, 1 + (m / d) ^ 2 * s = r ^ 2 := ⟨√(1 + (m / d) ^ 2 * s), by positivity, (sq_sqrt (by positivity)).symm⟩
    have hs : s = (r ^ 2 - 1) * d ^ 2 / m ^ 2 := by rw [← hr]; field_simp; /-> ⊢ s * m ^ 2 = d ^ 2 + s * m ^ 2 - d ^ 2 -/ ring
    have : (A.line (.outer e) s).det = (d * r) ^ 2 := by
      trans A.det + s * A.adj.q e e
      --> ⊢ (A.line (S3.outer e) s).det = A.det + s * A.adj.q e e
      · simp only [S3.det, S3.adj, S3.line, S3.outer, S3.q]; ring
      --> ⊢ A.det + s * A.adj.q e e = (d * r) ^ 2
      · rw [hd, hm, hs]; field_simp; /-> ⊢ 1 + (r ^ 2 - 1) = r ^ 2 -/ ring
    rw [this, hr, S3.q_line, o, hy, sqrt_inv, sqrt_sq (by positivity), sqrt_sq r0.le, hs]; simp; field_simp; /-> ⊢ Zc * (A.q w z * m ^ 2 + (r ^ 2 - 1) * d ^ 2 * y) = Zc * (r ^ 2 * d ^ 2 * y + (A.q w z * m ^ 2 - d ^ 2 * y)) -/ ring
  simp only [F]
  --> ⊢ HasInt (fun x => (dst i j x)⁻¹ * (gs A 1 fun x => nn w x x * nn z x x) x) … ∧ HasInt (fun x => dst i j x * (gs A 1 fun x => nn w x x * nn z x x) x) …
  refine ⟨⟨G.inv _, (G.coulomb _ _ _ _ (by positivity) H).trans ?_⟩, G.wt _, (G.linear _ _ _ _ (by positivity) H).trans ?_⟩ <;>
  · rw [hd, hm, sqrt_sq m0.le, kc]; generalize √(2 / π) = k; simp [Jn]; field_simp; ring

/-- Multiplying by a quadratic form is differentiating with respect to the exponent. -/
lemma insert_form {A : S3} (h : A.Pos) (B : S3) {W : Conf 4 → ℝ} {Φ : S3 → ℝ} {d : ℝ}
    (H : ∀ A : S3, A.Pos → HasInt (fun x => W x * Gs A x) (Φ A)) (hd : HasDerivAt (fun t => Φ (A.line B t)) (-d / 2) 0) :
    HasInt (fun x => W x * Qf B x x * Gs A x) d := by
  have := (HasInt.deriv (F := fun x => W x * Gs A x) (b := fun x => -Qf B x x / 2) ((tg_Qf B).1.continuous.neg.div_const 2)
    ((h.near B).mono fun t ht => (H _ ht).congr fun x => by rw [Gs_line, mul_assoc]) hd).mul (-2)
  --> this : HasInt (fun x => -2 * (W x * Gs A x * (-Qf B x x / 2))) (-2 * (-d / 2))
  convert this using 1
  --> ⊢ (fun x => W x * Qf B x x * Gs A x) = fun x => -2 * (W x * Gs A x * (-Qf B x x / 2))
  · ext x; /-> x : Ix 4 → ℝ  ⊢ W x * Qf B x x * Gs A x = -2 * (W x * Gs A x * (-Qf B x x / 2)) -/ ring
  --> ⊢ d = -2 * (-d / 2)
  · ring

lemma det_deriv (A B : S3) : HasDerivAt (fun t => (A.line B t).det) (A.adj.tr B) 0 :=
  poly_deriv _ (B.adj.tr A) B.det fun t => by simp only [S3.det, S3.adj, S3.line, S3.tr]; ring
lemma minor_deriv (A B : S3) (e : V3) : HasDerivAt (fun t => (A.line B t).adj.q e e) ((A.mixed B).q e e) 0 :=
  poly_deriv _ (B.adj.q e e) 0 fun t => by simp only [S3.q, S3.adj, S3.line, S3.mixed]; ring
lemma tr_deriv (A B C : S3) : HasDerivAt (fun t => (A.line C t).adj.tr B) ((A.mixed C).tr B) 0 :=
  poly_deriv _ (C.adj.tr B) 0 fun t => by simp only [S3.tr, S3.adj, S3.line, S3.mixed]; ring
lemma mixed_deriv (A B C : S3) (e : V3) : HasDerivAt (fun t => ((A.line C t).mixed B).q e e) ((C.mixed B).q e e) 0 :=
  poly_deriv _ 0 0 fun t => by simp only [S3.q, S3.line, S3.mixed]; ring

/-- The oscillator, shifted. -/
def Lop (μ : ℝ) : State 4 →ₗ[ℝ] State 4 :=
  mu (fun x => (∑ p, x p ^ 2) / 4 + (μ - 3 / 2)) - ∑ p : Ix 4, Dv (Pi.single p 1) ∘ₗ Dv (Pi.single p 1)

lemma ip_Lop (μ : ℝ) (f g : State 4) : ip f (Lop μ g) = num f g + (μ + 9 / 2) * ip f g := by
  have tg : HasTemperateGrowth fun x : Conf 4 => (∑ p, x p ^ 2) / 4 + (μ - 3 / 2) := by fun_prop
  have a : ∀ f g : State 4, ip f (Lop μ g) = wip (fun x => (∑ p, x p ^ 2) / 4 + (μ - 3 / 2)) f g +
      ∑ p, ip (Dv (Pi.single p 1) f) (Dv (Pi.single p 1) g) := fun f g => by
    --> ⊢ (ip f) ((Lop μ) g) = ((wip fun x => (∑ p, x p ^ 2) / 4 + (μ - 3 / 2)) f) g + ∑ p, (ip ((Dv (Pi.single p 1)) f)) ((Dv (Pi.single p 1)) g)
    simp only [Lop, LinearMap.sub_apply, LinearMap.sum_apply, LinearMap.comp_apply, map_sub, map_sum, ip_Dv _ f, sum_neg_distrib, sub_neg_eq_add]
    --> ⊢ (ip f) ((mu …) g) + ∑ x, (ip ((Dv (Pi.single x 1)) f)) ((Dv (Pi.single x 1)) g) = ((wip fun x => (∑ p, x p ^ 2) / 4 + (μ - 3 / 2)) f) g + …
    congr 1; /-> ⊢ (ip f) ((mu fun x => (∑ p, x p ^ 2) / 4 + (μ - 3 / 2)) g) = ((wip fun x => (∑ p, x p ^ 2) / 4 + (μ - 3 / 2)) f) g -/ exact (ip_has _ _).eq ((Wt.of tg).has _ _) fun x => by rw [mu_apply tg]; /-> x : Ix 4 → ℝ  ⊢ f x * (((∑ p, x p ^ 2) / 4 + (μ - 3 / 2)) * g x) = ((∑ p, x p ^ 2) / 4 + (μ - 3 / 2)) * (f x * g x) -/ ring
  have b : ∀ f : State 4, ip f (Lop μ f) = num f f + (μ + 9 / 2) * ip f f := fun f => by
    --> ⊢ (ip f) ((Lop μ) f) = (num f) f + (μ + 9 / 2) * (ip f) f
    rw [a, (((Wt.of tg).has f f).add (HasInt.sum univ fun p _ => ip_has (Dv (Pi.single p 1) f) (Dv (Pi.single p 1) f))).eq
      ((HasInt.sum univ fun p _ => av_sq (Pi.single p 1) f).add ((ip_has f f).mul (μ - 3 / 2))) fun x => by
        --> x : Ix 4 → ℝ
        --> ⊢ ((∑ p, x p ^ 2) / 4 + (μ - 3 / 2)) * (f x * f x) + ∑ i, ((Dv (Pi.single i 1)) f) x * ((Dv (Pi.single i 1)) f) x = ∑ i, (((Dv (Pi.single i 1)) f) x ^ 2 + (Pi.single i 1 ⬝ᵥ x) ^ 2 / 4 * f x ^ 2) + (μ - 3 / 2) * (f x * f x)
        simp only [single_dotProduct, one_mul, sum_add_distrib, ← sum_mul, ← sum_div, ← sq]; /-> ⊢ ((∑ p, x p ^ 2) / 4 + (μ - 3 / 2)) * f x ^ 2 + ∑ x_1, ((Dv (Pi.single x_1 1)) f) x ^ 2 = ∑ x_1, ((Dv (Pi.single x_1 1)) f) x ^ 2 + (∑ p, x p ^ 2) / 4 * f x ^ 2 + (μ - 3 / 2) * f x ^ 2 -/ ring]
    --> ⊢ ∑ i, ((ip ((av (Pi.single i 1)) f)) ((av (Pi.single i 1)) f) + Pi.single i 1 ⬝ᵥ Pi.single i 1 / 2 * (ip f) f) + (μ - 3 / 2) * (ip f) f = (num f) f + (μ + 9 / 2) * (ip f) f
    simp [sum_add_distrib, num_apply]; /-> ⊢ ∑ x, (ip ((av (Pi.single x 1)) f)) ((av (Pi.single x 1)) f) + 12 * (2⁻¹ * (ip f) f) + (μ - 3 / 2) * (ip f) f = ∑ i, (ip ((an i) f)) ((an i) f) + (μ + 9 / 2) * (ip f) f -/ ring
  have c : ip g (Lop μ f) = ip f (Lop μ g) := by rw [a, a, wip_comm]; /-> ⊢ ((wip fun x => (∑ p, x p ^ 2) / 4 + (μ - 3 / 2)) f) g + ∑ p, (ip ((Dv (Pi.single p 1)) g)) ((Dv (Pi.single p 1)) f) = ((wip fun x => (∑ p, x p ^ 2) / 4 + (μ - 3 / 2)) f) g + ∑ p, (ip ((Dv (Pi.single p 1)) f)) ((Dv (Pi.single p 1)) g) -/ simp only [ip_comm]
  have := b (f + g)
  --> this : (ip (f + g)) ((Lop μ) (f + g)) = (num (f + g)) (f + g) + (μ + 9 / 2) * (ip (f + g)) (f + g)
  simp only [map_add, LinearMap.add_apply, b f, b g, c, num_comm g f, ip_comm g f] at this; /-> this : (num f) f + (μ + 9 / 2) * (ip f) f + (ip f) ((Lop μ) g) + ((ip f) ((Lop μ) g) + ((num g) g + (μ + 9 / 2) * (ip g) g)) = (num f) f + (num f) g + ((num f) g + (num g) g) + (μ + 9 / 2) * ((ip f) f + (ip f) g + ((ip f) g + (ip g) g)) -/ linarith

def prim (A : S3) (w : V3) : State 4 := gs A (1 / 2) fun x => nn w x x

lemma prim_apply {A : S3} (h : A.Pos) (w : V3) (x : Conf 4) : prim A w x = nn w x x * exp (-(Qf A x x + 1 / 2 * Cf x x) / 2) :=
  gs_apply h one_half_pos (tg_nn w) x

def S3.osc (A : S3) : S3 := ⟨1 / 4 - (A.a * A.a + A.d * A.d + A.e * A.e), 1 / 4 - (A.d * A.d + A.b * A.b + A.f * A.f), 1 / 4 - (A.e * A.e + A.f * A.f + A.c * A.c),
  -(A.a * A.d + A.d * A.b + A.e * A.f), -(A.a * A.e + A.d * A.f + A.e * A.c), -(A.d * A.e + A.b * A.f + A.f * A.c)⟩
def S3.rest (A : S3) (μ : ℝ) (w : V3) : V3 := fun a => (5 * (A.a + A.b + A.c) + μ) * w a - 2 * A.mv w a

set_option maxHeartbeats 1000000 in
lemma Lop_prim {A : S3} (h : A.Pos) (μ : ℝ) (w : V3) (x : Conf 4) :
    Lop μ (prim A w) x = (Qf A.osc x x * nn w x x + nn (A.rest μ w) x x) * exp (-(Qf A x x + 1 / 2 * Cf x x) / 2) := by
  have d2 : ∀ v, Dv v (Dv v (prim A w)) x = (2 * nn w v v - 2 * (nn w v x + nn w x v) * (Qf A x v + 1 / 2 * Cf x v) +
      nn w x x * ((Qf A x v + 1 / 2 * Cf x v) ^ 2 - (Qf A v v + 1 / 2 * Cf v v))) * exp (-(Qf A x x + 1 / 2 * Cf x x) / 2) := fun v => by
    --> v : Ix 4 → ℝ
    --> ⊢ ((Dv v) ((Dv v) (prim A w))) x = (2 * nn w v v - 2 * (nn w v x + nn w x v) * (Qf A x v + 1 / 2 * Cf x v) + nn w x x * ((Qf A x v + 1 / 2 * Cf x v) ^ 2 - (Qf A v v + 1 / 2 * Cf v v))) * …
    have n1 : ∀ x, HasDerivAt (fun t : ℝ => nn w (x + t • v) (x + t • v)) (nn w v x + nn w x v) 0 := fun x =>
      poly_deriv _ (nn w v v) 0 fun t => by simp only [nn, trip, jac_line]; /-> t : ℝ  ⊢ (long) -/ ring
    have n2 : HasDerivAt (fun t : ℝ => nn w v (x + t • v) + nn w (x + t • v) v) (2 * nn w v v) 0 :=
      poly_deriv _ 0 0 fun t => by simp only [nn, trip, jac_line]; ring
    have n3 : HasDerivAt (fun t : ℝ => Qf A (x + t • v) v + 1 / 2 * Cf (x + t • v) v) (Qf A v v + 1 / 2 * Cf v v) 0 :=
      poly_deriv _ 0 0 fun t => by simp only [Qf, Cf, S3.q, cen, jac_line, Fin.sum_univ_three, Pi.add_apply, Pi.smul_apply, smul_eq_mul]; ring
    have tg : HasTemperateGrowth fun x => nn w v x + nn w x v - nn w x x * (Qf A x v + 1 / 2 * Cf x v) := by
      unfold nn trip Qf Cf S3.q cen; fun_prop
    rw [show Dv v (prim A w) = gs A (1 / 2) fun x => nn w v x + nn w x v - nn w x x * (Qf A x v + 1 / 2 * Cf x v) by
      ext x; /-> n2 : HasDerivAt (fun t => nn w v (x✝ + t • v) + nn w (x✝ + t • v) v) (2 * nn w v v) 0;  n3 : HasDerivAt (fun t => Qf A (x✝ + t • v) v + 1 / 2 * Cf (x✝ + t • v) v) (Qf A v v + 1 / 2 * Cf v v) 0;  x : Ix 4 → ℝ  ⊢ ((Dv v) (prim A w)) x = (gs A (1 / 2) fun x => nn w v x + nn w x v - nn w x x * (Qf A x v + 1 / 2 * Cf x v)) x -/ rw [gs_apply h one_half_pos tg, prim, gs_Dv h one_half_pos (tg_nn w) v x (n1 x)],
      gs_Dv h one_half_pos tg v x (n2.fun_sub ((n1 x).fun_mul n3))]
    simp only [zero_smul, add_zero]; /-> ⊢ (2 * nn w v v - ((nn w v x + nn w x v) * (Qf A x v + 1 / 2 * Cf x v) + nn w x x * (Qf A v v + 1 / 2 * Cf v v)) - (nn w v x + nn w x v - nn w x x * (Qf A x v + 1 / 2 * Cf x v)) * (Qf A x v + 1 / 2 * Cf x v)) * … = (2 * nn w v v - 2 * (nn w v x + nn w x v) * (Qf A x v + 1 / 2 * Cf x v) + nn w x x * ((Qf A x v + 1 / 2 * Cf x v) ^ 2 - (Qf A v v + 1 / 2 * Cf v v))) * rexp (-(Qf A x x + 1 / 2 * Cf x x) / 2) -/ ring
  simp only [Lop, LinearMap.sub_apply, LinearMap.sum_apply, LinearMap.comp_apply, _root_.sub_apply, sum_app, d2, ← sum_mul]
  rw [mu_apply (by fun_prop), prim_apply h, ← mul_assoc, ← sub_mul, sq_jac]; congr 1
  have j : ∀ i k l a, jac (Pi.single (i, k) 1) l a = if l = k then (Jz a i : ℝ) / 2 else 0 := fun i k l a => by
    --> i : Fin 4;  k l a : Fin 3  ⊢ jac (Pi.single (i, k) 1) l a = if l = k then ↑(Jz a i) / 2 else 0
    by_cases e : l = k <;> fin_cases a <;> fin_cases i <;> simp [jac, Jz, e]
  have c : ∀ i k l, cen (Pi.single (i, k) 1) l = if l = k then 1 / 2 else 0 := fun i k l => by
    --> i : Fin 4;  k l : Fin 3  ⊢ cen (Pi.single (i, k) 1) l = if l = k then 1 / 2 else 0
    by_cases e : l = k <;> fin_cases i <;> simp [cen, e]
  have s1 : ∑ p : Ix 4, ((Qf A x (Pi.single p 1) + 1 / 2 * Cf x (Pi.single p 1)) ^ 2 -
      (Qf A (Pi.single p 1) (Pi.single p 1) + 1 / 2 * Cf (Pi.single p 1) (Pi.single p 1))) =
      (Qf .one x x + Cf x x) / 4 - Qf A.osc x x - 3 * (A.a + A.b + A.c) - 3 / 2 := by
    simp only [Fintype.sum_prod_type, Qf, Cf, S3.q, j, c]
    simp [Fin.sum_univ_three, Fin.sum_univ_four, Jz, S3.osc, S3.one]; ring
  have s2 : ∑ p : Ix 4, (2 * nn w (Pi.single p 1) (Pi.single p 1) - 2 * (nn w (Pi.single p 1) x + nn w x (Pi.single p 1)) *
      (Qf A x (Pi.single p 1) + 1 / 2 * Cf x (Pi.single p 1))) = (3 * (A.a + A.b + A.c) + μ) * nn w x x - nn (A.rest μ w) x x := by
    simp only [Fintype.sum_prod_type, Qf, Cf, S3.q, nn, trip, j, c]
    simp [Fin.sum_univ_three, Fin.sum_univ_four, Jz, S3.rest, S3.mv]; ring
  rw [sum_add_distrib, ← mul_sum, s1, s2]; /-> ⊢ ((Qf S3.one x x + Cf x x) / 4 + (μ - 3 / 2)) * nn w x x - ((3 * (A.a + A.b + A.c) + μ) * nn w x x - nn (A.rest μ w) x x + nn w x x * ((Qf S3.one x x + Cf x x) / 4 - Qf A.osc x x - 3 * (A.a + A.b + A.c) - 3 / 2)) = Qf A.osc x x * nn w x x + nn (A.rest μ w) x x -/ ring

end HP
end

/-! # Matrix elements between Gaussians with three spin components -/
noncomputable section
namespace HP
open MeasureTheory SchwartzMap Finset Function Real Filter Topology

abbrev M3 := Fin 3 → V3
def col (C D : M3) (a b : Fin 3) : ℝ := C 0 a * D 0 b + C 1 a * D 1 b + C 2 a * D 2 b
def gram (C D : M3) : S3 := ⟨col C D 0 0, col C D 1 1, col C D 2 2, col C D 0 1 + col C D 1 0, col C D 0 2 + col C D 2 0, col C D 1 2 + col C D 2 1⟩
def S3.dot (G A : S3) : ℝ := G.a * A.a + G.b * A.b + G.c * A.c + G.d * A.d + G.e * A.e + G.f * A.f
def S3.mi (J : S3) : ℝ := J.b + J.c + 2 * J.f
def S3.hh (G : S3) : ℝ := G.b + G.c + G.f
def NN (C D : M3) (x : Conf 4) : ℝ := ∑ s, nn (C s) x x * nn (D s) x x

lemma gram_dot (C D : M3) (A : S3) : (gram C D).dot A = ∑ s, A.q (C s) (D s) := by
  simp only [gram, col, S3.dot, S3.q, Fin.sum_univ_three]; ring
lemma gram_outer (C D : M3) (e : V3) : (gram C D).dot (.outer e) = ∑ s, C s ⬝ᵥ e * D s ⬝ᵥ e := by
  simp only [gram, col, S3.dot, S3.outer, dotProduct, Fin.sum_univ_three]; ring

def ev (i j : Fin 4) : V3 := fun a => (Jz a i - Jz a j) / 2

lemma isPair {i j : Fin 4} (h : i ≠ j) : IsPair i j (ev i j) := by
  refine ⟨h, fun z => ?_, fun x => ?_⟩
  --> z : ev i j = 0  ⊢ False
  · obtain ⟨a, ha⟩ := (by decide : ∀ i j : Fin 4, i ≠ j → ∃ a, Jz a i ≠ Jz a j) i j h
    --> a : Fin 3;  ha : Jz a i ≠ Jz a j
    simpa [ev, sub_eq_zero, ha] using congrFun z a
  --> x : Conf 4  ⊢ dst i j x ^ 2 = Qf (S3.outer (ev i j)) x x
  have : ∀ i k, x (i, k) = (∑ a, Jz a i * jac x k a + cen x k) / 2 := fun i k => by
    --> h : i✝ ≠ j;  k : Fin 3  ⊢ x (i, k) = (∑ a, ↑(Jz a i) * jac x k a + cen x k) / 2
    fin_cases i <;> simp [Fin.sum_univ_three, Jz, jac, cen] <;> ring
  rw [dst_sq]; refine sum_congr rfl fun k _ => ?_
  --> k : Fin 3;  x✝ : k ∈ univ  ⊢ (x (i, k) - x (j, k)) ^ 2 = (S3.outer (ev i j)).q (jac x k) (jac x k)
  rw [this i, this j]; simp only [S3.q, S3.outer, ev, Fin.sum_univ_three]; ring

def k0 (A G : S3) : ℝ := G.dot A / (A.det * A.det * √A.det)
def k1 (A G : S3) : ℝ := (4 * G.dot A / A.det - G.hh / A.adj.mi) * √A.adj.mi / (A.det * A.det)
def lt (A B : S3) : ℝ := A.adj.tr B / A.det
def lp (A B : S3) : ℝ := (A.mixed B).mi / A.adj.mi
def k0B (A G B : S3) : ℝ := (5 * lt A B * G.dot A - 2 * G.dot B) / (A.det * A.det * √A.det)
def k1B (A G B : S3) : ℝ :=
  (4 * ((6 * lt A B - lp A B) * G.dot A - 2 * G.dot B) / A.det - G.hh * (4 * lt A B + lp A B) / A.adj.mi) * √A.adj.mi / (A.det * A.det)
def ltt (A B C : S3) : ℝ := (A.mixed C).tr B / A.det - lt A B * lt A C
def lpp (A B C : S3) : ℝ := (C.mixed B).mi / A.adj.mi - lp A B * lp A C
def k1BB (A G B C : S3) : ℝ :=
  (4 * (((6 * lt A B - lp A B) * (6 * lt A C - lp A C) - 2 * (6 * ltt A B C - lpp A B C)) * G.dot A -
      2 * (6 * lt A B - lp A B) * G.dot C - 2 * (6 * lt A C - lp A C) * G.dot B) / A.det -
    G.hh * ((4 * lt A B + lp A B) * (4 * lt A C + lp A C) - 2 * (4 * ltt A B C + lpp A B C)) / A.adj.mi) * √A.adj.mi / (A.det * A.det)
def six (F : ℝ → ℝ → ℝ) (J G : S3) : ℝ :=
  F (J.b + J.c + 2 * J.f) (G.b + G.c + G.f) + F (J.b + J.c - 2 * J.f) (G.b + G.c - G.f) +
  (F (J.a + J.c + 2 * J.e) (G.a + G.c + G.e) + F (J.a + J.c - 2 * J.e) (G.a + G.c - G.e)) +
  (F (J.a + J.b + 2 * J.d) (G.a + G.b + G.d) + F (J.a + J.b - 2 * J.d) (G.a + G.b - G.d))
def kV (A G : S3) : ℝ := six (fun m h => (2 * G.dot A + h * A.det / m) / √m) A.adj G / (A.det * A.det)
def kR (A G : S3) : ℝ := six (fun m h => (4 * G.dot A - h * A.det / m) * √m) A.adj G / (A.det * A.det * A.det)

lemma six_eq (F : ℝ → ℝ → ℝ) (J G : S3) : six F J G = ∑ i, ∑ j ∈ Iio i, F (J.q (ev i j) (ev i j)) (G.dot (.outer (ev i j))) := by
  simp only [← filter_gt_eq_Iio, sum_filter, Fin.sum_univ_four]
  simp [six, S3.q, S3.dot, S3.outer, ev, Jz]; ring_nf

variable {A A' : S3}

lemma int_k0 (C D : M3) (h : A.Pos) : HasInt (fun x => NN C D x * Gs A x) (Zc * k0 A (gram C D)) := by
  simpa only [NN, dens, sum_mul, k0, gram_dot, sum_div, mul_sum] using HasInt.sum univ fun s _ => dens_int h (C s) (D s)

lemma int_dst (C D : M3) (h : A.Pos) {i j : Fin 4} {e : V3} (p : IsPair i j e) :
    HasInt (fun x => (dst i j x)⁻¹ * NN C D x * Gs A x) (Zc * kc / A.det ^ 2 *
      ((2 * (gram C D).dot A + (gram C D).dot (.outer e) * A.det / A.adj.q e e) / √(A.adj.q e e))) ∧
    HasInt (fun x => dst i j x * NN C D x * Gs A x) (Zc * (2 * kc) / A.det ^ 3 *
      ((4 * (gram C D).dot A - (gram C D).dot (.outer e) * A.det / A.adj.q e e) * √(A.adj.q e e))) := by
  rw [gram_outer, gram_dot]; constructor
  --> ⊢ HasInt … (Zc * kc / A.det ^ 2 * ((2 * ∑ s, A.q (C s) (D s) + (∑ s, C s ⬝ᵥ e * D s ⬝ᵥ e) * A.det / A.adj.q e e) / √(A.adj.q e e)))
  · convert HasInt.sum univ fun s _ => (dens_dst h (C s) (D s) p).1 using 2 <;> simp only [NN, dens, Fin.sum_univ_three] <;> ring
  --> ⊢ HasInt … (Zc * (2 * kc) / A.det ^ 3 * ((4 * ∑ s, A.q (C s) (D s) - (∑ s, C s ⬝ᵥ e * D s ⬝ᵥ e) * A.det / A.adj.q e e) * √(A.adj.q e e)))
  · convert HasInt.sum univ fun s _ => (dens_dst h (C s) (D s) p).2 using 2 <;> simp only [NN, dens, Fin.sum_univ_three] <;> ring

lemma q_mi (J : S3) : J.q (ev 0 1) (ev 0 1) = J.mi := by simp [S3.q, ev, Jz, S3.mi]; /-> ⊢ J.f * (1 + 1) = 2 * J.f -/ ring
lemma S3.Pos.mi (h : A.Pos) : 0 < A.adj.mi := q_mi _ ▸ h.minor (isPair zero_ne_one).nz

lemma int_k1 (C D : M3) (h : A.Pos) : HasInt (fun x => dst 0 1 x * NN C D x * Gs A x) (Zc * (2 * kc) * k1 A (gram C D)) := by
  convert (int_dst C D h (isPair zero_ne_one)).2 using 1
  --> ⊢ Zc * (2 * kc) * k1 A (gram C D) = Zc * (2 * kc) / A.det ^ 3 * ((4 * (gram C D).dot A - (gram C D).dot (S3.outer (ev 0 1)) * A.det / A.adj.q (ev 0 1) (ev 0 1)) * √(A.adj.q (ev 0 1) (ev 0 1)))
  have := h.2.2; have := h.mi
  --> this✝ : 0 < A.det;  this : 0 < A.adj.mi
  rw [q_mi, show (gram C D).dot (.outer (ev 0 1)) = (gram C D).hh by simp [S3.dot, S3.outer, ev, Jz, S3.hh], k1]; /-> ⊢ Zc * (2 * kc) * ((4 * (gram C D).dot A / A.det - (gram C D).hh / A.adj.mi) * √A.adj.mi / (A.det * A.det)) = Zc * (2 * kc) / A.det ^ 3 * ((4 * (gram C D).dot A - (gram C D).hh * A.det / A.adj.mi) * √A.adj.mi) -/ field_simp

lemma dot_deriv (G A B : S3) : HasDerivAt (fun t => G.dot (A.line B t)) (G.dot B) 0 :=
  poly_deriv _ 0 0 fun t => by simp only [S3.dot, S3.line]; /-> ⊢ G.a * (A.a + t * B.a) + G.b * (A.b + t * B.b) + G.c * (A.c + t * B.c) + G.d * (A.d + t * B.d) + G.e * (A.e + t * B.e) + G.f * (A.f + t * B.f) = G.a * (A.a + 0 * B.a) + G.b * (A.b + 0 * B.b) + G.c * (A.c + 0 * B.c) + G.d * (A.d + 0 * B.d) + G.e * (A.e + 0 * B.e) + G.f * (A.f + 0 * B.f) + (G.a * B.a + G.b * B.b + G.c * B.c + G.d * B.d + G.e * B.e + G.f * B.f) * t + 0 * t ^ 2 + 0 * t ^ 3 -/ ring
lemma mi_deriv (A B : S3) : HasDerivAt (fun t => (A.line B t).adj.mi) (A.mixed B).mi 0 := by
  simpa only [q_mi] using minor_deriv A B (ev 0 1)

lemma int_k0B (C D : M3) (B : S3) (h : A.Pos) : HasInt (fun x => NN C D x * Qf B x x * Gs A x) (Zc * k0B A (gram C D) B) := by
  have d0 : 0 < (A.line B 0).det := by simpa using h.2.2
  have d := det_deriv A B
  --> d : HasDerivAt (fun t => (A.line B t).det) (A.adj.tr B) 0
  refine insert_form h B (fun _ => int_k0 C D)
    ((((dot_deriv _ A B).fun_div ((d.fun_mul d).fun_mul (d.sqrt d0.ne')) (by positivity)).const_mul Zc).congr_deriv ?_)
  --> ⊢ Zc * (((gram C D).dot B * ((A.line B 0).det * (A.line B 0).det * √(A.line B 0).det) - (gram C D).dot (A.line B 0) * ((A.adj.tr B * (A.line B 0).det + (A.line B 0).det * A.adj.tr B) * √(A.line B 0).det + (A.line B 0).det * (A.line B 0).det * (A.adj.tr B / (2 * √(A.line B 0).det)))) / ((A.line B 0).det * (A.line B 0).det * √(A.line B 0).det) ^ 2) = -(Zc * k0B A (gram C D) B) / 2
  simp only [S3.line_zero, k0B, lt] at d0 ⊢
  --> d0 : 0 < A.det
  --> ⊢ Zc * (((gram C D).dot B * (A.det * A.det * √A.det) - (gram C D).dot A * ((A.adj.tr B * A.det + A.det * A.adj.tr B) * √A.det + A.det * A.det * (A.adj.tr B / (2 * √A.det)))) / (A.det * A.det * √A.det) ^ 2) = -(Zc * ((5 * (A.adj.tr B / A.det) * (gram C D).dot A - 2 * (gram C D).dot B) / (A.det * A.det * √A.det))) / 2
  obtain ⟨r, r0, hr⟩ : ∃ r > 0, A.det = r ^ 2 := ⟨_, sqrt_pos.2 d0, (sq_sqrt d0.le).symm⟩
  rw [hr, sqrt_sq r0.le]; field_simp; /-> ⊢ Zc * ((gram C D).dot B * r ^ 2 * 2 - (gram C D).dot A * A.adj.tr B * ((1 + 1) * 2 + 1)) = -(Zc * ((gram C D).dot A * A.adj.tr B * 5 - (gram C D).dot B * r ^ 2 * 2)) -/ ring

lemma int_k1B (C D : M3) (B : S3) (h : A.Pos) :
    HasInt (fun x => dst 0 1 x * NN C D x * Qf B x x * Gs A x) (Zc * (2 * kc) * k1B A (gram C D) B) := by
  have d0 : 0 < (A.line B 0).det := by simpa using h.2.2
  have m0 : 0 < (A.line B 0).adj.mi := by simpa using h.mi
  have d := det_deriv A B; have m := mi_deriv A B
  --> d : HasDerivAt (fun t => (A.line B t).det) (A.adj.tr B) 0
  --> m : HasDerivAt (fun t => (A.line B t).adj.mi) (A.mixed B).mi 0
  refine insert_form h B (fun _ => int_k1 C D)
    ((((((((dot_deriv _ A B).const_mul 4).fun_div d d0.ne').fun_sub ((hasDerivAt_const _ _).fun_div m m0.ne')).fun_mul (m.sqrt m0.ne')).fun_div
      (d.fun_mul d) (by positivity)).const_mul _).congr_deriv ?_)
  simp only [S3.line_zero, k1B, lt, lp] at d0 m0 ⊢
  --> d0 : 0 < A.det;  m0 : 0 < A.adj.mi  ⊢ (long)
  obtain ⟨r, r0, hr⟩ : ∃ r > 0, A.adj.mi = r ^ 2 := ⟨_, sqrt_pos.2 m0, (sq_sqrt m0.le).symm⟩
  rw [hr, sqrt_sq r0.le]; field_simp; ring

lemma int_k1BB (C D : M3) (B B' : S3) (h : A.Pos) :
    HasInt (fun x => dst 0 1 x * NN C D x * Qf B x x * Qf B' x x * Gs A x) (Zc * (2 * kc) * k1BB A (gram C D) B B') := by
  have d0 : 0 < (A.line B' 0).det := by simpa using h.2.2
  have m0 : 0 < (A.line B' 0).adj.mi := by simpa using h.mi
  have d := det_deriv A B'; have m := mi_deriv A B'
  --> d : HasDerivAt (fun t => (A.line B' t).det) (A.adj.tr B') 0
  --> m : HasDerivAt (fun t => (A.line B' t).adj.mi) (A.mixed B').mi 0
  have t := (tr_deriv A B B').fun_div d d0.ne'
  --> t : HasDerivAt (fun y => (A.line B' y).adj.tr B / (A.line B' y).det) (((A.mixed B').tr B * (A.line B' 0).det - (A.line B' 0).adj.tr B * A.adj.tr B') / (A.line B' 0).det ^ 2) 0
  have p := (mixed_deriv A B B' (ev 0 1)).fun_div m m0.ne'
  --> p : HasDerivAt (fun y => ((A.line B' y).mixed B).q (ev 0 1) (ev 0 1) / (A.line B' y).adj.mi) (((B'.mixed B).q (ev 0 1) (ev 0 1) * (A.line B' 0).adj.mi - ((A.line B' 0).mixed B).q (ev 0 1) (ev 0 1) * (A.mixed B').mi) / (A.line B' 0).adj.mi ^ 2) 0
  simp only [q_mi] at p
  --> p : HasDerivAt (fun y => ((A.line B' y).mixed B).mi / (A.line B' y).adj.mi) (((B'.mixed B).mi * (A.line B' 0).adj.mi - ((A.line B' 0).mixed B).mi * (A.mixed B').mi) / (A.line B' 0).adj.mi ^ 2) 0
  refine insert_form h B' (fun _ => int_k1B C D B)
    (((((((((((t.const_mul 6).fun_sub p).fun_mul (dot_deriv _ A B')).sub_const _).const_mul 4).fun_div d d0.ne').fun_sub
      ((((t.const_mul 4).fun_add p).const_mul _).fun_div m m0.ne')).fun_mul (m.sqrt m0.ne')).fun_div
      (d.fun_mul d) (by positivity)).const_mul _).congr_deriv ?_)
  simp only [S3.line_zero, k1BB, ltt, lpp, lt, lp] at d0 m0 ⊢
  --> d0 : 0 < A.det;  m0 : 0 < A.adj.mi  ⊢ (long)
  obtain ⟨r, r0, hr⟩ : ∃ r > 0, A.adj.mi = r ^ 2 := ⟨_, sqrt_pos.2 m0, (sq_sqrt m0.le).symm⟩
  rw [hr, sqrt_sq r0.le]; field_simp; ring

abbrev Trio := Fin 3 → State 4
abbrev Form := State 4 →ₗ[ℝ] State 4 →ₗ[ℝ] ℝ

def vb (B : Form) : Trio →ₗ[ℝ] Trio →ₗ[ℝ] ℝ := ∑ s, B.compl₁₂ (LinearMap.proj s) (LinearMap.proj s)
lemma vb_apply (B : Form) (F G : Trio) : vb B F G = ∑ s, B (F s) (G s) := by simp [vb]

def tot (w : ℝ → ℝ) : Form := ∑ i, ∑ j ∈ Iio i, wip fun x => w (dst i j x)
lemma vb_tot (w : ℝ → ℝ) (F G : Trio) : vb (tot w) F G = ∑ i, ∑ j ∈ Iio i, vb (wip fun x => w (dst i j x)) F G := by
  simp only [vb_apply, tot, LinearMap.sum_apply, Fin.sum_univ_three, sum_add_distrib]

def trio (A : S3) (C : M3) : Trio := fun s => prim A (C s)
def Lv (μ : ℝ) : Trio →ₗ[ℝ] Trio := (Lop μ).compLeft _
lemma Lv_apply (μ : ℝ) (F : Trio) (s : Fin 3) : Lv μ F s = Lop μ (F s) := rfl

lemma vb_eq {w H : Conf 4 → ℝ} {I : ℝ} {F G : Trio} (hw : Wt w) (h : HasInt H I) (e : ∀ x, ∑ s, w x * (F s x * G s x) = H x) :
    vb (wip w) F G = I := by
  rw [vb_apply]; /-> ⊢ ∑ s, ((wip w) (F s)) (G s) = I -/ exact (HasInt.sum univ fun s _ => hw.has _ _).eq h e

lemma Gs_plus (A B : S3) (x : Conf 4) : Gs (A.plus B) x = exp (-(Qf A x x + 1 / 2 * Cf x x) / 2) * exp (-(Qf B x x + 1 / 2 * Cf x x) / 2) := by
  simp only [Gs, ← exp_add, Qf, S3.q, S3.plus, Fin.sum_univ_three]; congr 1; ring

lemma elements (h : A.Pos) (h' : A'.Pos) (C D : M3) (μ : ℝ) :
    let S := A.plus A'; let E : M3 := fun s => A.rest μ (C s); let E' : M3 := fun s => A'.rest μ (D s)
    vb ip (trio A C) (trio A' D) = Zc * k0 S (gram C D) ∧
    vb Vt (trio A C) (trio A' D) = Zc * kc * kV S (gram C D) ∧
    vb (tot id) (trio A C) (trio A' D) = Zc * (2 * kc) * kR S (gram C D) ∧
    vb ip (Lv μ (trio A C)) (trio A' D) = Zc * k0B S (gram C D) A.osc + Zc * k0 S (gram E D) ∧
    vb (wip (dst 0 1)) (Lv μ (trio A C)) (trio A' D) = Zc * (2 * kc) * k1B S (gram C D) A.osc + Zc * (2 * kc) * k1 S (gram E D) ∧
    vb (wip (dst 0 1)) (Lv μ (trio A C)) (Lv μ (trio A' D)) = Zc * (2 * kc) * k1BB S (gram C D) A.osc A'.osc +
      Zc * (2 * kc) * k1B S (gram C E') A.osc + Zc * (2 * kc) * k1B S (gram E D) A'.osc + Zc * (2 * kc) * k1 S (gram E E') := by
  intro S E E'
  --> S : S3;  E E' : M3  ⊢ (long)
  have p : S.Pos := h.plus h'
  have w := (dst_good (zero_ne_one : (0 : Fin 4) ≠ 1)).wt
  --> w : Wt (dst 0 1)  ⊢ (long)
  refine ⟨vb_eq (.of (.const 1)) (int_k0 C D p) fun x => ?_,
    ((vb_tot (·⁻¹) _ _).trans (sum_congr rfl fun i _ => sum_congr rfl fun j hj =>
      vb_eq (dst_good (mem_Iio.1 hj).ne').inv (int_dst C D p (isPair (mem_Iio.1 hj).ne')).1 fun x => ?_)).trans ?_,
    ((vb_tot id _ _).trans (sum_congr rfl fun i _ => sum_congr rfl fun j hj =>
      vb_eq (dst_good (mem_Iio.1 hj).ne').wt (int_dst C D p (isPair (mem_Iio.1 hj).ne')).2 fun x => ?_)).trans ?_,
    vb_eq (.of (.const 1)) ((int_k0B C D _ p).add (int_k0 E D p)) fun x => ?_,
    vb_eq w ((int_k1B C D _ p).add (int_k1 E D p)) fun x => ?_,
    vb_eq w ((((int_k1BB C D _ _ p).add (int_k1B C E' _ p)).add (int_k1B E D _ p)).add (int_k1 E E' p)) fun x => ?_⟩ <;>
  simp only [Lv_apply, trio, Lop_prim h, Lop_prim h', prim_apply h, prim_apply h', NN, Fin.sum_univ_three, S, E, E', Gs_plus, kV, kR, six_eq, ← mul_sum, id] <;> ring

end HP
end

/-! # The multiplier's remainder is nearly orthogonal to the five lowest shells -/
noncomputable section
namespace HP
open MeasureTheory SchwartzMap Finset Function Real Filter Topology

abbrev Var := Fin 3 × Fin 4
def zz (x : Conf 4) (i : Var) : ℝ := ![jac x i.1 0, jac x i.1 1, jac x i.1 2, cen x i.1] i.2
def mono (l : List Var) (x : Conf 4) : ℝ := (l.map (zz x)).prod
def contr (κ : Var → ℝ) : List Var → (List Var → ℝ) → ℝ
  | [], _ => 0
  | j :: l, F => κ j * F l + contr κ l fun m => F (j :: m)
def dl (k l : Fin 3) : ℝ := if k = l then 1 else 0
def ep (k l : Fin 3) : ℝ := dl k 0 * dl l 1 - dl k 1 * dl l 0

lemma mono_cons (i : Var) (l : List Var) (x : Conf 4) : mono (i :: l) x = zz x i * mono l x := rfl

lemma tg_mono (l : List Var) : HasTemperateGrowth (mono l) := by
  induction l with
  --> ⊢ HasTemperateGrowth (mono [])
  | nil => exact .const 1
  | cons i l ih =>
    --> i : Var;  ih : HasTemperateGrowth (mono l)  ⊢ HasTemperateGrowth (mono (i :: l))
    refine HasTemperateGrowth.mul (f := fun x => zz x i) ?_ ih
    --> ⊢ HasTemperateGrowth fun x => zz x i
    obtain ⟨k, a⟩ := i; /-> k : Fin 3;  a : Fin 4  ⊢ HasTemperateGrowth fun x => zz x (k, a) -/ fin_cases a <;> simp [zz, cen] <;> fun_prop

lemma contr_mul (κ : Var → ℝ) (l : List Var) (c : ℝ) (F : List Var → ℝ) : contr κ l (fun m => c * F m) = c * contr κ l F := by
  induction l generalizing F with
  --> ⊢ (contr κ [] fun m => c * F m) = c * contr κ [] F
  | nil => simp [contr]
  --> j : Var;  ih : ∀ (F : List Var → ℝ), (contr κ l fun m => c * F m) = c * contr κ l F
  --> ⊢ (contr κ (j :: l) fun m => c * F m) = c * contr κ (j :: l) F
  | cons j l ih => simp only [contr, ih]; /-> ⊢ (κ j * (c * F l) + c * contr κ l fun m => F (j :: m)) = c * (κ j * F l + contr κ l fun m => F (j :: m)) -/ ring

lemma mono_deriv (l : List Var) (x v : Conf 4) : HasDerivAt (fun t : ℝ => mono l (x + t • v)) (contr (zz v) l (mono · x)) 0 := by
  induction l with
  --> ⊢ HasDerivAt (fun t => mono [] (x + t • v)) (contr (zz v) [] fun x_1 => mono x_1 x) 0
  | nil => exact hasDerivAt_const _ 1
  | cons i l ih =>
    --> i : Var;  ih : HasDerivAt (fun t => mono l (x + t • v)) (contr (zz v) l fun x_1 => mono x_1 x) 0
    --> ⊢ HasDerivAt (fun t => mono (i :: l) (x + t • v)) (contr (zz v) (i :: l) fun x_1 => mono x_1 x) 0
    have : HasDerivAt (fun t : ℝ => zz (x + t • v) i) (zz v i) 0 := poly_deriv _ 0 0 fun t => by
      --> t : ℝ  ⊢ zz (x + t • v) i = zz (x + 0 • v) i + zz v i * t + 0 * t ^ 2 + 0 * t ^ 3
      obtain ⟨k, a⟩ := i; /-> k : Fin 3;  a : Fin 4  ⊢ zz (x + t • v) (k, a) = zz (x + 0 • v) (k, a) + zz v (k, a) * t + 0 * t ^ 2 + 0 * t ^ 3 -/ fin_cases a <;> simp [zz, cen, jac_line] <;> ring
    exact (this.fun_mul ih).congr_deriv (by simp [contr, mono_cons, contr_mul])

lemma gauss_wick {A : S3} (h : A.Pos) : ∃ (c : Fin 4 → Fin 4 → ℝ) (E : List Var → ℝ), (∀ a b, c a b = c b a) ∧ (∀ b, c 3 b = if b = 3 then 1 else 0) ∧
    (∀ l, HasInt (fun x => Gs A x * mono l x) (E l)) ∧ ∀ i l, E (i :: l) = contr (fun j => dl i.1 j.1 * c i.2 j.2) l E := by
  have D := h.2.2
  --> D : 0 < A.det
  let J := A.adj
  let c : Fin 4 → Fin 4 → ℝ := fun a b => ![![J.a, J.d, J.e, 0], ![J.d, J.b, J.f, 0], ![J.e, J.f, J.c, 0], ![0, 0, 0, A.det]] a b / A.det
  obtain ⟨E, hE⟩ : ∃ E : List Var → ℝ, ∀ l, HasInt (fun x => Gs A x * mono l x) (E l) :=
    ⟨_, fun l => ⟨by simpa only [mul_comm] using Gs_integrable h (tg_mono l), rfl⟩⟩
  refine ⟨c, E, fun a b => by fin_cases a <;> fin_cases b <;> rfl, fun b => by fin_cases b <;> simp [c, D.ne'], hE, fun i l => ?_⟩
  --> i : Var;  l : List Var
  obtain ⟨v, hv⟩ : ∃ v : Conf 4, zz v = fun j => dl i.1 j.1 * c i.2 j.2 := by
    suffices ∀ y : Var → ℝ, ∃ v : Conf 4, zz v = y from this _
    --> ⊢ ∀ (y : Var → ℝ), ∃ v, zz v = y
    refine fun y => ⟨fun p => (Jz 0 p.1 * y (p.2, 0) + Jz 1 p.1 * y (p.2, 1) + Jz 2 p.1 * y (p.2, 2) + y (p.2, 3)) / 2, ?_⟩
    --> y : Var → ℝ
    --> ⊢ (zz fun p => (↑(Jz 0 p.1) * y (p.2, 0) + ↑(Jz 1 p.1) * y (p.2, 1) + ↑(Jz 2 p.1) * y (p.2, 2) + y (p.2, 3)) / 2) = y
    ext ⟨k, a⟩; /-> k : Fin 3;  a : Fin 4  ⊢ zz (fun p => …) (k, a) = y (k, a) -/ fin_cases a <;> simp [zz, jac, cen, Jz] <;> ring
  have e : ∀ x, Qf A x v + 1 * Cf x v = zz x i := fun x => by
    --> x : Conf 4  ⊢ Qf A x v + 1 * Cf x v = zz x i
    have a : ∀ k, jac v k = fun b => zz v (k, b.castSucc) := fun k => by ext b; /-> k b : Fin 3  ⊢ jac v k b = zz v (k, b.castSucc) -/ fin_cases b <;> rfl
    have b : ∀ k, cen v k = zz v (k, 3) := fun _ => rfl
    rw [one_mul, Qf, Cf, ← sum_add_distrib, Fintype.sum_eq_single i.1 fun l n => by simp [S3.q, a, b, hv, dl, n.symm]]
    --> ⊢ A.q (jac x i.1) (jac v i.1) + cen x i.1 * cen v i.1 = zz x i
    simp only [a, b, hv]; obtain ⟨k, i⟩ := i
    --> k : Fin 3;  i : Fin 4;  hv : zz v = fun j => dl (k, i).1 j.1 * c (k, i).2 j.2
    --> ⊢ (A.q (jac x (k, i).1) fun b => dl (k, i).1 (k, i).1 * c (k, i).2 b.castSucc) + cen x (k, i).1 * (dl (k, i).1 (k, i).1 * c (k, i).2 3) = zz x (k, i)
    fin_cases i <;> simp [S3.q, dl, c, zz] <;> field_simp <;> simp only [J, S3.det, S3.adj] <;> ring
  have I : ∀ (F : List Var → Conf 4 → ℝ) (E : List Var → ℝ), (∀ l, HasInt (F l) (E l)) → HasInt (fun x => contr (zz v) l (F · x)) (contr (zz v) l E) := by
    induction l with
    --> ⊢ ∀ (F : List Var → Conf 4 → ℝ) (E : List Var → ℝ), … → HasInt (fun x => contr (zz v) [] fun x_1 => F x_1 x) (contr (zz v) [] E)
    | nil => intros; /-> F✝ : List Var → Conf 4 → ℝ;  a✝ : ∀ (l : List Var), HasInt (F✝ l) (E✝ l)  ⊢ HasInt (fun x => contr (zz v) [] fun x_1 => F✝ x_1 x) (contr (zz v) [] E✝) -/ simp [contr, HasInt]
    --> j : Var
    --> ih : ∀ (F : List Var → Conf 4 → ℝ) (E : List Var → ℝ), (∀ (l : List Var), HasInt (F l) (E l)) → HasInt (fun x => contr (zz v) l fun x_1 => F x_1 x) (contr (zz v) l E)
    --> ⊢ ∀ (F : List Var → Conf 4 → ℝ) (E : List Var → ℝ), … → HasInt (fun x => contr (zz v) (j :: l) fun x_1 => F x_1 x) (contr (zz v) (j :: l) E)
    | cons j l ih => exact fun F E H => ((H l).mul _).add (ih _ _ fun m => H _)
  have := (I _ _ hE).add (HasInt.mul ⟨SchwartzMap.integrable _, int_Dv v (gs A 1 (mono l))⟩ (-1))
  --> this : HasInt (fun x => (contr (zz v) l fun x_1 => Gs A x * mono x_1 x) + -1 * ((Dv v) (gs A 1 (mono l))) x) (contr (zz v) l E + -1 * 0)
  rw [← hv, (hE _).eq this fun x => by rw [gs_Dv h one_pos (tg_mono l) v x (mono_deriv l x v), ← Gs, e, contr_mul, mono_cons]; ring]; /-> ⊢ contr (zz v) l E + -1 * 0 = contr (zz v) l E -/ ring

/-- The moments of a Gaussian times `X × Y`. -/
structure Axial (c Ω : Fin 4 → Fin 4 → ℝ) (S : List Var → ℝ) : Prop where
  sy : ∀ a b, c a b = c b a
  cm : ∀ b, c 3 b = if b = 3 then 1 else 0
  an : ∀ a b, Ω a b = -Ω b a
  o3 : ∀ b, Ω 3 b = 0
  m0 : S [] = 0
  m1 : ∀ i, S [i] = 0
  m2 : ∀ i j, S [i, j] = ep i.1 j.1 * Ω i.2 j.2
  m3 : ∀ i j k, S [i, j, k] = 0
  m4 : ∀ i j k l, S [i, j, k, l] = dl i.1 j.1 * ep k.1 l.1 * (c i.2 j.2 * Ω k.2 l.2) + dl i.1 k.1 * ep j.1 l.1 * (c i.2 k.2 * Ω j.2 l.2) +
    dl i.1 l.1 * ep j.1 k.1 * (c i.2 l.2 * Ω j.2 k.2) + dl j.1 k.1 * ep i.1 l.1 * (c j.2 k.2 * Ω i.2 l.2) +
    dl j.1 l.1 * ep i.1 k.1 * (c j.2 l.2 * Ω i.2 k.2) + dl k.1 l.1 * ep i.1 j.1 * (c k.2 l.2 * Ω i.2 j.2)

def comb (L : List (ℝ × List Var)) (S : List Var → ℝ) : ℝ := (L.map fun t => t.1 * S t.2).sum
def Null (L : List (ℝ × List Var)) : Prop := ∀ c Ω S, Axial c Ω S → comb L S = 0

lemma comb_int {h : Conf 4 → ℝ} {S : List Var → ℝ} (H : ∀ l, HasInt (fun x => mono l x * h x) (S l)) (L : List (ℝ × List Var)) :
    HasInt (fun x => comb L (mono · x) * h x) (comb L S) := by
  induction L with
  --> ⊢ HasInt (fun x => (comb [] fun x_1 => mono x_1 x) * h x) (comb [] S)
  | nil => simp [comb, HasInt]
  --> t : ℝ × List Var;  ih : HasInt (fun x => (comb L fun x_1 => mono x_1 x) * h x) (comb L S)
  --> ⊢ HasInt (fun x => (comb (t :: L) fun x_1 => mono x_1 x) * h x) (comb (t :: L) S)
  | cons t L ih => exact (((H t.2).mul t.1).add ih).congr fun x => by simp [comb]; /-> x : Ix 4 → ℝ  ⊢ t.1 * (mono t.2 x * h x) + (List.map (fun t => t.1 * mono t.2 x) L).sum * h x = (t.1 * mono t.2 x + (List.map (fun t => t.1 * mono t.2 x) L).sum) * h x -/ ring

/-- Functions whose moments obey the same linear relations, which come from rotational symmetry. -/
def kills : Submodule ℝ (Conf 4 → ℝ) where
  carrier := {h | ∀ L, Null L → HasInt (fun x => comb L (mono · x) * h x) 0}
  add_mem' a b L n := by simpa [mul_add] using (a L n).add (b L n)
  zero_mem' L n := by simp [HasInt]
  smul_mem' c h a L n := by simpa [mul_left_comm] using (a L n).mul c

lemma kills_one {A : S3} (h : A.Pos) (w : V3) : (fun x => nn w x x * Gs A x) ∈ kills := fun L n => by
  --> ⊢ HasInt (fun x => (comb L fun x_1 => mono x_1 x) * (fun x => nn w x x * Gs A x) x) 0
  obtain ⟨c, E, sy, cm, hE, st⟩ := gauss_wick h
  --> c : Fin 4 → Fin 4 → ℝ;  E : List Var → ℝ;  sy : ∀ (a b : Fin 4), c a b = c b a
  --> cm : ∀ (b : Fin 4), c 3 b = if b = 3 then 1 else 0
  --> hE : ∀ (l : List Var), HasInt (fun x => Gs A x * mono l x) (E l)
  --> st : ∀ (i : Var) (l : List Var), E (i :: l) = contr (fun j => dl i.1 j.1 * c i.2 j.2) l E
  let F (f : Fin 4 → Fin 4 → ℝ) : ℝ := w 0 * (f 1 2 + -1 * f 2 1) + w 1 * (f 2 0 + -1 * f 0 2) + w 2 * (f 0 1 + -1 * f 1 0)
  have d : dl 0 1 = 0 := by simp [dl]
  rw [← n c (fun a b => F fun p q => c a p * c b q * E []) (fun l => F fun p q => E (l ++ [(0, p), (1, q)]))]
  --> ⊢ HasInt … (comb L fun l => F fun p q => E (l ++ [(0, p), (1, q)]))
  · refine comb_int (fun l => ?_) L
    --> l : List Var
    --> ⊢ HasInt (fun x => mono l x * (nn w x x * Gs A x)) (F fun p q => E (l ++ [(0, p), (1, q)]))
    exact (((((hE _).add ((hE _).mul _)).mul _).add (((hE _).add ((hE _).mul _)).mul _)).add (((hE _).add ((hE _).mul _)).mul _)).congr fun x => by
      --> x : Ix 4 → ℝ
      --> ⊢ w 0 * (Gs A x * mono (l ++ [(0, 1), (1, 2)]) x + -1 * (Gs A x * mono (l ++ [(0, 2), (1, 1)]) x)) + w 1 * (Gs A x * mono (l ++ [(0, 2), (1, 0)]) x + -1 * (Gs A x * mono (l ++ [(0, 0), (1, 2)]) x)) + w 2 * (Gs A x * mono (l ++ [(0, 0), (1, 1)]) x + -1 * (Gs A x * mono (l ++ [(0, 1), (1, 0)]) x)) = mono l x * (nn w x x * Gs A x)
      simp [mono, zz, nn, trip]; ring
  --> ⊢ Axial c (fun a b => F fun p q => c a p * c b q * E []) fun l => F fun p q => E (l ++ [(0, p), (1, q)])
  · refine ⟨sy, cm, ?_, by simp [F, cm], ?_, ?_, ?_, ?_, ?_⟩ <;> intros <;>
      simp only [F, List.cons_append, List.nil_append, st, contr, d, ep] <;> ring

lemma kills_dst {A : S3} (h : A.Pos) (w : V3) : (fun x => dst 0 1 x * nn w x x * Gs A x) ∈ kills := fun L n => by
  --> ⊢ HasInt (fun x => (comb L fun x_1 => mono x_1 x) * (fun x => dst 0 1 x * nn w x x * Gs A x) x) 0
  have p := isPair (zero_ne_one : (0 : Fin 4) ≠ 1)
  --> p : IsPair 0 1 (ev 0 1)
  have tg : HasTemperateGrowth fun x => comb L (mono · x) * nn w x x := by
    refine HasTemperateGrowth.mul ?_ (tg_nn w); clear n
    --> ⊢ HasTemperateGrowth fun x => comb L fun x_1 => mono x_1 x
    induction L with
    --> ⊢ HasTemperateGrowth fun x => comb [] fun x_1 => mono x_1 x
    | nil => exact .const 0
    --> t : ℝ × List Var;  ih : HasTemperateGrowth fun x => comb L fun x_1 => mono x_1 x
    --> ⊢ HasTemperateGrowth fun x => comb (t :: L) fun x_1 => mono x_1 x
    | cons t L ih => exact ((HasTemperateGrowth.const t.1).mul (tg_mono t.2)).add ih
  have := (dst_good p.ne).linear (gs A 1 fun x => comb L (mono · x) * nn w x x) (∅ : Finset ℕ) 0 0 one_pos fun s s0 =>
    ((kills_one (h.line (B := .outer (ev 0 1)) (fun v => (sq_nonneg (v ⬝ᵥ ev 0 1)).trans_eq (by
      --> s : ℝ;  s0 : s > 0;  v : V3  ⊢ (v ⬝ᵥ ev 0 1) ^ 2 = (S3.outer (ev 0 1)).q v v
      simp only [S3.q, S3.outer, dotProduct, Fin.sum_univ_three]; ring)) s0.le) w L n).congr fun x => by
        --> s : ℝ;  s0 : s > 0;  x : Ix 4 → ℝ
        --> ⊢ (comb L fun x_1 => mono x_1 x) * (fun x => nn w x x * Gs (A.line (S3.outer (ev 0 1)) s) x) x = (gs A 1 fun x => (comb L fun x_1 => mono x_1 x) * nn w x x) x * rexp (-s * dst 0 1 x ^ 2 / 2)
        beta_reduce; rw [gs_apply h one_pos tg, ← Gs, Gs_line, p.sq]; simp only [← mul_assoc]; congr 2; ring).2
  --> this : ∫ (x : Ix 4 → ℝ), dst 0 1 x * (gs A 1 fun x => (comb L fun x_1 => mono x_1 x) * nn w x x) x = √(2 / π) * 1 * ∑ z ∈ ∅, 0 z * ((2 * ↑(0 z) + 2) * Jn (0 z))
  exact HasInt.congr ⟨(dst_good p.ne).wt _, this.trans (by simp)⟩ fun x => by rw [gs_apply h one_pos tg, ← Gs]; /-> x : Ix 4 → ℝ  ⊢ dst 0 1 x * ((comb L fun x_1 => mono x_1 x) * nn w x x * Gs A x) = … -/ ring

lemma kills_form {A : S3} (h : A.Pos) (B : S3) (w : V3) : (fun x => dst 0 1 x * nn w x x * Qf B x x * Gs A x) ∈ kills := fun L n =>
  (insert_form h B (W := fun x => comb L (mono · x) * (dst 0 1 x * nn w x x)) (Φ := fun _ => 0)
    (fun A h => (kills_dst h w L n).congr fun x => by ring) (by simpa using hasDerivAt_const (0 : ℝ) (0 : ℝ))).congr fun x => by ring

def ax2 (a b : Fin 4) : List (ℝ × List Var) := [(1, [(0, a), (1, b)]), (-1, [(0, b), (1, a)])]
def ax4 (t : ℝ) (a b c d : Fin 4) : List (ℝ × List Var) :=
  [0, 1, 2].flatMap fun k => [(t, [(k, c), (k, d), (0, a), (1, b)]), (-t, [(k, c), (k, d), (0, b), (1, a)])]

lemma small_moments {S : List Var → ℝ} {ε : ℝ} (z : ∀ L, Null L → comb L S = 0)
    (h2 : ∀ t : Fin 3, |comb (ax2 (t + 1).castSucc (t + 2).castSucc) S| ≤ ε)
    (h4 : ∀ c d t : Fin 3, |comb (ax4 1 (t + 1).castSucc (t + 2).castSucc c.castSucc d.castSucc) S| ≤ ε)
    (l : List Var) (hl : l.length ≤ 4) : |S l| ≤ 6 * ε := by
  have ε0 := (abs_nonneg _).trans (h2 0)
  --> ε0 : 0 ≤ ε
  have anti : ∀ F : Fin 4 → Fin 4 → ℝ, (∀ a b, F a b = -F b a) → (∀ t : Fin 3, |F (t + 1).castSucc (t + 2).castSucc| ≤ ε) →
      ∀ a ≠ 3, ∀ b ≠ 3, |F a b| ≤ ε := fun F an H a ha b hb => by
    --> F : Fin 4 → Fin 4 → ℝ;  an : ∀ (a b : Fin 4), F a b = -F b a
    --> H : ∀ (t : Fin 3), |F (t + 1).castSucc (t + 2).castSucc| ≤ ε;  a : Fin 4;  ha : a ≠ 3;  b : Fin 4
    --> hb : b ≠ 3  ⊢ |F a b| ≤ ε
    rcases (by decide : ∀ a b : Fin 4, a ≠ 3 → b ≠ 3 → a = b ∨ ∃ t : Fin 3, a = (t + 1).castSucc ∧ b = (t + 2).castSucc ∨
      b = (t + 1).castSucc ∧ a = (t + 2).castSucc) a b ha hb with rfl | ⟨t, ⟨rfl, rfl⟩ | ⟨rfl, rfl⟩⟩
    --> hb : a ≠ 3  ⊢ |F a a| ≤ ε
    · rwa [show F a a = 0 by linarith [an a a], abs_zero]
    --> t : Fin 3;  ha : (t + 1).castSucc ≠ 3;  hb : (t + 2).castSucc ≠ 3
    --> ⊢ |F (t + 1).castSucc (t + 2).castSucc| ≤ ε
    · exact H t
    --> t : Fin 3;  hb : (t + 1).castSucc ≠ 3;  ha : (t + 2).castSucc ≠ 3
    --> ⊢ |F (t + 2).castSucc (t + 1).castSucc| ≤ ε
    · rw [an, abs_neg]; /-> ⊢ |F (t + 1).castSucc (t + 2).castSucc| ≤ ε -/ exact H t
  have n2 := anti (fun a b => comb (ax2 a b) S) (fun a b => by simp [comb, ax2]) h2
  --> n2 : ∀ (a : Fin 4), a ≠ 3 → ∀ (b : Fin 4), b ≠ 3 → |comb (ax2 a b) S| ≤ ε
  have n4 : ∀ c ≠ 3, ∀ d ≠ 3, ∀ a ≠ 3, ∀ b ≠ 3, |comb (ax4 1 a b c d) S| ≤ ε := fun c hc d hd =>
    anti (fun a b => comb (ax4 1 a b c d) S) (fun a b => by simp [comb, ax4]; ring) (h4 (c.castPred hc) (d.castPred hd))
  have xy : ∀ a b, |S [(0, a), (1, b)]| ≤ ε := fun a b => by
    --> a b : Fin 4  ⊢ |S [(0, a), (1, b)]| ≤ ε
    by_cases e : a = 3 ∨ b = 3
    --> e : a = 3 ∨ b = 3
    · have := z [(1, [(0, a), (1, b)])] fun c Ω S H => by rcases e with e | e <;> simp [comb, e, H.m2, H.o3, H.an a 3]
      --> this : comb [(1, [(0, a), (1, b)])] S = 0
      simp [comb] at this; /-> this : S [(0, a), (1, b)] = 0 -/ simpa [this]
    --> e : ¬(a = 3 ∨ b = 3)
    · have := z ((-2, [(0, a), (1, b)]) :: ax2 a b) fun c Ω S H => by simp [comb, ax2, H.m2, H.an b a]; ring
      --> this : comb ((-2, [(0, a), (1, b)]) :: ax2 a b) S = 0
      have k := n2 a (by tauto) b (by tauto)
      --> k : |comb (ax2 a b) S| ≤ ε
      simp only [comb, List.map_cons, List.sum_cons, abs_le] at this k ⊢; /-> this : -2 * S [(0, a), (1, b)] + (List.map (fun t => t.1 * S t.2) (ax2 a b)).sum = 0;  k : -ε ≤ (List.map (fun t => t.1 * S t.2) (ax2 a b)).sum ∧ (List.map (fun t => t.1 * S t.2) (ax2 a b)).sum ≤ ε  ⊢ -ε ≤ S [(0, a), (1, b)] ∧ S [(0, a), (1, b)] ≤ ε -/ constructor <;> linarith
  have zxy : ∀ p q a b, |S [(2, p), (2, q), (0, a), (1, b)]| ≤ ε := fun p q a b => by
    --> p q a b : Fin 4  ⊢ |S [(2, p), (2, q), (0, a), (1, b)]| ≤ ε
    by_cases e : a = 3 ∨ b = 3
    --> e : a = 3 ∨ b = 3
    · have := z [(1, [(2, p), (2, q), (0, a), (1, b)])] fun c Ω S H => by
        --> z : ∀ (L : List (ℝ × List Var)), Null L → comb L S✝ = 0
        --> h2 : ∀ (t : Fin 3), |comb (ax2 (t + 1).castSucc (t + 2).castSucc) S✝| ≤ ε
        --> h4 : ∀ (c d t : Fin 3), |comb (ax4 1 (t + 1).castSucc (t + 2).castSucc c.castSucc d.castSucc) S✝| ≤ ε
        --> n2 : ∀ (a : Fin 4), a ≠ 3 → ∀ (b : Fin 4), b ≠ 3 → |comb (ax2 a b) S✝| ≤ ε
        --> n4 : ∀ (c : Fin 4), c ≠ 3 → ∀ (d : Fin 4), d ≠ 3 → ∀ (a : Fin 4), a ≠ 3 → ∀ (b : Fin 4), b ≠ 3 → |comb (ax4 1 a b c d) S✝| ≤ ε
        --> xy : ∀ (a b : Fin 4), |S✝ [(0, a), (1, b)]| ≤ ε;  c Ω : Fin 4 → Fin 4 → ℝ;  H : Axial c Ω S
        --> ⊢ comb [(1, [(2, p), (2, q), (0, a), (1, b)])] S = 0
        rcases e with e | e <;> simp [comb, H.m4, dl, e, H.o3, H.an a 3]
      --> this : comb [(1, [(2, p), (2, q), (0, a), (1, b)])] S = 0
      simp [comb] at this; /-> this : S [(2, p), (2, q), (0, a), (1, b)] = 0 -/ simpa [this]
    --> e : ¬(a = 3 ∨ b = 3)
    by_cases f : p = 3 ∨ q = 3
    --> f : p = 3 ∨ q = 3
    · have := z [(1, [(2, p), (2, q), (0, a), (1, b)]), (-if p = q then 1 else 0, [(0, a), (1, b)])] fun c Ω S H => by
        --> z : ∀ (L : List (ℝ × List Var)), Null L → comb L S✝ = 0
        --> h2 : ∀ (t : Fin 3), |comb (ax2 (t + 1).castSucc (t + 2).castSucc) S✝| ≤ ε
        --> h4 : ∀ (c d t : Fin 3), |comb (ax4 1 (t + 1).castSucc (t + 2).castSucc c.castSucc d.castSucc) S✝| ≤ ε
        --> n2 : ∀ (a : Fin 4), a ≠ 3 → ∀ (b : Fin 4), b ≠ 3 → |comb (ax2 a b) S✝| ≤ ε
        --> n4 : ∀ (c : Fin 4), c ≠ 3 → ∀ (d : Fin 4), d ≠ 3 → ∀ (a : Fin 4), a ≠ 3 → ∀ (b : Fin 4), b ≠ 3 → |comb (ax4 1 a b c d) S✝| ≤ ε
        --> xy : ∀ (a b : Fin 4), |S✝ [(0, a), (1, b)]| ≤ ε;  c Ω : Fin 4 → Fin 4 → ℝ;  H : Axial c Ω S
        --> ⊢ comb [(1, [(2, p), (2, q), (0, a), (1, b)]), (-if p = q then 1 else 0, [(0, a), (1, b)])] S = 0
        have : c p q = if p = q then 1 else 0 := by have := H.cm p; have := H.cm q; have := H.sy p q; /-> this✝¹ : c 3 p = if p = 3 then 1 else 0;  this✝ : c 3 q = if q = 3 then 1 else 0;  this : c p q = c q p -/ grind
        rw [← this]; /-> ⊢ comb [(1, [(2, p), (2, q), (0, a), (1, b)]), (-c p q, [(0, a), (1, b)])] S = 0 -/ simp [comb, H.m4, H.m2, dl, ep]
      --> this : comb [(1, [(2, p), (2, q), (0, a), (1, b)]), (-if p = q then 1 else 0, [(0, a), (1, b)])] S = 0
      by_cases g : p = q <;> simp [comb, g, add_neg_eq_zero] at this <;> simp [this, g, xy, ε0]
    --> f : ¬(p = 3 ∨ q = 3)
    push Not at e f
    --> e : a ≠ 3 ∧ b ≠ 3;  f : p ≠ 3 ∧ q ≠ 3
    have := z ((-10, [(2, p), (2, q), (0, a), (1, b)]) :: (ax4 3 a b p q ++ ax4 (-1) a p b q ++ ax4 (-1) a q b p ++ ax4 (-1) p b a q ++ ax4 (-1) q b a p))
      fun c Ω S H => by
        --> z : ∀ (L : List (ℝ × List Var)), Null L → comb L S✝ = 0
        --> h2 : ∀ (t : Fin 3), |comb (ax2 (t + 1).castSucc (t + 2).castSucc) S✝| ≤ ε
        --> h4 : ∀ (c d t : Fin 3), |comb (ax4 1 (t + 1).castSucc (t + 2).castSucc c.castSucc d.castSucc) S✝| ≤ ε
        --> n2 : ∀ (a : Fin 4), a ≠ 3 → ∀ (b : Fin 4), b ≠ 3 → |comb (ax2 a b) S✝| ≤ ε
        --> n4 : ∀ (c : Fin 4), c ≠ 3 → ∀ (d : Fin 4), d ≠ 3 → ∀ (a : Fin 4), a ≠ 3 → ∀ (b : Fin 4), b ≠ 3 → |comb (ax4 1 a b c d) S✝| ≤ ε
        --> xy : ∀ (a b : Fin 4), |S✝ [(0, a), (1, b)]| ≤ ε;  c Ω : Fin 4 → Fin 4 → ℝ;  H : Axial c Ω S
        --> ⊢ comb ((-10, [(2, p), (2, q), (0, a), (1, b)]) :: (ax4 3 a b p q ++ ax4 (-1) a p b q ++ ax4 (-1) a q b p ++ ax4 (-1) p b a q ++ ax4 (-1) q b a p)) S = 0
        simp [comb, ax4, H.m4, dl, ep, H.an b a, H.an p a, H.an q a, H.an p b, H.an q b, H.an q p, H.sy b a, H.sy p a, H.sy q a, H.sy p b, H.sy q b, H.sy q p]; ring
    --> this : comb ((-10, [(2, p), (2, q), (0, a), (1, b)]) :: (ax4 3 a b p q ++ ax4 (-1) a p b q ++ ax4 (-1) a q b p ++ ax4 (-1) p b a q ++ ax4 (-1) q b a p)) S = 0
    have k0 := n4 p f.1 q f.2 a e.1 b e.2; have k1 := n4 b e.2 q f.2 a e.1 p f.1; have k2 := n4 b e.2 p f.1 a e.1 q f.2
    --> k0 : |comb (ax4 1 a b p q) S| ≤ ε;  k1 : |comb (ax4 1 a p b q) S| ≤ ε
    --> k2 : |comb (ax4 1 a q b p) S| ≤ ε
    have k3 := n4 a e.1 q f.2 p f.1 b e.2; have k4 := n4 a e.1 p f.1 q f.2 b e.2
    --> k3 : |comb (ax4 1 p b a q) S| ≤ ε;  k4 : |comb (ax4 1 q b a p) S| ≤ ε
    rw [abs_le] at k0 k1 k2 k3 k4 ⊢
    --> k0 : -ε ≤ comb (ax4 1 a b p q) S ∧ comb (ax4 1 a b p q) S ≤ ε
    --> k1 : -ε ≤ comb (ax4 1 a p b q) S ∧ comb (ax4 1 a p b q) S ≤ ε
    --> k2 : -ε ≤ comb (ax4 1 a q b p) S ∧ comb (ax4 1 a q b p) S ≤ ε
    --> k3 : -ε ≤ comb (ax4 1 p b a q) S ∧ comb (ax4 1 p b a q) S ≤ ε
    --> k4 : -ε ≤ comb (ax4 1 q b a p) S ∧ comb (ax4 1 q b a p) S ≤ ε
    --> ⊢ -ε ≤ S [(2, p), (2, q), (0, a), (1, b)] ∧ S [(2, p), (2, q), (0, a), (1, b)] ≤ ε
    simp only [comb, ax4, List.flatMap_cons, List.flatMap_nil, List.cons_append, List.nil_append, List.map_cons, List.map_nil, List.sum_cons, List.sum_nil] at this k0 k1 k2 k3 k4
    constructor <;> linarith
  have co : ∀ i j k l y, |y| ≤ ε → |dl i j * ep k l * y| ≤ ε := fun i j k l y hy => by
    --> hl : l✝.length ≤ 4;  i j k l : Fin 3;  y : ℝ;  hy : |y| ≤ ε  ⊢ |dl i j * ep k l * y| ≤ ε
    by_cases e : i = j <;> fin_cases k <;> fin_cases l <;> simp [dl, ep, e, ε0, hy]
  have zero : ∀ l, (∀ c Ω S, Axial c Ω S → S l = 0) → |S l| ≤ 6 * ε := fun l h => by
    --> hl : l✝.length ≤ 4;  h : ∀ (c Ω : Fin 4 → Fin 4 → ℝ) (S : List Var → ℝ), Axial c Ω S → S l = 0
    have := z [(1, l)] fun c Ω S H => by simp [comb, h c Ω S H]
    --> this : comb [(1, l)] S = 0
    simp [comb] at this; /-> this : S l = 0 -/ simpa [this]
  match l, hl with
  --> x✝ : [].length ≤ 4  ⊢ |S []| ≤ 6 * ε
  | [], _ => exact zero _ fun _ _ _ H => H.m0
  --> i : Var;  x✝ : [i].length ≤ 4  ⊢ |S [i]| ≤ 6 * ε
  | [i], _ => exact zero _ fun _ _ _ H => H.m1 i
  --> i j k : Var;  x✝ : [i, j, k].length ≤ 4  ⊢ |S [i, j, k]| ≤ 6 * ε
  | [i, j, k], _ => exact zero _ fun _ _ _ H => H.m3 i j k
  | [i, j], _ =>
    --> i j : Var;  x✝ : [i, j].length ≤ 4  ⊢ |S [i, j]| ≤ 6 * ε
    have := z [(-1, [i, j]), (dl 0 0 * ep i.1 j.1, [(0, i.2), (1, j.2)])] fun c Ω S H => by
      --> z : ∀ (L : List (ℝ × List Var)), Null L → comb L S✝ = 0
      --> h2 : ∀ (t : Fin 3), |comb (ax2 (t + 1).castSucc (t + 2).castSucc) S✝| ≤ ε
      --> h4 : ∀ (c d t : Fin 3), |comb (ax4 1 (t + 1).castSucc (t + 2).castSucc c.castSucc d.castSucc) S✝| ≤ ε
      --> n2 : ∀ (a : Fin 4), a ≠ 3 → ∀ (b : Fin 4), b ≠ 3 → |comb (ax2 a b) S✝| ≤ ε
      --> n4 : ∀ (c : Fin 4), c ≠ 3 → ∀ (d : Fin 4), d ≠ 3 → ∀ (a : Fin 4), a ≠ 3 → ∀ (b : Fin 4), b ≠ 3 → |comb (ax4 1 a b c d) S✝| ≤ ε
      --> xy : ∀ (a b : Fin 4), |S✝ [(0, a), (1, b)]| ≤ ε
      --> zxy : ∀ (p q a b : Fin 4), |S✝ [(2, p), (2, q), (0, a), (1, b)]| ≤ ε
      --> zero : ∀ (l : List Var), (∀ (c Ω : Fin 4 → Fin 4 → ℝ) (S : List Var → ℝ), Axial c Ω S → S l = 0) → |S✝ l| ≤ 6 * ε
      --> c Ω : Fin 4 → Fin 4 → ℝ;  H : Axial c Ω S
      --> ⊢ comb [(-1, [i, j]), (dl 0 0 * ep i.1 j.1, [(0, i.2), (1, j.2)])] S = 0
      simp [comb, H.m2, show dl 0 0 = 1 by simp [dl], show ep 0 1 = 1 by simp [dl, ep]]
    --> this : comb [(-1, [i, j]), (dl 0 0 * ep i.1 j.1, [(0, i.2), (1, j.2)])] S = 0
    have k := co 0 0 i.1 j.1 _ (xy i.2 j.2)
    --> k : |dl 0 0 * ep i.1 j.1 * S [(0, i.2), (1, j.2)]| ≤ ε
    simp only [comb, List.map_cons, List.map_nil, List.sum_cons, List.sum_nil, abs_le] at this k ⊢; /-> this : -1 * S [i, j] + (dl 0 0 * ep i.1 j.1 * S [(0, i.2), (1, j.2)] + 0) = 0;  k : -ε ≤ dl 0 0 * ep i.1 j.1 * S [(0, i.2), (1, j.2)] ∧ dl 0 0 * ep i.1 j.1 * S [(0, i.2), (1, j.2)] ≤ ε  ⊢ -(6 * ε) ≤ S [i, j] ∧ S [i, j] ≤ 6 * ε -/ constructor <;> linarith
  | [i, j, k, l], _ =>
    --> hl : l✝.length ≤ 4;  i j k l : Var;  x✝ : [i, j, k, l].length ≤ 4  ⊢ |S [i, j, k, l]| ≤ 6 * ε
    let T (i j k l : Var) : ℝ × List Var := (dl i.1 j.1 * ep k.1 l.1, [(2, i.2), (2, j.2), (0, k.2), (1, l.2)])
    have := z [(-1, [i, j, k, l]), T i j k l, T i k j l, T i l j k, T j k i l, T j l i k, T k l i j] fun c Ω S H => by
      --> z : ∀ (L : List (ℝ × List Var)), Null L → comb L S✝ = 0
      --> h2 : ∀ (t : Fin 3), |comb (ax2 (t + 1).castSucc (t + 2).castSucc) S✝| ≤ ε
      --> h4 : ∀ (c d t : Fin 3), |comb (ax4 1 (t + 1).castSucc (t + 2).castSucc c.castSucc d.castSucc) S✝| ≤ ε
      --> n2 : ∀ (a : Fin 4), a ≠ 3 → ∀ (b : Fin 4), b ≠ 3 → |comb (ax2 a b) S✝| ≤ ε
      --> n4 : ∀ (c : Fin 4), c ≠ 3 → ∀ (d : Fin 4), d ≠ 3 → ∀ (a : Fin 4), a ≠ 3 → ∀ (b : Fin 4), b ≠ 3 → |comb (ax4 1 a b c d) S✝| ≤ ε
      --> xy : ∀ (a b : Fin 4), |S✝ [(0, a), (1, b)]| ≤ ε
      --> zxy : ∀ (p q a b : Fin 4), |S✝ [(2, p), (2, q), (0, a), (1, b)]| ≤ ε
      --> zero : ∀ (l : List Var), (∀ (c Ω : Fin 4 → Fin 4 → ℝ) (S : List Var → ℝ), Axial c Ω S → S l = 0) → |S✝ l| ≤ 6 * ε
      --> c Ω : Fin 4 → Fin 4 → ℝ;  H : Axial c Ω S
      --> ⊢ comb [(-1, [i, j, k, l]), T i j k l, T i k j l, T i l j k, T j k i l, T j l i k, T k l i j] S = 0
      have e : ∀ p q a b, S [(2, p), (2, q), (0, a), (1, b)] = c p q * Ω a b := by simp [H.m4, dl, ep]
      simp [comb, T, e, H.m4 i j k l]; ring
    --> this : comb [(-1, [i, j, k, l]), T i j k l, T i k j l, T i l j k, T j k i l, T j l i k, T k l i j] S = 0
    have b := fun i j k l : Var => abs_le.1 (co i.1 j.1 k.1 l.1 _ (zxy i.2 j.2 k.2 l.2))
    --> b : ∀ (i j k l : Var), -ε ≤ dl i.1 j.1 * ep k.1 l.1 * S [(2, i.2), (2, j.2), (0, k.2), (1, l.2)] ∧ dl i.1 j.1 * ep k.1 l.1 * S [(2, i.2), (2, j.2), (0, k.2), (1, l.2)] ≤ ε
    simp only [comb, T, List.map_cons, List.map_nil, List.sum_cons, List.sum_nil, abs_le] at this ⊢
    --> ⊢ -(6 * ε) ≤ S [i, j, k, l] ∧ S [i, j, k, l] ≤ 6 * ε
    constructor <;> linarith [b i j k l, b i k j l, b i l j k, b j k i l, b j l i k, b k l i j]
  --> head✝⁴ head✝³ head✝² head✝¹ head✝ : Var
  --> h : (head✝⁴ :: head✝³ :: head✝² :: head✝¹ :: head✝ :: tail✝).length ≤ 4
  --> ⊢ |S (head✝⁴ :: head✝³ :: head✝² :: head✝¹ :: head✝ :: tail✝)| ≤ 6 * ε
  | _ :: _ :: _ :: _ :: _ :: _, h => simp only [List.length_cons] at h; /-> h : tail✝.length + 1 + 1 + 1 + 1 + 1 ≤ 4 -/ omega

def halfS : S3 := ⟨1 / 2, 1 / 2, 1 / 2, 0, 0, 0⟩
def g0 (x : Conf 4) : ℝ := exp (-(Qf halfS x x + 1 / 2 * Cf x x) / 2)

lemma small_overlaps {ρ : Conf 4 → ℝ} (W : Wt ρ) (K : (fun x => g0 x * ρ x) ∈ kills) {ε : ℝ}
    (h2 : ∀ t, ∃ I, HasInt (fun x => nn (Pi.single t 1) x x * (g0 x * ρ x)) I ∧ |I| ≤ Zc * ε)
    (h4 : ∀ c d t, ∃ I, HasInt (fun x => nn (Pi.single t 1) x x * (∑ k, jac x k c * jac x k d) * (g0 x * ρ x)) I ∧ |I| ≤ Zc * ε)
    (α : Occ 4) (hα : deg α < 5) : (∫ x, ρ x * Hm α x) ^ 2 ≤ 472392 * Zc * ε ^ 2 := by
  have eg : ∀ x, g0 x = exp (-(∑ p, x p ^ 2) / 4) := fun x => by
    --> x : Conf 4  ⊢ g0 x = rexp ((-∑ p, x p ^ 2) / 4)
    rw [g0, sq_jac]; congr 1; simp only [Qf, S3.q, halfS, S3.one, Fin.sum_univ_three]; ring
  obtain ⟨c, c0, hc⟩ : ∃ c > 0, ∀ x, Hm 0 x = c * g0 x := ⟨∏ _i : Ix 4, 1 / hc 0, by have := hc_pos 0; positivity, fun x => by
    --> x : Ix 4 → ℝ  ⊢ (Hm 0) x = (∏ _i, 1 / hc 0) * g0 x
    simp only [eg, Hm, uncurry, herm_apply, hf_apply, Pi.zero_apply, He, prod_mul_distrib, ← exp_sum, ← sum_div, sum_neg_distrib]⟩
  have cZ : c ^ 2 * Zc = 2 := by
    have := Hm_orth (0 : Occ 4) 0
    --> this : (ip (Hm 0)) (Hm 0) = if 0 = 0 then 1 else 0
    have e : ∀ x, Hm 0 x * Hm 0 x = c ^ 2 * exp (-(∑ p : Ix 4, x p ^ 2) / 2) := fun x => by
      --> x : Ix 4 → ℝ  ⊢ (Hm 0) x * (Hm 0) x = c ^ 2 * rexp ((-∑ p, x p ^ 2) / 2)
      rw [hc, eg, mul_mul_mul_comm, ← exp_add, sq]; congr 2; /-> ⊢ (-∑ p, x p ^ 2) / 4 + (-∑ p, x p ^ 2) / 4 = (-∑ p, x p ^ 2) / 2 -/ ring
    simp only [ip_apply, e, integral_const_mul, if_true] at this; rw [Zc]; /-> this : c ^ 2 * ∫ (a : Ix 4 → ℝ), rexp ((-∑ p, a p ^ 2) / 2) = 1  ⊢ c ^ 2 * (2 * ∫ (x : Conf 4), rexp ((-∑ p, x p ^ 2) / 2)) = 2 -/ linarith
  obtain ⟨T, hT⟩ : ∃ T : Occ 4 → List Var → ℝ, ∀ α l, HasInt (fun x => ρ x * mono l x * Hm α x) (T α l) :=
    ⟨_, fun α l => ⟨W.mul (tg_mono l) _, rfl⟩⟩
  have h0 := comb_int (h := fun x => c * (g0 x * ρ x)) fun l => (hT 0 l).congr fun x => by rw [hc]; /-> l : List Var;  x : Ix 4 → ℝ  ⊢ ρ x * mono l x * (c * g0 x) = mono l x * (c * (g0 x * ρ x)) -/ ring
  --> h0 : ∀ (L : List (ℝ × List Var)), HasInt (fun x => (comb L fun x_1 => mono x_1 x) * (c * (g0 x * ρ x))) (comb L (T 0))
  have base := small_moments (S := T 0) (ε := c * (Zc * ε))
    (fun L n => by rw [(h0 L).eq ((K L n).mul c) fun x => by ring, mul_zero])
    (fun t => by
      --> t : Fin 3  ⊢ |comb (ax2 (t + 1).castSucc (t + 2).castSucc) (T 0)| ≤ c * (Zc * ε)
      obtain ⟨I, a, b⟩ := h2 t
      --> I : ℝ;  a : HasInt (fun x => nn (Pi.single t 1) x x * (g0 x * ρ x)) I;  b : |I| ≤ Zc * ε
      rw [(h0 _).eq (a.mul c) fun x => by fin_cases t <;> simp [comb, ax2, mono, zz, nn, trip] <;> ring, abs_mul, abs_of_pos c0]; /-> ⊢ c * |I| ≤ c * (Zc * ε) -/ gcongr)
    (fun p q t => by
      --> p q t : Fin 3
      --> ⊢ |comb (ax4 1 (t + 1).castSucc (t + 2).castSucc p.castSucc q.castSucc) (T 0)| ≤ c * (Zc * ε)
      obtain ⟨I, a, b⟩ := h4 p q t
      --> I : ℝ;  a : HasInt (fun x => (nn (Pi.single t 1) x x * ∑ k, jac x k p * jac x k q) * (g0 x * ρ x)) I
      --> b : |I| ≤ Zc * ε
      have j : ∀ x k (a : Fin 3), zz x (k, a.castSucc) = jac x k a := fun x k a => by fin_cases a <;> rfl
      rw [(h0 _).eq (a.mul c) fun x => by
        --> x : Ix 4 → ℝ
        --> ⊢ (comb … fun x_1 => mono x_1 x) * (c * (g0 x * ρ x)) = c * ((nn (Pi.single t 1) x x * ∑ k, jac x k p * jac x k q) * (g0 x * ρ x))
        simp [comb, ax4, mono, j]; fin_cases t <;> simp [nn, trip, Fin.sum_univ_three] <;> ring, abs_mul, abs_of_pos c0]; gcongr)
  --> base : ∀ (l : List Var), l.length ≤ 4 → |T 0 l| ≤ 6 * (c * (Zc * ε))
  have ind : ∀ n α l, deg α = n → n + l.length ≤ 4 → |T α l| ≤ 3 ^ n * (6 * (c * (Zc * ε))) := fun n => by
    --> n : ℕ
    --> ⊢ ∀ (α : Occ 4) (l : List Var), deg α = n → n + l.length ≤ 4 → |T α l| ≤ 3 ^ n * (6 * (c * (Zc * ε)))
    have M0 := (abs_nonneg _).trans (base [] (by simp))
    --> M0 : 0 ≤ 6 * (c * (Zc * ε))
    generalize 6 * (c * (Zc * ε)) = M at base M0
    --> M : ℝ;  base : ∀ (l : List Var), l.length ≤ 4 → |T 0 l| ≤ M;  M0 : 0 ≤ M
    --> ⊢ ∀ (α : Occ 4) (l : List Var), deg α = n → n + l.length ≤ 4 → |T α l| ≤ 3 ^ n * M
    induction n using Nat.strong_induction_on with | _ n ih => ?_
    --> ih : ∀ m < n, ∀ (α : Occ 4) (l : List Var), deg α = m → m + l.length ≤ 4 → |T α l| ≤ 3 ^ m * M
    rintro α l rfl hl
    --> hα : deg α✝ < 5;  l : List Var
    --> ih : ∀ m < deg α, ∀ (α : Occ 4) (l : List Var), deg α = m → m + l.length ≤ 4 → |T α l| ≤ 3 ^ m * M
    --> hl : deg α + l.length ≤ 4  ⊢ |T α l| ≤ 3 ^ deg α * M
    by_cases e : α = 0
    --> e : α = 0
    · simpa [e, deg, lev] using base l (by omega)
    --> e : ¬α = 0
    obtain ⟨i, k, m, hm⟩ : ∃ i k m, α i k = m + 1 := by by_contra! H; /-> H : ∀ (i : Fin 4) (k : Fin 3) (m : ℕ), α i k ≠ m + 1  ⊢ False -/ exact e (by ext i k; have := H i k (α i k - 1); simp; /-> i : Fin 4;  k : Fin 3;  this : α i k ≠ α i k - 1 + 1  ⊢ α i k = 0 -/ omega)
    let β (v : ℕ) : Occ 4 := update α i (update (α i) k v)
    have db : ∀ v, deg (β v) + (m + 1) = deg α + v := fun v => by
      --> v : ℕ  ⊢ deg (β v) + (m + 1) = deg α + v
      rw [← hm]; simp only [β, deg_eq i, spec_update, update_self, lev]; /-> ⊢ spec i α + (update (α i) k v 0 + update (α i) k v 1 + update (α i) k v 2) + α i k = spec i α + (α i 0 + α i 1 + α i 2) + v -/ fin_cases k <;> simp <;> omega
    have ub : ∀ v, uncurry (β v) = update (uncurry α) (i, k) v := fun v => by
      --> v : ℕ  ⊢ uncurry (β v) = update (uncurry α) (i, k) v
      ext ⟨l, c⟩; /-> c0 : c✝ > 0;  hc : ∀ (x : Ix 4 → ℝ), (Hm 0) x = c✝ * g0 x;  cZ : c✝ ^ 2 * Zc = 2;  h0 : ∀ (L : List (ℝ × List Var)), HasInt (fun x => (comb L fun x_1 => mono x_1 x) * (c✝ * (g0 x * ρ x))) (comb L (T 0));  hl : deg α + l✝.length ≤ 4;  l : Fin 4;  c : Fin 3  ⊢ uncurry (β v) (l, c) = update (uncurry α) (i, k) v (l, c) -/ by_cases h : l = i <;> by_cases h' : c = k <;> simp [β, h, h']
    obtain ⟨s, s1, hs⟩ : ∃ s : Fin 4 → ℝ, (∀ a, |s a| = 1 / 2) ∧ ∀ x, x (i, k) = ∑ a, s a * zz x (k, a) :=
      ⟨fun a => ![(Jz 0 i : ℝ), Jz 1 i, Jz 2 i, 1] a / 2, fun a => by fin_cases a <;> fin_cases i <;> simp [Jz, abs_div],
        fun x => by fin_cases i <;> simp [Fin.sum_univ_four, Jz, zz, jac, cen] <;> ring⟩
    have r := ((hT α l).mul √(m + 1)).eq ((HasInt.sum univ fun a _ => (hT (β m) ((k, a) :: l)).mul (s a)).add ((hT (β (m - 1)) l).mul (-√m))) fun x => by
      --> x : Ix 4 → ℝ
      --> ⊢ √(↑m + 1) * (ρ x * mono l x * (Hm α) x) = ∑ i, s i * (ρ x * mono ((k, i) :: l) x * (Hm (β m)) x) + -√↑m * (ρ x * mono l x * (Hm (β (m - 1))) x)
      have := herm_mul (uncurry (β m)) (i, k) x
      --> this : x (i, k) * (herm (uncurry (β m))) x = √(↑(uncurry (β m) (i, k)) + 1) * (herm (update (uncurry (β m)) (i, k) (uncurry (β m) (i, k) + 1))) x + √↑(uncurry (β m) (i, k)) * (herm (update (uncurry (β m)) (i, k) (uncurry (β m) (i, k) - 1))) x
      have us : update (uncurry α) (i, k) (m + 1) = uncurry α := update_eq_self_iff.2 hm.symm
      simp only [ub, update_self, update_idem, us, hs x, Fin.sum_univ_four] at this
      --> this : (s 0 * zz x (k, 0) + s 1 * zz x (k, 1) + s 2 * zz x (k, 2) + s 3 * zz x (k, 3)) * (herm (update (uncurry α) (i, k) m)) x = √(↑m + 1) * (herm (uncurry α)) x + √↑m * (herm (update (uncurry α) (i, k) (m - 1))) x
      simp only [Hm, ub, mono_cons, Fin.sum_univ_four]; linear_combination -ρ x * mono l x * this
    --> r : √(↑m + 1) * T α l = ∑ i, s i * T (β m) ((k, i) :: l) + -√↑m * T (β (m - 1)) l
    have d1 := db m; have d2 := db (m - 1)
    --> d1 : deg (β m) + (m + 1) = deg α + m;  d2 : deg (β (m - 1)) + (m + 1) = deg α + (m - 1)
    have a1 : |∑ a, s a * T (β m) ((k, a) :: l)| ≤ ∑ a : Fin 4, 1 / 2 * (3 ^ deg (β m) * M) := (abs_sum_le_sum_abs _ _).trans (sum_le_sum fun a _ => by
      --> a : Fin 4;  x✝ : a ∈ univ  ⊢ |s a * T (β m) ((k, a) :: l)| ≤ 1 / 2 * (3 ^ deg (β m) * M)
      rw [abs_mul, s1]; gcongr; /-> ⊢ |T (β m) ((k, a) :: l)| ≤ 3 ^ deg (β m) * M -/ exact ih _ (by omega) _ _ rfl (by simp; /-> ⊢ deg (β m) + (l.length + 1) ≤ 4 -/ omega))
    have a2 : |T (β (m - 1)) l| ≤ 3 ^ deg (β m) * M := (ih _ (by omega) _ _ rfl (by omega)).trans
      (mul_le_mul_of_nonneg_right (pow_le_pow_right₀ (by norm_num) (by omega)) M0)
    have a3 := (congrArg abs r).le.trans (abs_add_le _ _)
    --> a3 : |√(↑m + 1) * T α l| ≤ |∑ i, s i * T (β m) ((k, i) :: l)| + |-√↑m * T (β (m - 1)) l|
    simp only [abs_mul, abs_neg, abs_of_nonneg (sqrt_nonneg _)] at a3
    --> a3 : √(↑m + 1) * |T α l| ≤ |∑ i, s i * T (β m) ((k, i) :: l)| + √↑m * |T (β (m - 1)) l|
    rw [Fin.sum_const, nsmul_eq_mul] at a1; push_cast at a1
    --> a1 : |∑ a, s a * T (β m) ((k, a) :: l)| ≤ 4 * (1 / 2 * (3 ^ deg (β m) * M))
    have q1 : 1 ≤ √((m : ℝ) + 1) := by simp
    have q2 : √m ≤ √((m : ℝ) + 1) := by gcongr; /-> ⊢ ↑m ≤ ↑m + 1 -/ linarith
    rw [show deg α = deg (β m) + 1 by omega, pow_succ]
    --> ⊢ |T α l| ≤ 3 ^ deg (β m) * 3 * M
    refine le_of_mul_le_mul_left ?_ (one_pos.trans_le q1)
    --> ⊢ √(↑m + 1) * |T α l| ≤ √(↑m + 1) * (3 ^ deg (β m) * 3 * M)
    linarith [mul_le_mul q2 a2 (abs_nonneg _) (sqrt_nonneg _), mul_le_mul_of_nonneg_right q1 ((abs_nonneg _).trans a2)]
  have M0 := (abs_nonneg _).trans (base [] (by simp))
  --> M0 : 0 ≤ 6 * (c * (Zc * ε))
  have := (ind _ α [] rfl (by simp; omega)).trans (mul_le_mul_of_nonneg_right (pow_le_pow_right₀ (by norm_num) (show deg α ≤ 4 by omega)) M0)
  --> this : |T α []| ≤ 3 ^ 4 * (6 * (c * (Zc * ε)))
  rw [((hT α []).congr (G := fun x => ρ x * Hm α x) (by simp [mono])).2, ← sq_abs]
  --> ⊢ |T α []| ^ 2 ≤ 472392 * Zc * ε ^ 2
  exact (pow_le_pow_left₀ (abs_nonneg _) this 2).trans_eq (by linear_combination 486 ^ 2 * Zc * ε ^ 2 * cZ)

end HP
end

/-! # The triplet: the energy is six times that of one pair -/
noncomputable section
namespace HP
open MeasureTheory SchwartzMap Finset Function Real Filter Topology Equiv

abbrev S4 := Perm (Fin 4)
def Rz (σ : S4) (a b : Fin 3) : ℤ := (Jz a 0 * Jz b (σ 0) + Jz a 1 * Jz b (σ 1) + Jz a 2 * Jz b (σ 2) + Jz a 3 * Jz b (σ 3)) / 4
def sg (σ : S4) : ℤ := Perm.sign σ
def el (g : ℕ) : S4 := (Equiv.swap 1 2 * Equiv.swap 2 3) ^ (g / 8) * (Fin.revPerm ^ (g / 4 % 2) * (Equiv.swap 2 3 ^ (g / 2 % 2) * Equiv.swap 0 1 ^ (g % 2)))

lemma el_bij : Bijective fun g : Fin 24 => el g :=
  (Fintype.bijective_iff_injective_and_card _).2 ⟨by unfold Injective; decide +kernel, by simp [Fintype.card_perm, Nat.factorial]⟩
lemma all_el {P : S4 → Prop} (h : ∀ g : Fin 24, P (el g)) (σ : S4) : P σ := el_bij.2.forall.2 h σ

lemma Rz_J : ∀ (σ : S4) a i, ∑ b, Rz σ a b * Jz b (σ i) = Jz a i := all_el (by decide +kernel)
lemma Rz_four : ∀ (σ : S4) a b, 4 * Rz σ a b = ∑ i, Jz a i * Jz b (σ i) := all_el (by decide +kernel)
lemma Rz_orth : ∀ (σ : S4) a b, ∑ c, sg σ * Rz σ a c * (sg σ * Rz σ b c) = if a = b then 1 else 0 := all_el (by decide +kernel)
lemma Rz_cof : ∀ (σ : S4) a b, sg σ * (Rz σ (a + 1) (b + 1) * Rz σ (a + 2) (b + 2) - Rz σ (a + 1) (b + 2) * Rz σ (a + 2) (b + 1)) = Rz σ a b :=
  all_el (by decide +kernel)
lemma Rz_mul (σ τ : S4) (a c : Fin 3) : Rz (σ * τ) a c = ∑ b, Rz τ a b * Rz σ b c := by
  refine mul_left_cancel₀ (show (4 : ℤ) ≠ 0 by decide) ?_
  --> ⊢ 4 * Rz (σ * τ) a c = 4 * ∑ b, Rz τ a b * Rz σ b c
  simp only [mul_sum, mul_left_comm (4 : ℤ), Rz_four, ← Rz_J τ a, sum_mul]
  --> ⊢ ∑ x, ∑ i, Rz τ a i * Jz i (τ x) * Jz c ((σ * τ) x) = ∑ x, ∑ i, Rz τ a x * (Jz x i * Jz c (σ i))
  rw [sum_comm]; /-> ⊢ ∑ y, ∑ x, Rz τ a y * Jz y (τ x) * Jz c ((σ * τ) x) = ∑ x, ∑ i, Rz τ a x * (Jz x i * Jz c (σ i)) -/ exact sum_congr rfl fun b _ => Fintype.sum_equiv τ _ _ fun i => mul_assoc _ _ _

/-- A permutation of the electrons, acting on their places and on their spins. -/
def act (σ : S4) : Trio →ₗ[ℝ] Trio := LinearMap.pi fun s => ∑ t, (sg σ * Rz σ t s : ℝ) • prm σ ∘ₗ LinearMap.proj t

lemma act_apply (σ : S4) (F : Trio) (s : Fin 3) : act σ F s = ∑ t, (sg σ * Rz σ t s : ℝ) • prm σ (F t) := by simp [act]

lemma act_mul (σ τ : S4) (F : Trio) : act σ (act τ F) = act (σ * τ) F := by
  funext s
  --> s : Fin 3  ⊢ (act σ) ((act τ) F) s = (act (σ * τ)) F s
  simp only [act_apply, Fin.sum_univ_three, map_add, map_smul, prm_mul, Rz_mul, sg, map_mul]; push_cast; module

lemma act_one (F : Trio) : act 1 F = F := by
  funext s; /-> s : Fin 3  ⊢ (act 1) F s = F s -/ simp [act_apply, sg, (by decide : ∀ a b, Rz 1 a b = if a = b then 1 else 0), prm_one]

lemma vb_act {B B' : Form} {σ : S4} (h : ∀ f g, B' (prm σ f) (prm σ g) = B f g) (F G : Trio) : vb B' (act σ F) (act σ G) = vb B F G := by
  trans ∑ a, ∑ b, ((∑ c, sg σ * Rz σ a c * (sg σ * Rz σ b c) : ℤ) : ℝ) * B (F a) (G b)
  --> ⊢ ((vb B') ((act σ) F)) ((act σ) G) = ∑ a, ∑ b, ↑(∑ c, sg σ * Rz σ a c * (sg σ * Rz σ b c)) * (B (F a)) (G b)
  · simp only [vb_apply, act_apply, Fin.sum_univ_three, map_add, map_smul, LinearMap.add_apply, LinearMap.smul_apply, h, smul_eq_mul]; push_cast; ring
  --> ⊢ ∑ a, ∑ b, ↑(∑ c, sg σ * Rz σ a c * (sg σ * Rz σ b c)) * (B (F a)) (G b) = ((vb B) F) G
  · simp only [Rz_orth]; /-> ⊢ ∑ x, ∑ x_1, ↑(if x = x_1 then 1 else 0) * (B (F x)) (G x_1) = ((vb B) F) G -/ simp [vb_apply]

lemma vb_comm {B : Form} (h : ∀ f g, B f g = B g f) (F G : Trio) : vb B F G = vb B G F := by simp only [vb_apply, h]

/-- A triplet state of fermions. -/
def Fermi (F : Trio) : Prop := ∀ σ, act σ F = F
def symm (F : Trio) : Trio := ∑ g ∈ range 24, act (el g) F
def stab (F : Trio) : Trio := ∑ g ∈ range 4, act (el g) F

lemma symm_fermi (F : Trio) : Fermi (symm F) := fun σ => by
  --> ⊢ (act σ) (symm F) = symm F
  rw [symm, sum_range, el_bij.sum_comp fun σ => act σ F, map_sum]
  --> ⊢ ∑ x, (act σ) ((act x) F) = ∑ i, (act i) F
  exact Fintype.sum_equiv (Equiv.mulLeft σ) _ _ fun τ => act_mul _ _ _

lemma stab_fix (F : Trio) {g : ℕ} (hg : g < 4) : act (el g) (stab F) = stab F := by
  rw [stab, sum_range, map_sum]
  --> ⊢ ∑ x, (act (el g)) ((act (el ↑x)) F) = ∑ i, (act (el ↑i)) F
  have : ∀ g : Fin 4, (∀ h : Fin 4, g ^^^ (g ^^^ h) = h) ∧ ∀ h : Fin 4, el g * el h = el (g ^^^ h : Fin 4) := by decide +kernel
  obtain ⟨a, b⟩ := this ⟨g, hg⟩
  --> a : ∀ (h : Fin 4), ⟨g, hg⟩ ^^^ (⟨g, hg⟩ ^^^ h) = h
  --> b : ∀ (h : Fin 4), el ↑⟨g, hg⟩ * el ↑h = el ↑(⟨g, hg⟩ ^^^ h)
  exact Fintype.sum_bijective _ (Involutive.bijective a) _ _ fun h => by rw [act_mul, b h]

lemma vb_sum {B : Form} {n : ℕ} (h : ∀ g < n, ∀ f k, B (prm (el g) f) (prm (el g) k) = B f k) (F : Trio) {G : Trio}
    (hG : ∀ g < n, act (el g) G = G) : vb B (∑ g ∈ range n, act (el g) F) G = n * vb B F G := by
  rw [map_sum, LinearMap.sum_apply, sum_congr rfl (g := fun _ => vb B F G) fun g hg => by
    --> g : ℕ;  hg : g ∈ range n  ⊢ ((vb B) ((act (el g)) F)) G = ((vb B) F) G
    rw [← vb_act (h g (mem_range.1 hg)) F G, hG g (mem_range.1 hg)]]
  --> ⊢ ∑ x ∈ range n, ((vb B) F) G = ↑n * ((vb B) F) G
  simp

lemma stab_dst {g : ℕ} (hg : g < 4) (f k : State 4) : wip (dst 0 1) (prm (el g) f) (prm (el g) k) = wip (dst 0 1) f k := by
  refine (relab (el g) 1).wip (dst_good zero_ne_one).wt (fun x => ?_) f k
  --> x : Ix 4 → ℝ  ⊢ dst 0 1 ((relab (el g) 1).f x) = dst 0 1 x
  show dst (el g 0) (el g 1) x = _
  --> ⊢ dst ((el g) 0) ((el g) 1) x = dst 0 1 x
  rcases (by decide +kernel : ∀ g < 4, el g 0 = 0 ∧ el g 1 = 1 ∨ el g 0 = 1 ∧ el g 1 = 0) g hg with h | h <;> rw [h.1, h.2]
  --> h : (el g) 0 = 1 ∧ (el g) 1 = 0  ⊢ dst 1 0 x = dst 0 1 x
  rw [dst_comm]

/-- For fermions, every pair has the same energy. -/
lemma Fermi.pairs {F G : Trio} (hF : Fermi F) (hG : Fermi G) (w : ℝ → ℝ) (hw : Wt fun x : Conf 4 => w (dst 0 1 x)) :
    vb (tot w) F G = 6 * vb (wip fun x => w (dst 0 1 x)) F G := by
  rw [vb_tot, sum_congr rfl fun i _ => sum_congr rfl (g := fun _ => vb (wip fun x => w (dst 0 1 x)) F G) fun j hj => ?_, psum_const]
  --> ⊢ ↑4 * (↑4 - 1) / 2 * ((vb (wip fun x => w (dst 0 1 x))) F) G = 6 * ((vb (wip fun x => w (dst 0 1 x))) F) G
  · norm_num
  --> i : Fin 4;  x✝ : i ∈ univ;  j : Fin 4;  hj : j ∈ Iio i
  --> ⊢ ((vb (wip fun x => w (dst i j x))) F) G = ((vb (wip fun x => w (dst 0 1 x))) F) G
  obtain ⟨g, rfl, rfl⟩ := (by decide +kernel : ∀ i j : Fin 4, j < i → ∃ g : Fin 24, el g 0 = i ∧ el g 1 = j) i j (mem_Iio.1 hj)
  --> g : Fin 24;  x✝ : (el ↑g) 0 ∈ univ;  hj : (el ↑g) 1 ∈ Iio ((el ↑g) 0)
  --> ⊢ ((vb (wip fun x => w (dst ((el ↑g) 0) ((el ↑g) 1) x))) F) G = ((vb (wip fun x => w (dst 0 1 x))) F) G
  rw [← vb_act ((relab (el g) 1).wip hw fun _ => rfl) F G, hF, hG]; /-> ⊢ … = ((vb (wip fun x => w (dst 0 1 ((relab (el ↑g) 1).f x)))) F) G -/ rfl

lemma Lv_act (μ : ℝ) (σ : S4) (F : Trio) : Lv μ (act σ F) = act σ (Lv μ F) := by
  have : ∀ f, Lop μ (prm σ f) = prm σ (Lop μ f) := fun f => ip_ext fun k => by
    --> f : State 4;  k : Sch (Ix 4)  ⊢ (ip k) ((Lop μ) ((prm σ) f)) = (ip k) ((prm σ) ((Lop μ) f))
    rw [show k = prm σ (prm σ⁻¹ k) by rw [prm_mul, mul_inv_cancel, prm_one]]
    --> ⊢ (ip ((prm σ) ((prm σ⁻¹) k))) ((Lop μ) ((prm σ) f)) = (ip ((prm σ) ((prm σ⁻¹) k))) ((prm σ) ((Lop μ) f))
    simp only [ip_Lop, Rot.ip, Rot.num]
  funext s; /-> s : Fin 3  ⊢ (Lv μ) ((act σ) F) s = (act σ) ((Lv μ) F) s -/ simp only [Lv_apply, act_apply, map_sum, map_smul, this]

lemma vb_Ham (e lam μ : ℝ) (F G : Trio) :
    vb (Ham e lam 0) F G = vb ip (Lv μ F) G - (e + μ + 9 / 2) * vb ip F G + lam * vb Vt F G := by
  simp only [vb_apply, Fin.sum_univ_three, Ham_apply, Lv_apply, ip_comm _ (G _), ip_Lop, num_comm (F _)]; ring

lemma tot_comm (w : ℝ → ℝ) (f g : State 4) : tot w f g = tot w g f := by simp only [tot, LinearMap.sum_apply, wip_comm _ f]
lemma Ham_comm (e lam : ℝ) (f g : State 4) : Ham e lam 0 f g = Ham e lam 0 g f := by
  simp only [Ham_apply, num_comm f, ip_comm f, zero_mul, show Vt f g = Vt g f from tot_comm (·⁻¹) f g]

lemma Fermi.three {F : Trio} (h : Fermi F) (e lam : ℝ) : vb (Ham e lam 0) F F = 3 * Ham e lam 0 (F 0) (F 0) := by
  have k : ∀ s, Ham e lam 0 (F s) (F s) = Ham e lam 0 (F 0) (F 0) := fun s => by
    --> s : Fin 3  ⊢ ((Ham e lam 0) (F s)) (F s) = ((Ham e lam 0) (F 0)) (F 0)
    obtain ⟨g, hg⟩ := (by decide +kernel : ∀ s, ∃ g : Fin 24, ∀ t, sg (el g) * Rz (el g) t s = if t = 0 then 1 else 0) s
    --> g : Fin 24;  hg : ∀ (t : Fin 3), sg (el ↑g) * Rz (el ↑g) t s = if t = 0 then 1 else 0
    have := congrFun (h (el g)) s
    --> this : (act (el ↑g)) F s = F s
    simp only [act_apply, ← Int.cast_mul, hg] at this; simp at this
    --> this : (prm (el ↑g)) (F 0) = F s
    rw [← this, Ham_prm]
  rw [vb_apply, Fin.sum_univ_three, k 1, k 2]; /-> ⊢ ((Ham e lam 0) (F 0)) (F 0) + ((Ham e lam 0) (F 0)) (F 0) + ((Ham e lam 0) (F 0)) (F 0) = 3 * ((Ham e lam 0) (F 0)) (F 0) -/ ring

lemma Fermi.first {F : Trio} (h : Fermi F) : Anti (F 0) ∧ prm Fin.revPerm (F 0) = -F 0 := by
  have k : ∀ σ, (∀ t, sg σ * Rz σ t 0 = if t = 0 then -1 else 0) → prm σ (F 0) = -F 0 := fun σ hg => by
    --> σ : S4;  hg : ∀ (t : Fin 3), sg σ * Rz σ t 0 = if t = 0 then -1 else 0  ⊢ (prm σ) (F 0) = -F 0
    have := congrFun (h σ) 0
    --> this : (act σ) F 0 = F 0
    simp only [act_apply, ← Int.cast_mul, hg] at this; simp at this
    --> this : -(prm σ) (F 0) = F 0
    exact neg_eq_iff_eq_neg.1 this
  exact ⟨fun i j a b => k _ (by clear k h; revert i j; decide +kernel), k _ (by decide +kernel)⟩

def ground : Fin 3 → ℕ := ![1, 1, 0]

lemma symm_par {F : Trio} (h : ∀ s, Par (F s) ground) : Par (symm F 0) ground := fun k => by
  --> ⊢ (axis 4 k).c (symm F 0) = (-1) ^ ground k • symm F 0
  simp only [symm, Finset.sum_apply, act_apply, map_sum, map_smul, axis_prm, h _ k, smul_sum, smul_comm ((-1 : ℝ) ^ _)]

lemma extend {f : State 4} (ha : Anti f) (ht : prm Fin.revPerm f = -f) (hp : Par f ground) : ∃ F, Fermi F ∧ F 0 = f := by
  refine ⟨(8 : ℝ)⁻¹ • symm (Pi.single 0 f), fun σ => by rw [map_smul, symm_fermi], ?_⟩
  --> ⊢ (8⁻¹ • symm (Pi.single 0 f)) 0 = f
  have pw : ∀ σ : S4, prm σ f = -f → ∀ n : ℕ, prm (σ ^ n) f = (-1 : ℝ) ^ n • f := fun σ h n => by
    --> σ : S4;  h : (prm σ) f = -f;  n : ℕ  ⊢ (prm (σ ^ n)) f = (-1) ^ n • f
    induction n with
    --> ⊢ (prm (σ ^ 0)) f = (-1) ^ 0 • f
    | zero => simp [prm_one]
    --> ih : (prm (σ ^ n)) f = (-1) ^ n • f  ⊢ (prm (σ ^ (n + 1))) f = (-1) ^ (n + 1) • f
    | succ n ih => rw [pow_succ, ← prm_mul, h, map_neg, ih]; /-> ⊢ -((-1) ^ n • f) = (-1) ^ (n + 1) • f -/ module
  have k : ∀ g ∈ range 24, act (el g) (Pi.single 0 f) 0 = (if g < 8 then 1 else 0 : ℝ) • f := fun g hg => by
    --> g : ℕ;  hg : g ∈ range 24  ⊢ (act (el g)) (Pi.single 0 f) 0 = (if g < 8 then 1 else 0) • f
    rw [act_apply, Fintype.sum_eq_single 0 fun t n => by simp [n], ← Int.cast_mul,
      (by decide +kernel : ∀ g < 24, sg (el g) * Rz (el g) 0 0 = if g < 8 then (-1) ^ (g % 2) * ((-1) ^ (g / 2 % 2) * (-1) ^ (g / 4 % 2)) else 0) g (mem_range.1 hg)]
    --> ⊢ ↑(if g < 8 then (-1) ^ (g % 2) * ((-1) ^ (g / 2 % 2) * (-1) ^ (g / 4 % 2)) else 0) • (prm (el g)) (Pi.single 0 f 0) = (if g < 8 then 1 else 0) • f
    split_ifs with h
    --> h : g < 8
    --> ⊢ ↑((-1) ^ (g % 2) * ((-1) ^ (g / 2 % 2) * (-1) ^ (g / 4 % 2))) • (prm (el g)) (Pi.single 0 f 0) = 1 • f
    · simp only [el, Nat.div_eq_of_lt h, pow_zero, one_mul, ← prm_mul, Pi.single_eq_same, pw _ ht, pw _ (ha 0 1 (by decide) (by decide)),
        pw _ (ha 2 3 (by decide) (by decide)), map_smul, smul_smul]
      --> ⊢ (… * ((-1) ^ (g % 2) * (-1) ^ (g / 2 % 2) * (-1) ^ (g / 4 % 2))) • f = 1 • f
      push_cast; simp only [← pow_add]; /-> ⊢ (-1) ^ (g % 2 + (g / 2 % 2 + g / 4 % 2) + (g % 2 + g / 2 % 2 + g / 4 % 2)) • f = 1 • f -/ rw [Even.neg_one_pow (Nat.even_iff.2 (by omega))]
    --> h : ¬g < 8  ⊢ ↑0 • (prm (el g)) (Pi.single 0 f 0) = 0 • f
    · simp
  rw [Pi.smul_apply, symm, Finset.sum_apply, sum_congr rfl k, ← sum_smul, smul_smul]
  --> ⊢ (8⁻¹ * ∑ i ∈ range 24, if i < 8 then 1 else 0) • f = f
  simp only [sum_range_succ]; norm_num

/-- The size of `w + (lam / r - s) u` in the norm with weight `r`, for the one pair (0, 1). -/
def resid (lam s : ℝ) (u w : Trio) : ℝ :=
  vb (wip (dst 0 1)) w w + 2 * (lam * vb ip w u - s * vb (wip (dst 0 1)) w u) +
    lam ^ 2 * vb (wip fun x => (dst 0 1 x)⁻¹) u u - 2 * lam * s * vb ip u u + s ^ 2 * vb (wip (dst 0 1)) u u

def leak (lam s : ℝ) (u w : State 4) : State 4 →ₗ[ℝ] ℝ := wip (dst 0 1) w + lam • ip u - s • wip (dst 0 1) u

/-- The pair inequality for the reserved part `θ / r` of the repulsion.  It needs no symmetry of `η`. -/
lemma pair_square (lam s θ c a : ℝ) (u w η p : Trio) : 0 ≤ θ ^ 2 * vb (wip fun x => (dst 0 1 x)⁻¹) η η +
    2 * θ * c * (vb ip w η + lam * vb (wip fun x => (dst 0 1 x)⁻¹) u η - s * vb ip u η) + c ^ 2 * resid lam s u w -
    2 * θ * a * vb ip p η + a ^ 2 * vb (wip (dst 0 1)) p p - 2 * a * c * ∑ t, leak lam s (u t) (w t) (p t) := by
  have := sum_le_sum (s := univ) fun t _ => (dst_good (zero_ne_one : (0 : Fin 4) ≠ 1)).square ((θ • η + (c * lam) • u) t) (((c * s) • u - c • w + a • p) t)
  --> this : ∑ i, (2 * (ip (((c * s) • u - c • w + a • p) i)) ((θ • η + (c * lam) • u) i) - ((wip (dst 0 1)) (((c * s) • u - c • w + a • p) i)) (((c * s) • u - c • w + a • p) i)) ≤ ∑ i, ((wip fun x => (dst 0 1 x)⁻¹) ((θ • η + (c * lam) • u) i)) ((θ • η + (c * lam) • u) i)
  simp only [sum_sub_distrib, ← mul_sum, ← vb_apply] at this
  --> this : 2 * ((vb ip) ((c * s) • u - c • w + a • p)) (θ • η + (c * lam) • u) - ((vb (wip (dst 0 1))) ((c * s) • u - c • w + a • p)) ((c * s) • u - c • w + a • p) ≤ ((vb (wip fun x => (dst 0 1 x)⁻¹)) (θ • η + (c * lam) • u)) (θ • η + (c * lam) • u)
  simp only [map_add, map_sub, map_smul, LinearMap.add_apply, LinearMap.sub_apply, LinearMap.smul_apply, smul_eq_mul,
    vb_comm (wip_comm _) η u, vb_comm (wip_comm _) u w, vb_comm (wip_comm _) p w, vb_comm (wip_comm _) p u, vb_comm ip_comm p u] at this
  simp only [resid, leak, LinearMap.add_apply, LinearMap.sub_apply, LinearMap.smul_apply, smul_eq_mul, sum_sub_distrib, sum_add_distrib, ← mul_sum, ← vb_apply]
  --> ⊢ 0 ≤ … + c ^ 2 * (((vb (wip (dst 0 1))) w) w + 2 * (lam * ((vb ip) w) u - s * ((vb (wip (dst 0 1))) w) u) + lam ^ 2 * ((vb (wip fun x => (dst 0 1 x)⁻¹)) u) u - 2 * lam * s * ((vb ip) u) u + s ^ 2 * ((vb (wip (dst 0 1))) u) u) - 2 * θ * a * ((vb ip) p) η + a ^ 2 * ((vb (wip (dst 0 1))) p) p - 2 * a * c * (((vb (wip (dst 0 1))) w) p + lam * ((vb ip) u) p - s * ((vb (wip (dst 0 1))) u) p)
  linarith

def lowp (S : Finset (Occ 4)) : State 4 →ₗ[ℝ] State 4 := ∑ α ∈ S, (ip (Hm α)).smulRight (Hm α)
lemma lowp_apply (S : Finset (Occ 4)) (f : State 4) : lowp S f = ∑ α ∈ S, co f α • Hm α := by simp [lowp, co]
lemma co_lowp (S : Finset (Occ 4)) (f : State 4) (α : Occ 4) : co (lowp S f) α = if α ∈ S then co f α else 0 := by
  simp [lowp_apply, co, Hm_orth]
lemma ip_lowp (S : Finset (Occ 4)) (f g : State 4) : ip (lowp S f) g = ∑ α ∈ S, co f α * co g α := by simp [lowp_apply, co]
lemma lowp_norm (S : Finset (Occ 4)) (f : State 4) : ip (lowp S f) (lowp S f) = ∑ α ∈ S, co f α ^ 2 := by
  rw [ip_lowp]; /-> ⊢ ∑ α ∈ S, co f α * co ((lowp S) f) α = ∑ α ∈ S, co f α ^ 2 -/ exact sum_congr rfl fun α h => by rw [co_lowp, if_pos h, sq]

lemma Fermi.lowp {S : Finset (Occ 4)} (hS : ∀ α, α ∈ S ↔ deg α < 5) {F : Trio} (h : Fermi F) : Fermi fun s => lowp S (F s) := fun σ => by
  --> ⊢ ((act σ) fun s => (HP.lowp S) (F s)) = fun s => (HP.lowp S) (F s)
  have : ∀ f, prm σ (HP.lowp S f) = HP.lowp S (prm σ f) := fun f => by
    --> f : State 4  ⊢ (prm σ) ((HP.lowp S) f) = (HP.lowp S) ((prm σ) f)
    refine sub_eq_zero.1 (eq_zero_of_ip ((co_parseval _ _).unique (hasSum_zero.congr_fun fun α => ?_)))
    --> α : Occ 4
    --> ⊢ co ((prm σ) ((HP.lowp S) f) - (HP.lowp S) ((prm σ) f)) α * co ((prm σ) ((HP.lowp S) f) - (HP.lowp S) ((prm σ) f)) α = 0
    rw [mul_self_eq_zero, co, map_sub, ← co, ← co]
    --> ⊢ co ((prm σ) ((HP.lowp S) f)) α - co ((HP.lowp S) ((prm σ) f)) α = 0
    simp only [co_prm, co_lowp, hS, show deg (α ∘ σ) = deg α from Equiv.sum_comp _ fun l => lev (α l), sub_self]
  funext s; rw [← congrFun (h σ) s]; /-> s : Fin 3  ⊢ (act σ) (fun s => (HP.lowp S) (F s)) s = (HP.lowp S) ((act σ) F s) -/ simp only [act_apply, map_sum, map_smul, this]

/-- In the five lowest shells, the electrons aren't far apart. -/
lemma lowp_near {S : Finset (Occ 4)} (hS : ∀ α, α ∈ S ↔ deg α < 5) (f : State 4) : tot id (lowp S f) (lowp S f) ≤ 28.6 * ip (lowp S f) (lowp S f) := by
  have n : num (lowp S f) (lowp S f) ≤ 4 * ip (lowp S f) (lowp S f) := hasSum_le (fun α => by
    --> α : Occ 4  ⊢ ↑(deg α) * co ((lowp S) f) α ^ 2 ≤ 4 * (co ((lowp S) f) α * co ((lowp S) f) α)
    rw [co_lowp, ← sq]; split_ifs with h
    --> h : α ∈ S  ⊢ ↑(deg α) * co f α ^ 2 ≤ 4 * co f α ^ 2
    · gcongr; have := (hS α).1 h; norm_cast; /-> this : deg α < 5  ⊢ deg α ≤ 4 -/ omega
    --> h : α ∉ S  ⊢ ↑(deg α) * 0 ^ 2 ≤ 4 * 0 ^ 2
    · simp) (co_deg _) ((co_parseval _ _).mul_left 4)
  generalize lowp S f = p at n
  --> p : State 4;  n : (num p) p ≤ 4 * (ip p) p  ⊢ ((tot id) p) p ≤ 28.6 * (ip p) p
  have one : ∀ i : Fin 4, ∀ j ∈ Iio i, 9.5 * wip (dst i j) p p ≤ 4 * ∑ k, ip (an (j, k) p - an (i, k) p) (an (j, k) p - an (i, k) p) + 34.5625 * ip p p := fun i j hj => by
    --> i j : Fin 4;  hj : j ∈ Iio i
    --> ⊢ 9.5 * ((wip (dst i j)) p) p ≤ 4 * ∑ k, (ip ((an (j, k)) p - (an (i, k)) p)) ((an (j, k)) p - (an (i, k)) p) + 34.5625 * (ip p) p
    have ne := (mem_Iio.1 hj).ne'
    --> ne : i ≠ j
    have e : ∀ k, av (Pi.single (j, k) 1 - Pi.single (i, k) 1) p = an (j, k) p - an (i, k) p := fun k => by ext x; simp [av_apply, Dv_apply]; /-> k : Fin 3;  x : Ix 4 → ℝ  ⊢ (fderiv ℝ (⇑p) x) (Pi.single (j, k) 1) - (fderiv ℝ (⇑p) x) (Pi.single (i, k) 1) + (x (j, k) - x (i, k)) / 2 * p x = (fderiv ℝ (⇑p) x) (Pi.single (j, k) 1) + x (j, k) / 2 * p x - ((fderiv ℝ (⇑p) x) (Pi.single (i, k) 1) + x (i, k) / 2 * p x) -/ ring
    refine ((((dst_good ne).wt.has p p).mul 9.5).le (((HasInt.sum univ fun k _ => av_sq (Pi.single (j, k) 1 - Pi.single (i, k) 1) p).mul 4).add
      ((ip_has p p).mul 22.5625)) (.of_forall fun x => ?_)).trans_eq ?_
    --> x : Ix 4 → ℝ
    --> ⊢ 9.5 * (dst i j x * (p x * p x)) ≤ 4 * ∑ i_1, (((Dv (Pi.single (j, i_1) 1 - Pi.single (i, i_1) 1)) p) x ^ 2 + ((Pi.single (j, i_1) 1 - Pi.single (i, i_1) 1) ⬝ᵥ x) ^ 2 / 4 * p x ^ 2) + 22.5625 * (p x * p x)
    · have d := dst_sq i j x
      --> d : dst i j x ^ 2 = ∑ k, (x (i, k) - x (j, k)) ^ 2
      simp only [Fin.sum_univ_three, sub_dotProduct, single_dotProduct] at d ⊢
      --> d : dst i j x ^ 2 = (x (i, 0) - x (j, 0)) ^ 2 + (x (i, 1) - x (j, 1)) ^ 2 + (x (i, 2) - x (j, 2)) ^ 2
      --> ⊢ 9.5 * (dst i j x * (p x * p x)) ≤ 4 * (((Dv (Pi.single (j, 0) 1 - Pi.single (i, 0) 1)) p) x ^ 2 + (1 * x (j, 0) - 1 * x (i, 0)) ^ 2 / 4 * p x ^ 2 + (((Dv (Pi.single (j, 1) 1 - Pi.single (i, 1) 1)) p) x ^ 2 + (1 * x (j, 1) - 1 * x (i, 1)) ^ 2 / 4 * p x ^ 2) + (((Dv (Pi.single (j, 2) 1 - Pi.single (i, 2) 1)) p) x ^ 2 + (1 * x (j, 2) - 1 * x (i, 2)) ^ 2 / 4 * p x ^ 2)) + 22.5625 * (p x * p x)
      have q := fun k => sq_nonneg (Dv (Pi.single (j, k) 1 - Pi.single (i, k) 1) p x)
      --> q : ∀ (k : Fin 3), 0 ≤ ((Dv (Pi.single (j, k) 1 - Pi.single (i, k) 1)) p) x ^ 2
      linarith [q 0, q 1, q 2, sq_nonneg ((dst i j x - 4.75) * p x), congrArg (p x ^ 2 * ·) d]
    --> ⊢ 4 * ∑ i_1, ((ip ((av (Pi.single (j, i_1) 1 - Pi.single (i, i_1) 1)) p)) ((av (Pi.single (j, i_1) 1 - Pi.single (i, i_1) 1)) p) + (Pi.single (j, i_1) 1 - Pi.single (i, i_1) 1) ⬝ᵥ (Pi.single (j, i_1) 1 - Pi.single (i, i_1) 1) / 2 * (ip p) p) + 22.5625 * (ip p) p = …
    · simp only [e, sum_add_distrib]; generalize ∑ k, ip (an (j, k) p - an (i, k) p) (an (j, k) p - an (i, k) p) = y
      --> y : ℝ
      --> ⊢ 4 * (y + ∑ x, (Pi.single (j, x) 1 - Pi.single (i, x) 1) ⬝ᵥ (Pi.single (j, x) 1 - Pi.single (i, x) 1) / 2 * (ip p) p) + 22.5625 * (ip p) p = 4 * y + 34.5625 * (ip p) p
      simp [ne, ne.symm]; /-> ⊢ 4 * (y + 3 * (ip p) p) + 22.5625 * (ip p) p = 4 * y + 34.5625 * (ip p) p -/ ring
  have := sum_le_sum (s := univ) fun i _ => sum_le_sum (one i)
  --> this : ∑ i, ∑ i_1 < i, 9.5 * ((wip (dst i i_1)) p) p ≤ ∑ i, ∑ i_1 < i, (4 * ∑ k, (ip ((an (i_1, k)) p - (an (i, k)) p)) ((an (i_1, k)) p - (an (i, k)) p) + 34.5625 * (ip p) p)
  simp only [sum_add_distrib, psum_const, ← mul_sum] at this
  --> this : 9.5 * ∑ i, ∑ i_1 < i, ((wip (dst i i_1)) p) p ≤ 4 * ∑ i, ∑ i_1 < i, … + 34.5625 * (↑4 * (↑4 - 1) / 2 * (ip p) p)
  have q := pair_quanta p
  --> q : ∑ i, ∑ j < i, ∑ k, (ip ((an (j, k)) p - (an (i, k)) p)) ((an (j, k)) p - (an (i, k)) p) ≤ ↑4 * (num p) p
  simp only [tot, LinearMap.sum_apply, id]; push_cast at this q; /-> this : … ≤ … + 34.5625 * (4 * (4 - 1) / 2 * (ip p) p);  q : ∑ i, ∑ j < i, ∑ k, (ip ((an (j, k)) p - (an (i, k)) p)) ((an (j, k)) p - (an (i, k)) p) ≤ 4 * (num p) p  ⊢ ∑ x, ∑ d < x, ((wip fun x_1 => dst x d x_1) p) p ≤ 28.6 * (ip p) p -/ linarith [ip_nonneg p]

theorem triplet {e e' lam θ s μ b δ : ℝ} (hμ : μ = 6 * s - e - 9 / 2) (θ0 : 0 < θ) (ee : e ≤ e') (hb : b ≤ 1.258 * θ)
    (φ : State 4) (F : Trio) (hF : ∀ s, Par (F s) ground) (S : Finset (Occ 4)) (hS : ∀ α, α ∈ S ↔ deg α < 5)
    (gap : ∀ f, Anti f → prm Fin.revPerm f = -f → Par f ground → ip φ f = 0 → 0 ≤ Ham e' (lam - θ) 0 f f + b * ∑ α ∈ S, co f α ^ 2)
    (small : ∀ t, ∀ α ∈ S, leak lam s (symm F t) (stab (Lv μ F) t) (Hm α) ^ 2 ≤ δ)
    (up : vb (Ham e' lam 0) (symm F) (symm F) < 0)
    (low : 6 * resid lam s (symm F) (stab (Lv μ F)) + 6804 * (S.card * δ) ≤ θ * vb (Ham e lam 0) (symm F) (symm F))
    (f : State 4) (ha : Anti f) (ht : prm Fin.revPerm f = -f) (hp : Par f ground) : 0 ≤ Ham e lam 0 f f := by
  have hu := symm_fermi F; have pu := symm_par hF
  --> hu : Fermi (symm F);  pu : Par (symm F 0) ground
  have G := dst_good (zero_ne_one : (0 : Fin 4) ≠ 1)
  --> G : Good (dst 0 1)
  have key : ∀ η c, Fermi η → Par (η 0) ground → ip φ (η 0) = 0 →
      0 ≤ vb (Ham e' lam 0) η η + 2 * c * vb (Ham e lam 0) (symm F) η + c ^ 2 * vb (Ham e lam 0) (symm F) (symm F) := fun η c hη pη z => by
    --> η : Trio;  c : ℝ;  hη : Fermi η;  pη : Par (η 0) ground;  z : (ip φ) (η 0) = 0
    --> ⊢ 0 ≤ ((vb (Ham e' lam 0)) η) η + 2 * c * ((vb (Ham e lam 0)) (symm F)) η + c ^ 2 * ((vb (Ham e lam 0)) (symm F)) (symm F)
    have g := gap _ hη.first.1 hη.first.2 pη z
    --> g : 0 ≤ ((Ham e' (lam - θ) 0) (η 0)) (η 0) + b * ∑ α ∈ S, co (η 0) α ^ 2
    have g3 := hη.three e' (lam - θ)
    --> g3 : ((vb (Ham e' (lam - θ) 0)) η) η = 3 * ((Ham e' (lam - θ) 0) (η 0)) (η 0)
    have v1 : vb Vt η η = _ := hη.pairs hη (·⁻¹) G.inv
    --> v1 : ((vb Vt) η) η = 6 * ((vb (wip fun x => (dst 0 1 x)⁻¹)) η) η
    have v2 : vb Vt (symm F) η = _ := hu.pairs hη (·⁻¹) G.inv
    -- The multiplier `Lv μ (symm F) / 6 - stab (Lv μ F)` vanishes against fermions.
    --> v2 : ((vb Vt) (symm F)) η = 6 * ((vb (wip fun x => (dst 0 1 x)⁻¹)) (symm F)) η
    have mult : vb ip (Lv μ (symm F)) η = 6 * vb ip (stab (Lv μ F)) η := by
      rw [symm, map_sum (Lv μ)]; simp only [Lv_act]
      --> ⊢ ((vb ip) (∑ x ∈ range 24, (act (el x)) ((Lv μ) F))) η = 6 * ((vb ip) (stab ((Lv μ) F))) η
      rw [stab, vb_sum (fun _ _ => Rot.ip _) _ fun _ _ => hη _, vb_sum (fun _ _ => Rot.ip _) _ fun _ _ => hη _]; /-> ⊢ ↑24 * ((vb ip) ((Lv μ) F)) η = 6 * (↑4 * ((vb ip) ((Lv μ) F)) η) -/ ring
    have fp := hη.lowp hS
    --> fp : Fermi fun s => (lowp S) (η s)
    obtain ⟨p, ep⟩ : ∃ p : Trio, p = fun s => lowp S (η s) := ⟨_, rfl⟩
    rw [← ep] at fp
    --> fp : Fermi p
    have n1 : vb ip p p = 3 * ∑ α ∈ S, co (η 0) α ^ 2 := by
      have a := fp.three 0 0; have b := fp.three 1 0
      --> hb : b✝ ≤ 1.258 * θ
      --> gap : ∀ (f : State 4), Anti f → (prm Fin.revPerm) f = -f → Par f ground → (ip φ) f = 0 → 0 ≤ ((Ham e' (lam - θ) 0) f) f + b✝ * ∑ α ∈ S, co f α ^ 2
      --> g : 0 ≤ ((Ham e' (lam - θ) 0) (η 0)) (η 0) + b✝ * ∑ α ∈ S, co (η 0) α ^ 2
      --> a : ((vb (Ham 0 0 0)) p) p = 3 * ((Ham 0 0 0) (p 0)) (p 0)
      --> b : ((vb (Ham 1 0 0)) p) p = 3 * ((Ham 1 0 0) (p 0)) (p 0)
      simp only [vb_apply, Ham_apply, Fin.sum_univ_three, ep, lowp_norm] at a b ⊢; /-> ⊢ ∑ α ∈ S, co (η 0) α ^ 2 + ∑ α ∈ S, co (η 1) α ^ 2 + ∑ α ∈ S, co (η 2) α ^ 2 = 3 * ∑ α ∈ S, co (η 0) α ^ 2 -/ linarith
    have n2 : vb ip p η = vb ip p p := by simp only [vb_apply, ep, lowp_norm]; /-> ⊢ ∑ s, (ip ((lowp S) (η s))) (η s) = ∑ x, ∑ α ∈ S, co (η x) α ^ 2 -/ simp only [ip_lowp, sq]
    have n3 : 6 * vb (wip (dst 0 1)) p p ≤ 28.6 * vb ip p p := (fp.pairs fp id G.wt).ge.trans (by
      --> ⊢ ((vb (tot id)) p) p ≤ 28.6 * ((vb ip) p) p
      simp only [vb_apply, ep, mul_sum]; /-> ⊢ ∑ s, ((tot id) ((lowp S) (η s))) ((lowp S) (η s)) ≤ ∑ i, 28.6 * (ip ((lowp S) (η i))) ((lowp S) (η i)) -/ exact sum_le_sum fun _ _ => lowp_near hS _)
    have n4 : ∀ t, -(2.52 * θ * c) * leak lam s (symm F t) (stab (Lv μ F) t) (p t) ≤ 0.0007 * θ ^ 2 * ip (p t) (p t) + S.card * (2268 * c ^ 2 * δ) := fun t => by
      --> t : Fin 3
      --> ⊢ -(2.52 * θ * c) * (leak lam s (symm F t) (stab ((Lv μ) F) t)) (p t) ≤ 7e-4 * θ ^ 2 * (ip (p t)) (p t) + ↑(#S) * (2268 * c ^ 2 * δ)
      simp only [ep, lowp_norm]; rw [lowp_apply, map_sum, ← nsmul_eq_mul, ← sum_const, mul_sum, mul_sum, ← sum_add_distrib]
      --> ⊢ ∑ i ∈ S, -(2.52 * θ * c) * … (co (η t) i • Hm i) ≤ ∑ x ∈ S, (7e-4 * θ ^ 2 * co (η t) x ^ 2 + 2268 * c ^ 2 * δ)
      refine sum_le_sum fun α h => ?_
      --> α : Occ 4;  h : α ∈ S
      --> ⊢ -(2.52 * θ * c) * … (co (η t) α • Hm α) ≤ 7e-4 * θ ^ 2 * co (η t) α ^ 2 + 2268 * c ^ 2 * δ
      rw [map_smul, smul_eq_mul]
      --> ⊢ -(2.52 * θ * c) * (co (η t) α * … (Hm α)) ≤ …
      linarith [mul_le_mul_of_nonneg_left (small t α h) (sq_nonneg c), sq_nonneg (θ * co (η t) α + 1800 * c * leak lam s (symm F t) (stab (Lv μ F) t) (Hm α))]
    replace n4 := sum_le_sum (s := univ) fun t _ => n4 t
    --> n4 : ∑ i, -(2.52 * θ * c) * (leak lam s (symm F i) (stab ((Lv μ) F) i)) (p i) ≤ ∑ i, (7e-4 * θ ^ 2 * (ip (p i)) (p i) + ↑(#S) * (2268 * c ^ 2 * δ))
    rw [sum_add_distrib, ← mul_sum, ← mul_sum, ← vb_apply, Fin.sum_const, nsmul_eq_mul] at n4
    --> n4 : -(2.52 * θ * c) * ∑ i, … ≤ 7e-4 * θ ^ 2 * ((vb ip) p) p + ↑3 * (↑(#S) * (2268 * c ^ 2 * δ))
    have sq := pair_square lam s θ c (0.21 * θ) (symm F) (stab (Lv μ F)) η p
    --> sq : 0 ≤ θ ^ 2 * ((vb (wip fun x => (dst 0 1 x)⁻¹)) η) η + 2 * θ * c * (((vb ip) (stab ((Lv μ) F))) η + lam * ((vb (wip fun x => (dst 0 1 x)⁻¹)) (symm F)) η - s * ((vb ip) (symm F)) η) + c ^ 2 * resid lam s (symm F) (stab ((Lv μ) F)) - 2 * θ * (0.21 * θ) * ((vb ip) p) η + (0.21 * θ) ^ 2 * ((vb (wip (dst 0 1))) p) p - 2 * (0.21 * θ) * c * ∑ t, (leak lam s (symm F t) (stab ((Lv μ) F) t)) (p t)
    rw [n2] at sq; rw [n1] at sq n3 n4; push_cast at n4
    --> n3 : 6 * ((vb (wip (dst 0 1))) p) p ≤ 28.6 * (3 * ∑ α ∈ S, co (η 0) α ^ 2)
    --> n4 : … ≤ 7e-4 * θ ^ 2 * (3 * ∑ α ∈ S, co (η 0) α ^ 2) + 3 * (↑(#S) * (2268 * c ^ 2 * δ))
    --> sq : 0 ≤ … - 2 * θ * (0.21 * θ) * (3 * ∑ α ∈ S, co (η 0) α ^ 2) + … - …
    rw [vb_Ham _ _ μ, v1] at g3
    --> g3 : ((vb ip) ((Lv μ) η)) η - (e' + μ + 9 / 2) * ((vb ip) η) η + (lam - θ) * (6 * ((vb (wip fun x => (dst 0 1 x)⁻¹)) η) η) = …
    rw [vb_Ham _ _ μ η, vb_Ham _ _ μ _ η, mult, v2, v1, show e + μ + 9 / 2 = 6 * s by linarith]
    --> ⊢ 0 ≤ ((vb ip) ((Lv μ) η)) η - (e' + μ + 9 / 2) * ((vb ip) η) η + lam * (6 * ((vb (wip fun x => (dst 0 1 x)⁻¹)) η) η) + 2 * c * (6 * ((vb ip) (stab ((Lv μ) F))) η - 6 * s * ((vb ip) (symm F)) η + lam * (6 * ((vb (wip fun x => (dst 0 1 x)⁻¹)) (symm F)) η)) + …
    have x0 : 0 ≤ θ * ∑ α ∈ S, co (η 0) α ^ 2 := by positivity
    refine le_of_mul_le_mul_left ?_ θ0
    --> ⊢ θ * 0 ≤ θ * (… + …)
    linarith [mul_le_mul_of_nonneg_left low (sq_nonneg c), mul_nonneg θ0.le g, congrArg (θ * ·) g3,
      mul_le_mul_of_nonneg_left n3 (sq_nonneg θ), mul_le_mul_of_nonneg_left hb x0, mul_nonneg θ0.le x0]
  have nz : ip φ (symm F 0) ≠ 0 := fun z => by linarith [key _ 0 hu pu z]
  obtain ⟨Ψ, hΨ, rfl⟩ := extend ha ht hp
  --> Ψ : Trio;  hΨ : Fermi Ψ;  ha : Anti (Ψ 0);  ht : (prm Fin.revPerm) (Ψ 0) = -Ψ 0
  --> hp : Par (Ψ 0) ground  ⊢ 0 ≤ ((Ham e lam 0) (Ψ 0)) (Ψ 0)
  obtain ⟨c, hc⟩ : ∃ c, ip φ (Ψ 0) = c * ip φ (symm F 0) := ⟨_, (div_mul_cancel₀ _ nz).symm⟩
  obtain ⟨η, eη⟩ : ∃ η, η = Ψ - c • symm F := ⟨_, rfl⟩
  have hη : Fermi η := fun σ => by rw [eη, map_sub, map_smul, hΨ, hu]
  have g := key η c hη (fun k => by simp only [eη, Pi.sub_apply, Pi.smul_apply, map_sub, map_smul, hp k, pu k]; module) (by simp [eη, hc])
  --> g : 0 ≤ ((vb (Ham e' lam 0)) η) η + 2 * c * ((vb (Ham e lam 0)) (symm F)) η + c ^ 2 * ((vb (Ham e lam 0)) (symm F)) (symm F)
  have mo := Ham_mono (t := 0) (e := e) (e' := e') (ν := 0) (ν' := 0) (le_refl lam) le_rfl (by simp) (by simpa) (η 0)
  --> mo : ((Ham e' lam 0) (η 0)) (η 0) ≤ ((Ham e lam 0) (η 0)) (η 0)
  have ex : 3 * Ham e lam 0 (Ψ 0) (Ψ 0) = vb (Ham e lam 0) η η + 2 * c * vb (Ham e lam 0) (symm F) η + c ^ 2 * vb (Ham e lam 0) (symm F) (symm F) := by
    rw [← hΨ.three, show Ψ = η + c • symm F by rw [eη]; /-> ⊢ Ψ = Ψ - c • symm F + c • symm F -/ abel]
    --> ⊢ ((vb (Ham e lam 0)) (η + c • symm F)) (η + c • symm F) = …
    simp only [map_add, map_smul, LinearMap.add_apply, LinearMap.smul_apply, smul_eq_mul, vb_comm (Ham_comm e lam) η (symm F)]; /-> ⊢ ((vb (Ham e lam 0)) η) η + c * ((vb (Ham e lam 0)) (symm F)) η + c * (((vb (Ham e lam 0)) (symm F)) η + c * …) = ((vb (Ham e lam 0)) η) η + 2 * c * ((vb (Ham e lam 0)) (symm F)) η + c ^ 2 * ((vb (Ham e lam 0)) (symm F)) (symm F) -/ ring
  linarith [hη.three e lam, hη.three e' lam]

end HP
end

/-! # The bounds for four electrons -/
noncomputable section
namespace HP
open MeasureTheory SchwartzMap Finset Function Real Numerics

def An (i g : ℕ) : S3 := ⟨A i g 0 0, A i g 1 1, A i g 2 2, A i g 0 1, A i g 0 2, A i g 1 2⟩
def Cn (i g : ℕ) : M3 := fun s a => C i g s a
def En (i g : ℕ) : M3 := fun s a => E i g s a
def Bn (i g : ℕ) : S3 := ⟨B i g 0, B i g 1, B i g 2, B i g 3, B i g 4, B i g 5⟩
def Pn (i g : ℕ) : Trio := trio (An i g) (Cn i g)

lemma osc_eq (i g : ℕ) : (An i g).osc = Bn i g := rfl
lemma rest_eq (i g : ℕ) : (fun s => (An i g).rest offset (Cn i g s)) = En i g := by ext s a; /-> s a : Fin 3  ⊢ (An i g).rest offset (Cn i g s) a = En i g s a -/ fin_cases a <;> rfl

lemma turn_eq {g : ℕ} (hg : g < 24) (a b : Fin 3) : turn g a b = Rz (el g) a b := by
  have p : ∀ g < 24, ∀ i : Fin 4, perm g i = (el g i).val := by decide +kernel
  have j : ∀ (a : Fin 3) (i : Fin 4), jacobi a i = Jz a i := fun a i => by fin_cases a <;> fin_cases i <;> simp [jacobi, Jz]
  rw [turn, sum_range, div_eq_iff (by norm_num)]; simp only [p g hg, j]; norm_cast; /-> ⊢ ∑ x, Jz a x * Jz b ((el g) x) = Rz (el g) a b * 4 -/ rw [← Rz_four, mul_comm]

lemma jac_prm (σ : S4) (x : Conf 4) (k : Fin 3) : jac ((relab σ 1).f x) k = fun a => ∑ b, Rz σ a b * jac x k b := by
  have j : ∀ (x : Conf 4) a, jac x k a = ∑ i, Jz a i * (x (i, k) / 2) := fun x a => by
    --> a : Fin 3  ⊢ jac x k a = ∑ i, ↑(Jz a i) * (x (i, k) / 2)
    fin_cases a <;> simp [jac, Jz, Fin.sum_univ_four] <;> ring
  ext a; simp only [j, mul_sum]; rw [sum_comm]
  --> a : Fin 3
  --> ⊢ ∑ i, ↑(Jz a i) * ((relab σ 1).f x (i, k) / 2) = ∑ y, ∑ x_1, ↑(Rz σ a x_1) * (↑(Jz x_1 y) * (x (y, k) / 2))
  exact Fintype.sum_equiv σ _ _ fun i => by simp [← Rz_J σ a i, sum_mul, mul_assoc]

lemma Pn_apply {i g : ℕ} (hg : g < 24) (h : (An i g).Pos) (s : Fin 3) (x : Conf 4) :
    Pn i g s x = ∑ t, (sg (el g) * Rz (el g) t s : ℝ) * (fun y => nn (fun a => weight i t a) y y *
      exp (-(Qf ⟨width i 0, width i 1, width i 2, width i 3, width i 4, width i 5⟩ y y + 1 / 2 * Cf y y) / 2)) ((relab (el g) 1).f x) := by
  simp only [Pn, trio, prim_apply h, ← mul_assoc, ← sum_mul]; congr 1
  --> ⊢ nn (Cn i g s) x x = ∑ i_1, ↑(sg (el g)) * ↑(Rz (el g) i_1 s) * nn (fun a => weight i ↑i_1 ↑a) ((relab (el g) 1).f x) ((relab (el g) 1).f x)
  · have c := fun a b => congrArg (Int.cast : ℤ → ℝ) (Rz_cof (el g) a b)
    --> c : ∀ (a b : Fin 3), ↑(sg (el g) * (Rz (el g) (a + 1) (b + 1) * Rz (el g) (a + 2) (b + 2) - Rz (el g) (a + 1) (b + 2) * Rz (el g) (a + 2) (b + 1))) = ↑(Rz (el g) a b)
    have : Cn i g s = fun a => ∑ t, Rz (el g) t s * ∑ d : Fin 3, weight i t d * Rz (el g) d a := by
      ext a; /-> a : Fin 3  ⊢ Cn i g s a = ∑ t, ↑(Rz (el g) t s) * ∑ d, weight i ↑t ↑d * ↑(Rz (el g) d a) -/ simp only [Cn, C, sum_range, turn_eq hg, mul_sum, mul_assoc]
    conv at this => rhs; enter [a, 2, t, 2, 2, d]; rw [← c]
    --> this : Cn i g s = fun a => ∑ t, ↑(Rz (el g) t s) * ∑ d, weight i ↑t ↑d * ↑(sg (el g) * (Rz (el g) (d + 1) (a + 1) * Rz (el g) (d + 2) (a + 2) - Rz (el g) (d + 1) (a + 2) * Rz (el g) (d + 2) (a + 1)))
    simp only [this, nn, trip, jac_prm, Fin.sum_univ_three, Fin.reduceAdd]; push_cast; ring
  --> ⊢ rexp (-(Qf (An i g) x x + 1 / 2 * Cf x x) / 2) = rexp (-(Qf … ((relab (el g) 1).f x) ((relab (el g) 1).f x) + 1 / 2 * Cf ((relab (el g) 1).f x) ((relab (el g) 1).f x)) / 2)
  congr 4
  --> ⊢ Qf (An i g) x x = …
  · refine sum_congr rfl fun k _ => ?_
    --> k : Fin 3;  x✝ : k ∈ univ
    --> ⊢ (An i g).q (jac x k) (jac x k) = ….q (jac ((relab (el g) 1).f x) k) (jac ((relab (el g) 1).f x) k)
    simp only [jac_prm, ← turn_eq hg]
    --> ⊢ (An i g).q (jac x k) (jac x k) = … (fun a => ∑ x_1, turn g ↑a ↑x_1 * jac x k x_1) fun a => ∑ x_1, turn g ↑a ↑x_1 * jac x k x_1
    simp [S3.q, An, A, sum_range_succ, Fin.sum_univ_three]; ring
  --> ⊢ 1 / 2 * Cf x x = 1 / 2 * Cf ((relab (el g) 1).f x) ((relab (el g) 1).f x)
  · have : ∀ k, cen ((relab (el g) 1).f x) k = cen x k := fun k => by
      --> k : Fin 3  ⊢ cen ((relab (el g) 1).f x) k = cen x k
      have := Equiv.sum_comp (el g) fun i => x (i, k)
      --> this : ∑ i, x ((el g) i, k) = ∑ i, x (i, k)
      simp only [Fin.sum_univ_four] at this; /-> this : x ((el g) 0, k) + x ((el g) 1, k) + x ((el g) 2, k) + x ((el g) 3, k) = x (0, k) + x (1, k) + x (2, k) + x (3, k) -/ simp [cen, this]
    simp only [Cf, this]

lemma Pn_act {i g : ℕ} (hg : g < 24) (h : ∀ g < 24, (An i g).Pos) : act (el g) (Pn i 0) = Pn i g := by
  funext s; ext x
  --> s : Fin 3;  x : Ix 4 → ℝ  ⊢ ((act (el g)) (Pn i 0) s) x = (Pn i g s) x
  rw [Pn_apply hg (h g hg), act_apply, sum_app]; refine sum_congr rfl fun t _ => ?_
  --> t : Fin 3;  x✝ : t ∈ univ
  --> ⊢ ((↑(sg (el g)) * ↑(Rz (el g) t s)) • (prm (el g)) (Pn i 0 t)) x = ↑(sg (el g)) * ↑(Rz (el g) t s) * (fun y => nn (fun a => weight i ↑t ↑a) y y * rexp (-(Qf { a := width i 0, b := width i 1, c := width i 2, d := width i 3, e := width i 4, f := width i 5 } y y + 1 / 2 * Cf y y) / 2)) ((relab (el g) 1).f x)
  rw [_root_.smul_apply, Rot.c_apply, Pn_apply (by omega) (h 0 (by omega)), show el 0 = 1 by decide +kernel]
  --> ⊢ (↑(sg (el g)) * ↑(Rz (el g) t s)) • ∑ t_1, ↑(sg 1) * ↑(Rz 1 t_1 t) * (fun y => nn (fun a => weight i ↑t_1 ↑a) y y * …) ((relab 1 1).f ((relab (el g) 1).f x)) = ↑(sg (el g)) * ↑(Rz (el g) t s) * (fun y => nn (fun a => weight i ↑t ↑a) y y * rexp (-(Qf { a := width i 0, b := width i 1, c := width i 2, d := width i 3, e := width i 4, f := width i 5 } y y + 1 / 2 * Cf y y) / 2)) ((relab (el g) 1).f x)
  have o : ∀ y : Conf 4, (relab 1 1).f y = y := fun _ => rfl
  simp [show sg 1 = 1 by simp [sg], (by decide : ∀ a b, Rz 1 a b = if a = b then 1 else 0), o]

lemma prim_par {A : S3} (h : A.Pos) (w : V3) : Par (prim A w) ground := fun k => by
  --> ⊢ (axis 4 k).c (prim A w) = (-1) ^ ground k • prim A w
  ext x
  --> x : Ix 4 → ℝ  ⊢ ((axis 4 k).c (prim A w)) x = ((-1) ^ ground k • prim A w) x
  have j : ∀ l a, jac ((axis 4 k).f x) l a = (if k = l then -1 else 1) * jac x l a := fun l a => by
    --> l a : Fin 3  ⊢ jac ((axis 4 k).f x) l a = (if k = l then -1 else 1) * jac x l a
    by_cases e : k = l <;> fin_cases a <;> simp [jac, axis_apply, e] <;> ring
  have c : ∀ l, cen ((axis 4 k).f x) l = (if k = l then -1 else 1) * cen x l := fun l => by
    --> l : Fin 3  ⊢ cen ((axis 4 k).f x) l = (if k = l then -1 else 1) * cen x l
    by_cases e : k = l <;> simp [cen, axis_apply, e]; /-> e : k = l  ⊢ (-x (0, l) + -x (1, l) + -x (2, l) + -x (3, l)) / 2 = -((x (0, l) + x (1, l) + x (2, l) + x (3, l)) / 2) -/ ring
  simp only [Rot.c_apply, _root_.smul_apply, prim_apply h, smul_eq_mul, ← mul_assoc]; congr 1
  --> ⊢ nn w ((axis 4 k).f x) ((axis 4 k).f x) = (-1) ^ ground k * nn w x x
  · simp only [nn, trip, j]; fin_cases k <;> simp [ground] <;> ring
  --> ⊢ rexp (-(Qf A ((axis 4 k).f x) ((axis 4 k).f x) + 1 / 2 * Cf ((axis 4 k).f x) ((axis 4 k).f x)) / 2) = rexp (-(Qf A x x + 1 / 2 * Cf x x) / 2)
  · simp only [Qf, Cf, S3.q, j, c]; fin_cases k <;> simp [Fin.sum_univ_three]

lemma kernels {i j g : ℕ} (h : (An i 0).Pos) (h' : (An j g).Pos) :
    vb (Ham ehigh strength 0) (Pn i 0) (Pn j g) = Zc * kerQ i j g ∧
    vb (tot id) (Pn i 0) (Pn j g) = Zc * (2 * kc) * kerR i j g ∧
    strength * vb ip (Lv offset (Pn i 0)) (Pn j g) - 2 * shift * vb (wip (dst 0 1)) (Lv offset (Pn i 0)) (Pn j g) +
      constS * vb ip (Pn i 0) (Pn j g) = Zc * kerX i j g ∧
    vb (wip (dst 0 1)) (Lv offset (Pn i 0)) (Lv offset (Pn j g)) = Zc * (2 * kc) * kerL i j g := by
  have e := elements h h' (Cn i 0) (Cn j g) offset
  simp only [osc_eq, rest_eq] at e
  rw [vb_Ham _ _ offset, show ehigh + offset + 9 / 2 = constQ by rw [offset, constQ]; /-> ⊢ ehigh + (6 * shift - elow - 9 / 2) + 9 / 2 = 6 * shift + (ehigh - elow) -/ ring]
  --> ⊢ … - constQ * ((vb ip) (Pn i 0)) (Pn j g) + strength * ((vb Vt) (Pn i 0)) (Pn j g) = Zc * kerQ i j g ∧ ((vb (tot id)) (Pn i 0)) (Pn j g) = Zc * (2 * kc) * kerR i j g ∧ strength * ((vb ip) ((Lv offset) (Pn i 0))) (Pn j g) - … + … = Zc * kerX i j g ∧ …
  simp only [Pn, e]; clear e
  have eR : kerR i j g = kR ((An i 0).plus (An j g)) (gram (Cn i 0) (Cn j g)) := rfl
  have eQ : kerQ i j g = (fun S G B : S3 => ((ZAC i j g + (5 * lt S B - constQ) * G.dot S) / √S.det +
      strength * kc * six (fun m h => (2 * G.dot S + h * S.det / m) / √m) S.adj G) / (S.det * S.det))
    ((An i 0).plus (An j g)) (gram (Cn i 0) (Cn j g)) (Bn i 0) := rfl
  have eX : kerX i j g = (fun (S B : S3) (p h k : ℝ) => ((strength * ZAC i j g + (5 * strength * lt S B + constS) * CAC i j g) / √S.det - 4 * shift * kc *
      ((4 * ((6 * lt S B - p / S.adj.mi) * CAC i j g + ZAC i j g) / S.det - (h * (4 * lt S B + p / S.adj.mi) + k) / S.adj.mi) * √S.adj.mi)) / (S.det * S.det))
    ((An i 0).plus (An j g)) (Bn i 0) ((A i 0 0 0 + A j g 0 0) * Be i 0 + Ae j g 0 * B i 0 0 - Ae j g 1 * Be i 1 + Be i 2)
    (Ce i 0 0 * Ce j g 0 + Ce i 0 1 * Ce j g 1 + Ce i 0 2 * Ce j g 2) (Ee i 0 * Ce j g 0 + Ee i 1 * Ce j g 1 + Ee i 2 * Ce j g 2) := rfl
  have r1 : CAC i j g = (gram (Cn i 0) (Cn j g)).dot ((An i 0).plus (An j g)) := by
    simp [CAC, AC, gram, col, S3.dot, S3.plus, An, Cn]; ring
  have r2 : ZAC i j g = (gram (En i 0) (Cn j g)).dot ((An i 0).plus (An j g)) - 2 * (gram (Cn i 0) (Cn j g)).dot (Bn i 0) := by
    simp [ZAC, AC, Z, sum_range_succ, gram, col, S3.dot, S3.plus, An, Bn, Cn, En]; ring
  have r3 : (A i 0 0 0 + A j g 0 0) * Be i 0 + Ae j g 0 * B i 0 0 - Ae j g 1 * Be i 1 + Be i 2 = (((An i 0).plus (An j g)).mixed (Bn i 0)).mi := by
    simp [Ae, Be, S3.mixed, S3.mi, S3.plus, An, Bn]; ring
  have r4 : Ce i 0 0 * Ce j g 0 + Ce i 0 1 * Ce j g 1 + Ce i 0 2 * Ce j g 2 = (gram (Cn i 0) (Cn j g)).hh := by
    simp [Ce, gram, col, S3.hh, Cn]; ring
  have r5 : Ee i 0 * Ce j g 0 + Ee i 1 * Ce j g 1 + Ee i 2 * Ce j g 2 = (gram (En i 0) (Cn j g)).hh := by
    simp [Ce, Ee, gram, col, S3.hh, Cn, En]; ring
  have eL : kerL i j g = (fun S G H I K B C : S3 =>
      (4 * (((6 * lt S B - lp S B) * (6 * lt S C - lp S C) - 2 * (6 * ltt S B C - lpp S B C)) * G.dot S +
        (6 * lt S B - lp S B) * (I.dot S - 2 * G.dot C) + (6 * lt S C - lp S C) * (H.dot S - 2 * G.dot B) + K.dot S - 2 * (H.dot C + I.dot B)) / S.det -
      (G.hh * ((4 * lt S B + lp S B) * (4 * lt S C + lp S C) - 2 * (4 * ltt S B C + lpp S B C)) + I.hh * (4 * lt S B + lp S B) +
        H.hh * (4 * lt S C + lp S C) + K.hh) / S.adj.mi) * √S.adj.mi / (S.det * S.det))
    ((An i 0).plus (An j g)) (gram (Cn i 0) (Cn j g)) (gram (En i 0) (Cn j g)) (gram (Cn i 0) (En j g)) (gram (En i 0) (En j g)) (Bn i 0) (Bn j g) := rfl
  simp only [eR, eQ, eX, eL, r1, r2, r3, r4, r5, lp, kV, k0, k1, k0B, k1B, k1BB, true_and]
  refine ⟨?_, ?_, ?_⟩ <;> ring

lemma half_sum {n : ℕ} {K k : ℕ → ℕ → ℝ} {c : ℝ} (h : ∀ i j, K i j = K j i) (e : ∀ i < n, ∀ j < n, K i j = c * k i j) :
    ∑ i ∈ range n, ∑ j ∈ range n, K i j = c * ∑ i ∈ range n, ∑ j ∈ range (i + 1), (if j = i then 1 else 2) * k i j := by
  induction n with
  --> e : ∀ i < 0, ∀ j < 0, K i j = c * k i j
  --> ⊢ ∑ i ∈ range 0, ∑ j ∈ range 0, K i j = c * ∑ i ∈ range 0, ∑ j ∈ range (i + 1), (if j = i then 1 else 2) * k i j
  | zero => simp
  | succ n ih =>
    --> ih : (∀ i < n, ∀ j < n, K i j = c * k i j) → ∑ i ∈ range n, ∑ j ∈ range n, K i j = c * ∑ i ∈ range n, ∑ j ∈ range (i + 1), (if j = i then 1 else 2) * k i j
    --> e : ∀ i < n + 1, ∀ j < n + 1, K i j = c * k i j
    --> ⊢ ∑ i ∈ range (n + 1), ∑ j ∈ range (n + 1), K i j = c * ∑ i ∈ range (n + 1), …
    rw [sum_range_succ (fun i => ∑ j ∈ range (i + 1), _), mul_add, ← ih fun i a j b => e i (by omega) j (by omega)]
    --> ⊢ … = ∑ i ∈ range n, ∑ j ∈ range n, K i j + c * ∑ j ∈ range (n + 1), (if j = n then 1 else 2) * k n j
    simp only [sum_range_succ, sum_add_distrib, h _ n, if_true, mul_add, mul_sum]
    --> ⊢ ∑ x ∈ range n, ∑ j ∈ range n, K x j + ∑ j ∈ range n, K n j + (∑ j ∈ range n, K n j + K n n) = ∑ x ∈ range n, ∑ j ∈ range n, K x j + (∑ i ∈ range n, c * ((if i = n then 1 else 2) * k n i) + c * (1 * k n n))
    rw [sum_congr rfl (f := fun j => c * _) (g := fun j => 2 * K n j) fun j hj => by
      --> j : ℕ;  hj : j ∈ range n  ⊢ c * ((if j = n then 1 else 2) * k n j) = 2 * K n j
      rw [mem_range] at hj; rw [if_neg hj.ne, e n (by omega) j (by omega)]; ring, ← mul_sum, e n (by omega) n (by omega)]
    --> ⊢ … + (∑ j ∈ range n, K n j + c * k n n) = ∑ x ∈ range n, ∑ j ∈ range n, K x j + (2 * ∑ i ∈ range n, K n i + c * (1 * k n n))
    ring

def Un (s w : ℕ) : M3 := fun t a => pick s w t a
def Sp (x y : ℕ) : S3 := ⟨spot x y 0 0, spot x y 1 1, spot x y 2 2, spot x y 0 1, spot x y 0 2, spot x y 1 2⟩

lemma leak_small (facts : Facts) (t : Fin 3) (α : Occ 4) (hα : deg α < 5) :
    leak strength shift (symm (∑ i ∈ range ng, Pn i 0) t) (stab (Lv offset (∑ i ∈ range ng, Pn i 0)) t) (Hm α) ^ 2 ≤ 472392 * Zc * tolerance ^ 2 := by
  obtain ⟨-, -, -, -, -, -, -, -, -, pos, tol, -⟩ := facts
  --> pos : ∀ i < ng, ∀ g < 24, 0 < A i g 0 0 ∧ 0 < A i g 0 0 * A i g 1 1 - A i g 0 1 * A i g 0 1 ∧ 0 < A i g 0 0 * (A i g 1 1 * A i g 2 2 - A i g 1 2 * A i g 1 2) + A i g 0 1 * (A i g 0 2 * A i g 1 2 - A i g 0 1 * A i g 2 2) + A i g 0 2 * (A i g 0 1 * A i g 1 2 - A i g 0 2 * A i g 1 1)
  --> tol : ∀ s < 3, ∀ w < 3, |∑ j ∈ range ng, (∑ g ∈ range 4, ker2w s w j g + ∑ g ∈ range 24, ker2u s w j g)| ≤ tolerance ∧ ∀ x < 3, ∀ y < 3, |∑ j ∈ range ng, (∑ g ∈ range 4, ker4w x y s w j g + ∑ g ∈ range 24, ker4u x y s w j g)| ≤ tolerance
  change ∀ i < ng, ∀ g < 24, (An i g).Pos at pos
  have G := dst_good (zero_ne_one : (0 : Fin 4) ≠ 1)
  --> G : Good (dst 0 1)
  have hp : halfS.Pos := by simp [S3.Pos, halfS, S3.det, S3.adj]
  obtain ⟨u, eu⟩ : ∃ u, symm (∑ i ∈ range ng, Pn i 0) t = u := ⟨_, rfl⟩
  obtain ⟨w, ew⟩ : ∃ w, stab (Lv offset (∑ i ∈ range ng, Pn i 0)) t = w := ⟨_, rfl⟩
  have W : Wt fun x => dst 0 1 x * (w - shift • u) x + (strength • u) x := fun f => by
    --> f : Sch (Ix 4)
    --> ⊢ Integrable (fun x => (fun x => dst 0 1 x * (w - shift • u) x + (strength • u) x) x * f x) volume
    simpa only [add_mul] using (G.wt.mul (w - shift • u).hasTemperateGrowth f).fun_add (int2 (strength • u) f)
  have ps : ∀ n ≤ 24, ∀ j ∈ range ng, ∀ g ∈ range n, (halfS.plus (An j g)).Pos := fun n hn j hj g hg =>
    hp.plus (pos j (mem_range.1 hj) g ((mem_range.1 hg).trans_le hn))
  have ex : ∀ x, g0 x * (dst 0 1 x * (w - shift • u) x + (strength • u) x) = ∑ j ∈ range ng,
      (∑ g ∈ range 4, (dst 0 1 x * nn (Cn j g t) x x * Qf (Bn j g) x x * Gs (halfS.plus (An j g)) x + dst 0 1 x * nn (En j g t) x x * Gs (halfS.plus (An j g)) x) +
      ∑ g ∈ range 24, (strength * (nn (Cn j g t) x x * Gs (halfS.plus (An j g)) x) + -shift * (dst 0 1 x * nn (Cn j g t) x x * Gs (halfS.plus (An j g)) x))) := fun x => by
    --> x : Conf 4
    --> ⊢ g0 x * (dst 0 1 x * (w - shift • u) x + (strength • u) x) = ∑ j ∈ range ng, (∑ g ∈ range 4, (dst 0 1 x * nn (Cn j g t) x x * Qf (Bn j g) x x * Gs (halfS.plus (An j g)) x + dst 0 1 x * nn (En j g t) x x * Gs (halfS.plus (An j g)) x) + ∑ g ∈ range 24, (strength * (nn (Cn j g t) x x * Gs (halfS.plus (An j g)) x) + -shift * (dst 0 1 x * nn (Cn j g t) x x * Gs (halfS.plus (An j g)) x)))
    trans g0 x * dst 0 1 x * w x + g0 x * (strength - shift * dst 0 1 x) * u x
    --> ⊢ … = g0 x * dst 0 1 x * w x + g0 x * (strength - shift * dst 0 1 x) * u x
    · simp; /-> ⊢ g0 x * (dst 0 1 x * (w x - shift * u x) + strength * u x) = … -/ ring
    --> ⊢ g0 x * dst 0 1 x * w x + g0 x * (strength - shift * dst 0 1 x) * u x = …
    rw [sum_add_distrib, sum_comm, sum_comm (s := range ng), ← eu, ← ew]
    simp only [symm, stab, map_sum, Finset.sum_apply, sum_app, mul_sum, ← Lv_act]
    refine congrArg₂ _ ?_ ?_ <;> refine sum_congr rfl fun g hg => sum_congr rfl fun j hj => ?_
    --> g : ℕ;  hg : g ∈ range 4;  j : ℕ;  hj : j ∈ range ng
    --> ⊢ g0 x * dst 0 1 x * ((Lv offset) ((act (el g)) (Pn j 0)) t) x = … + …
    all_goals
      rw [mem_range] at hg hj
      have h := pos j hj g (by omega)
      rw [Pn_act (by omega) (pos j hj)]; simp only [Lv_apply, Pn, trio, Lop_prim h, prim_apply h, Gs_plus, g0, osc_eq, ← rest_eq]; ring
  have nu : ∀ (a : Fin 3) D x, NN (Un t a) D x = nn (Pi.single a 1) x x * nn (D t) x x := fun a D x => by
    --> a : Fin 3;  D : M3;  x : Conf 4  ⊢ NN (Un ↑t ↑a) D x = nn (Pi.single a 1) x x * nn (D t) x x
    rw [NN, Fintype.sum_eq_single t fun s n => by simp [nn, trip, Un, pick, Fin.val_inj, n]]
    --> ⊢ nn (Un (↑t) (↑a) t) x x * nn (D t) x x = nn (Pi.single a 1) x x * nn (D t) x x
    congr 2; ext b; /-> b : Fin 3  ⊢ Un (↑t) (↑a) t b = Pi.single a 1 b -/ simp [Un, pick, Fin.val_inj, Pi.single_apply]
  have ab : ∀ y, |y| ≤ tolerance → |Zc * y| ≤ Zc * tolerance := fun y h => by rw [abs_mul, abs_of_pos Zc_pos]; /-> y : ℝ;  h : |y| ≤ tolerance  ⊢ Zc * |y| ≤ Zc * tolerance -/ exact mul_le_mul_of_nonneg_left h Zc_pos.le
  have tot : ∀ (m : Conf 4 → ℝ) (F G : ℕ → ℕ → Conf 4 → ℝ) (a b : ℕ → ℕ → ℝ),
      (∀ j g, (halfS.plus (An j g)).Pos → HasInt (fun x => m x * F j g x) (Zc * a j g) ∧ HasInt (fun x => m x * G j g x) (Zc * b j g)) →
      HasInt (fun x => m x * ∑ j ∈ range ng, (∑ g ∈ range 4, F j g x + ∑ g ∈ range 24, G j g x))
        (Zc * ∑ j ∈ range ng, (∑ g ∈ range 4, a j g + ∑ g ∈ range 24, b j g)) := fun m F G a b H => by
    --> m : Conf 4 → ℝ;  F G : ℕ → ℕ → Conf 4 → ℝ;  a b : ℕ → ℕ → ℝ
    --> H : ∀ (j g : ℕ), (halfS.plus (An j g)).Pos → HasInt (fun x => m x * F j g x) (Zc * a j g) ∧ HasInt (fun x => m x * G j g x) (Zc * b j g)
    --> ⊢ HasInt (fun x => m x * ∑ j ∈ range ng, (∑ g ∈ range 4, F j g x + ∑ g ∈ range 24, G j g x)) (Zc * ∑ j ∈ range ng, (∑ g ∈ range 4, a j g + ∑ g ∈ range 24, b j g))
    simp only [mul_sum, mul_add]
    --> ⊢ HasInt (fun x => ∑ x_1 ∈ range ng, (∑ i ∈ range 4, m x * F x_1 i x + ∑ i ∈ range 24, m x * G x_1 i x)) (∑ x ∈ range ng, (∑ i ∈ range 4, Zc * a x i + ∑ i ∈ range 24, Zc * b x i))
    exact .sum _ fun j hj => .add (.sum _ fun g hg => (H j g (ps 4 (by omega) j hj g hg)).1) (.sum _ fun g hg => (H j g (ps 24 le_rfl j hj g hg)).2)
  refine le_of_eq_of_le ?_ (small_overlaps W ?_ (fun a => ⟨_, ?_, ab _ (tol t t.2 a a.2).1⟩) (fun c d a => ⟨_, ?_, ab _ ((tol t t.2 a a.2).2 c c.2 d d.2)⟩) α hα)
  --> ⊢ … = (∫ (x : Conf 4), (dst 0 1 x * (w - shift • u) x + (strength • u) x) * (Hm α) x) ^ 2
  · rw [eu, ew, ((((G.wt.has w (Hm α)).add ((ip_has u (Hm α)).mul strength)).add ((G.wt.has u (Hm α)).mul (-shift))).congr fun x => by simp; ring).2]
    --> ⊢ (leak strength shift u w) (Hm α) ^ 2 = (((wip (dst 0 1)) w) (Hm α) + strength * (ip u) (Hm α) + -shift * ((wip (dst 0 1)) u) (Hm α)) ^ 2
    simp [leak, sub_eq_add_neg]
  --> ⊢ (fun x => g0 x * (dst 0 1 x * (w - shift • u) x + (strength • u) x)) ∈ kills
  · convert kills.sum_mem fun j hj => kills.add_mem
      (kills.sum_mem fun g hg => kills.add_mem (kills_form (ps 4 (by omega) j hj g hg) (Bn j g) (Cn j g t)) (kills_dst (ps 4 (by omega) j hj g hg) (En j g t)))
      (kills.sum_mem fun g hg => kills.add_mem (kills.smul_mem strength (kills_one (ps 24 le_rfl j hj g hg) (Cn j g t)))
        (kills.smul_mem (-shift) (kills_dst (ps 24 le_rfl j hj g hg) (Cn j g t)))) using 1
    --> ⊢ … = ∑ i ∈ range ng, (∑ i_1 ∈ range 4, ((fun x => dst 0 1 x * nn (Cn i i_1 t) x x * Qf (Bn i i_1) x x * Gs (halfS.plus (An i i_1)) x) + fun x => dst 0 1 x * nn (En i i_1 t) x x * Gs (halfS.plus (An i i_1)) x) + ∑ i_1 ∈ range 24, ((strength • fun x => nn (Cn i i_1 t) x x * Gs (halfS.plus (An i i_1)) x) + -shift • fun x => dst 0 1 x * nn (Cn i i_1 t) x x * Gs (halfS.plus (An i i_1)) x))
    funext x; /-> x : Conf 4  ⊢ … = (∑ i ∈ range ng, …) x -/ simp only [ex, Finset.sum_apply, Pi.add_apply, Pi.smul_apply, smul_eq_mul]
  --> a : Fin 3
  --> ⊢ HasInt (fun x => nn (Pi.single a 1) x x * (g0 x * (dst 0 1 x * (w - shift • u) x + (strength • u) x))) (Zc * ∑ j ∈ range ng, (∑ g ∈ range 4, ker2w (↑t) (↑a) j g + ∑ g ∈ range 24, ker2u (↑t) (↑a) j g))
  · simp only [ex]; refine tot _ _ _ _ _ fun j g p => ⟨?_, ?_⟩
    --> j g : ℕ;  p : (halfS.plus (An j g)).Pos
    --> ⊢ HasInt (fun x => nn (Pi.single a 1) x x * (dst 0 1 x * nn (Cn j g t) x x * Qf (Bn j g) x x * Gs (halfS.plus (An j g)) x + dst 0 1 x * nn (En j g t) x x * Gs (halfS.plus (An j g)) x)) (Zc * ker2w (↑t) (↑a) j g)
    · rw [show ker2w t a j g = 2 * kc * (k1B (halfS.plus (An j g)) (gram (Un t a) (Cn j g)) (Bn j g) + k1 (halfS.plus (An j g)) (gram (Un t a) (En j g))) from rfl]
      --> ⊢ HasInt … (Zc * (2 * kc * (k1B (halfS.plus (An j g)) (gram (Un ↑t ↑a) (Cn j g)) (Bn j g) + k1 (halfS.plus (An j g)) (gram (Un ↑t ↑a) (En j g)))))
      convert (int_k1B (Un t a) (Cn j g) (Bn j g) p).add (int_k1 (Un t a) (En j g) p) using 1
      --> ⊢ … = fun x => dst 0 1 x * NN (Un ↑t ↑a) (Cn j g) x * Qf (Bn j g) x x * Gs (halfS.plus (An j g)) x + dst 0 1 x * NN (Un ↑t ↑a) (En j g) x * Gs (halfS.plus (An j g)) x
      · ext x; simp only [nu]; /-> x : Ix 4 → ℝ  ⊢ … = dst 0 1 x * (nn (Pi.single a 1) x x * nn (Cn j g t) x x) * Qf (Bn j g) x x * Gs (halfS.plus (An j g)) x + dst 0 1 x * (nn (Pi.single a 1) x x * nn (En j g t) x x) * Gs (halfS.plus (An j g)) x -/ ring
      --> ⊢ Zc * … = Zc * (2 * kc) * k1B (halfS.plus (An j g)) (gram (Un ↑t ↑a) (Cn j g)) (Bn j g) + Zc * (2 * kc) * k1 (halfS.plus (An j g)) (gram (Un ↑t ↑a) (En j g))
      · ring
    --> j g : ℕ;  p : (halfS.plus (An j g)).Pos
    --> ⊢ HasInt (fun x => nn (Pi.single a 1) x x * (strength * (nn (Cn j g t) x x * Gs (halfS.plus (An j g)) x) + -shift * (dst 0 1 x * nn (Cn j g t) x x * Gs (halfS.plus (An j g)) x))) (Zc * ker2u (↑t) (↑a) j g)
    · rw [show ker2u t a j g = strength * k0 (halfS.plus (An j g)) (gram (Un t a) (Cn j g)) - shift * (2 * kc) * k1 (halfS.plus (An j g)) (gram (Un t a) (Cn j g)) from rfl]
      --> ⊢ HasInt … (Zc * (strength * k0 (halfS.plus (An j g)) (gram (Un ↑t ↑a) (Cn j g)) - shift * (2 * kc) * k1 (halfS.plus (An j g)) (gram (Un ↑t ↑a) (Cn j g))))
      convert ((int_k0 (Un t a) (Cn j g) p).mul strength).add ((int_k1 (Un t a) (Cn j g) p).mul (-shift)) using 1
      --> ⊢ … = fun x => strength * (NN (Un ↑t ↑a) (Cn j g) x * Gs (halfS.plus (An j g)) x) + -shift * (dst 0 1 x * NN (Un ↑t ↑a) (Cn j g) x * Gs (halfS.plus (An j g)) x)
      · ext x; simp only [nu]; /-> x : Ix 4 → ℝ  ⊢ … = strength * (nn (Pi.single a 1) x x * nn (Cn j g t) x x * Gs (halfS.plus (An j g)) x) + -shift * (dst 0 1 x * (nn (Pi.single a 1) x x * nn (Cn j g t) x x) * Gs (halfS.plus (An j g)) x) -/ ring
      --> ⊢ Zc * … = strength * (Zc * k0 (halfS.plus (An j g)) (gram (Un ↑t ↑a) (Cn j g))) + -shift * (Zc * (2 * kc) * k1 (halfS.plus (An j g)) (gram (Un ↑t ↑a) (Cn j g)))
      · ring
  --> c d a : Fin 3
  --> ⊢ HasInt (fun x => (nn (Pi.single a 1) x x * ∑ k, jac x k c * jac x k d) * (g0 x * (dst 0 1 x * (w - shift • u) x + (strength • u) x))) (Zc * ∑ j ∈ range ng, (∑ g ∈ range 4, ker4w (↑c) (↑d) (↑t) (↑a) j g + ∑ g ∈ range 24, ker4u (↑c) (↑d) (↑t) (↑a) j g))
  · have sp : ∀ x, ∑ k, jac x k c * jac x k d = Qf (Sp c d) x x := fun x => sum_congr rfl fun k _ => by
      --> x : Conf 4;  k : Fin 3;  x✝ : k ∈ univ  ⊢ jac x k c * jac x k d = (Sp ↑c ↑d).q (jac x k) (jac x k)
      fin_cases c <;> fin_cases d <;> simp [S3.q, Sp, spot, pick] <;> ring
    simp only [ex, sp]; refine tot _ _ _ _ _ fun j g p => ⟨?_, ?_⟩
    --> j g : ℕ;  p : (halfS.plus (An j g)).Pos
    --> ⊢ HasInt (fun x => nn (Pi.single a 1) x x * Qf (Sp ↑c ↑d) x x * (dst 0 1 x * nn (Cn j g t) x x * Qf (Bn j g) x x * Gs (halfS.plus (An j g)) x + dst 0 1 x * nn (En j g t) x x * Gs (halfS.plus (An j g)) x)) (Zc * ker4w (↑c) (↑d) (↑t) (↑a) j g)
    · rw [show ker4w c d t a j g = 2 * kc * (k1BB (halfS.plus (An j g)) (gram (Un t a) (Cn j g)) (Sp c d) (Bn j g) +
        k1B (halfS.plus (An j g)) (gram (Un t a) (En j g)) (Sp c d)) from rfl]
      --> ⊢ HasInt … (Zc * (2 * kc * (k1BB (halfS.plus (An j g)) (gram (Un ↑t ↑a) (Cn j g)) (Sp ↑c ↑d) (Bn j g) + k1B (halfS.plus (An j g)) (gram (Un ↑t ↑a) (En j g)) (Sp ↑c ↑d))))
      convert (int_k1BB (Un t a) (Cn j g) (Sp c d) (Bn j g) p).add (int_k1B (Un t a) (En j g) (Sp c d) p) using 1
      --> ⊢ … = fun x => dst 0 1 x * NN (Un ↑t ↑a) (Cn j g) x * Qf (Sp ↑c ↑d) x x * Qf (Bn j g) x x * Gs (halfS.plus (An j g)) x + dst 0 1 x * NN (Un ↑t ↑a) (En j g) x * Qf (Sp ↑c ↑d) x x * Gs (halfS.plus (An j g)) x
      · ext x; simp only [nu]; /-> x : Ix 4 → ℝ  ⊢ … = dst 0 1 x * (nn (Pi.single a 1) x x * nn (Cn j g t) x x) * Qf (Sp ↑c ↑d) x x * Qf (Bn j g) x x * Gs (halfS.plus (An j g)) x + dst 0 1 x * (nn (Pi.single a 1) x x * nn (En j g t) x x) * Qf (Sp ↑c ↑d) x x * Gs (halfS.plus (An j g)) x -/ ring
      --> ⊢ Zc * … = Zc * (2 * kc) * k1BB (halfS.plus (An j g)) (gram (Un ↑t ↑a) (Cn j g)) (Sp ↑c ↑d) (Bn j g) + Zc * (2 * kc) * k1B (halfS.plus (An j g)) (gram (Un ↑t ↑a) (En j g)) (Sp ↑c ↑d)
      · ring
    --> j g : ℕ;  p : (halfS.plus (An j g)).Pos
    --> ⊢ HasInt (fun x => nn (Pi.single a 1) x x * Qf (Sp ↑c ↑d) x x * (strength * (nn (Cn j g t) x x * Gs (halfS.plus (An j g)) x) + -shift * (dst 0 1 x * nn (Cn j g t) x x * Gs (halfS.plus (An j g)) x))) (Zc * ker4u (↑c) (↑d) (↑t) (↑a) j g)
    · rw [show ker4u c d t a j g = strength * k0B (halfS.plus (An j g)) (gram (Un t a) (Cn j g)) (Sp c d) -
        shift * (2 * kc) * k1B (halfS.plus (An j g)) (gram (Un t a) (Cn j g)) (Sp c d) from rfl]
      --> ⊢ HasInt … (Zc * (strength * k0B (halfS.plus (An j g)) (gram (Un ↑t ↑a) (Cn j g)) (Sp ↑c ↑d) - shift * (2 * kc) * k1B (halfS.plus (An j g)) (gram (Un ↑t ↑a) (Cn j g)) (Sp ↑c ↑d)))
      convert ((int_k0B (Un t a) (Cn j g) (Sp c d) p).mul strength).add ((int_k1B (Un t a) (Cn j g) (Sp c d) p).mul (-shift)) using 1
      --> ⊢ … = fun x => strength * (NN (Un ↑t ↑a) (Cn j g) x * Qf (Sp ↑c ↑d) x x * Gs (halfS.plus (An j g)) x) + -shift * (dst 0 1 x * NN (Un ↑t ↑a) (Cn j g) x * Qf (Sp ↑c ↑d) x x * Gs (halfS.plus (An j g)) x)
      · ext x; simp only [nu]; /-> x : Ix 4 → ℝ  ⊢ … = strength * (nn (Pi.single a 1) x x * nn (Cn j g t) x x * Qf (Sp ↑c ↑d) x x * Gs (halfS.plus (An j g)) x) + -shift * (dst 0 1 x * (nn (Pi.single a 1) x x * nn (Cn j g t) x x) * Qf (Sp ↑c ↑d) x x * Gs (halfS.plus (An j g)) x) -/ ring
      --> ⊢ Zc * … = strength * (Zc * k0B (halfS.plus (An j g)) (gram (Un ↑t ↑a) (Cn j g)) (Sp ↑c ↑d)) + -shift * (Zc * (2 * kc) * k1B (halfS.plus (An j g)) (gram (Un ↑t ↑a) (Cn j g)) (Sp ↑c ↑d))
      · ring

theorem fine (facts : Facts) (h4 : Numerics.count = 4) (hω : 0 < frequency) (ho : Numerics.omega = frequency) :
    EnergyAtLeast 4 (4 / 2) lower ∧ ¬EnergyAtLeast 4 (4 / 2) upper := by
  obtain ⟨-, -, -, -, -, -, f7, -, ⟨ns, tg, θ0, lu, hb, t5, sec⟩, pos, -, up, low, hN, -⟩ := id facts
  --> ns : 16 ≤ nsectors;  tg : ehigh ≤ target (caseof 7);  θ0 : 0 < reserve;  lu : lower ≤ upper
  --> hb : bonus 7 ≤ 1.258 * reserve;  t5 : 5 ≤ top (caseof 7)
  --> sec : ∀ s < 16, parity s 0 = s / 2 % 2 ∧ parity s 1 = s / 4 % 2 ∧ parity s 2 = s / 8 ∧ tau s = (-1) ^ (s % 2) ∧ spring (caseof s) = 0 ∧ coupling (caseof s) ≤ strength ∧ elow ≤ target (caseof s) ∧ (s = 7 ∨ s = 11 ∨ s = 13 ∨ bonus s = 0 ∧ nrows (caseof s) ≤ dropped s)
  --> pos : ∀ i < ng, ∀ g < 24, 0 < A i g 0 0 ∧ 0 < A i g 0 0 * A i g 1 1 - A i g 0 1 * A i g 0 1 ∧ 0 < A i g 0 0 * (A i g 1 1 * A i g 2 2 - A i g 1 2 * A i g 1 2) + A i g 0 1 * (A i g 0 2 * A i g 1 2 - A i g 0 1 * A i g 2 2) + A i g 0 2 * (A i g 0 1 * A i g 1 2 - A i g 0 2 * A i g 1 1)
  --> up : sumQ < 0
  --> low : 2 * third * (sumL + shift ^ 2 * sumR) + sumX + (strength - reserve) * sumQ + 133923132 * (↑(nrows (caseof 7)) * tolerance ^ 2) ≤ 0
  --> hN : N = count
  rw [h4] at hN
  --> hN : N = 4
  change ∀ i < ng, ∀ g < 24, (An i g).Pos at pos
  obtain ⟨F, eF⟩ : ∃ F, F = ∑ i ∈ range ng, Pn i 0 := ⟨_, rfl⟩
  have ker := fun i (hi : i < ng) j (hj : j < ng) g (hg : g < 24) => kernels (pos i hi 0 (by omega)) (pos j hj g hg)
  have sF : symm F = ∑ j ∈ range ng, symm (Pn j 0) := by simp only [symm, eF, map_sum]; /-> ⊢ ∑ x ∈ range 24, ∑ x_1 ∈ range ng, (act (el x)) (Pn x_1 0) = ∑ j ∈ range ng, ∑ g ∈ range 24, (act (el g)) (Pn j 0) -/ exact sum_comm
  have hu := symm_fermi F
  --> hu : Fermi (symm F)
  have total : ∀ (B : Form) (c : ℝ) (k : ℕ → ℕ → ℕ → ℝ), (∀ f g, B f g = B g f) → (∀ σ f g, B (prm σ f) (prm σ g) = B f g) →
      (∀ i < ng, ∀ j < ng, ∀ g < 24, vb B (Pn i 0) (Pn j g) = c * k i j g) →
      vb B (symm F) (symm F) = 24 * c * ∑ i ∈ range ng, ∑ j ∈ range (i + 1), (if j = i then 1 else 2) * ∑ g ∈ range 24, k i j g := fun B c k sy inv e => by
    --> B : Form;  c : ℝ;  k : ℕ → ℕ → ℕ → ℝ;  sy : ∀ (f g : State 4), (B f) g = (B g) f
    --> inv : ∀ (σ : Equiv.Perm (Fin 4)) (f g : State 4), (B ((prm σ) f)) ((prm σ) g) = (B f) g
    --> e : ∀ i < ng, ∀ j < ng, ∀ g < 24, ((vb B) (Pn i 0)) (Pn j g) = c * k i j g
    --> ⊢ ((vb B) (symm F)) (symm F) = 24 * c * ∑ i ∈ range ng, ∑ j ∈ range (i + 1), (if j = i then 1 else 2) * ∑ g ∈ range 24, k i j g
    rw [sF, map_sum (vb B), LinearMap.sum_apply]; simp only [map_sum]
    --> ⊢ ∑ x ∈ range ng, ∑ x_1 ∈ range ng, ((vb B) (symm (Pn x 0))) (symm (Pn x_1 0)) = …
    refine half_sum (fun i j => vb_comm sy _ _) fun i hi j hj => ?_
    --> i : ℕ;  hi : i < ng;  j : ℕ;  hj : j < ng
    --> ⊢ ((vb B) (symm (Pn i 0))) (symm (Pn j 0)) = 24 * c * ∑ g ∈ range 24, k i j g
    rw [symm, vb_sum (fun _ _ => inv _) _ fun _ _ => symm_fermi _ _, mul_assoc, mul_sum _ _ c, symm, map_sum]
    --> ⊢ ↑24 * ∑ x ∈ range 24, ((vb B) (Pn i 0)) ((act (el x)) (Pn j 0)) = 24 * ∑ i_1 ∈ range 24, c * k i j i_1
    congr 1; /-> ⊢ ∑ x ∈ range 24, ((vb B) (Pn i 0)) ((act (el x)) (Pn j 0)) = ∑ i_1 ∈ range 24, c * k i j i_1 -/ exact sum_congr rfl fun g hg => by rw [Pn_act (mem_range.1 hg) (pos j hj), e i hi j hj g (mem_range.1 hg)]
  have eQ : vb (Ham ehigh strength 0) (symm F) (symm F) = 24 * Zc * sumQ :=
    total _ _ _ (Ham_comm _ _) (fun _ => Ham_prm _ _ _ _) fun i a j b g c => (ker i a j b g c).1
  have eR : vb (tot id) (symm F) (symm F) = 24 * (Zc * (2 * kc)) * sumR :=
    total _ _ _ (tot_comm _) (fun σ f g => by
      --> σ : Equiv.Perm (Fin 4);  f g : State 4  ⊢ ((tot id) ((prm σ) f)) ((prm σ) g) = ((tot id) f) g
      simpa only [tot, LinearMap.sum_apply] using pairs_invariant id (fun _ _ n => (dst_good n).wt) (relab σ 1) σ (fun _ _ _ => rfl) f g)
      fun i a j b g c => (ker i a j b g c).2.1
  have eX : strength * vb ip (Lv offset F) (symm F) - 2 * shift * vb (wip (dst 0 1)) (Lv offset F) (symm F) +
      constS * vb ip F (symm F) = Zc * sumX := by
    rw [sF, eF]; simp only [map_sum (Lv _), map_sum (vb _), LinearMap.sum_apply]
    --> ⊢ strength * ∑ d ∈ range ng, ((vb ip) ((Lv offset) (Pn d 0))) (∑ j ∈ range ng, symm (Pn j 0)) - 2 * shift * ∑ d ∈ range ng, ((vb (wip (dst 0 1))) ((Lv offset) (Pn d 0))) (∑ j ∈ range ng, symm (Pn j 0)) + constS * ∑ d ∈ range ng, ((vb ip) (Pn d 0)) (∑ j ∈ range ng, symm (Pn j 0)) = Zc * sumX
    simp only [symm, map_sum, sumX, sumXrow, mul_sum, ← sum_sub_distrib, ← sum_add_distrib]
    --> ⊢ ∑ x ∈ range ng, ∑ x_1 ∈ range ng, ∑ x_2 ∈ range 24, (strength * ((vb ip) ((Lv offset) (Pn x 0))) ((act (el x_2)) (Pn x_1 0)) - 2 * shift * ((vb (wip (dst 0 1))) ((Lv offset) (Pn x 0))) ((act (el x_2)) (Pn x_1 0)) + constS * ((vb ip) (Pn x 0)) ((act (el x_2)) (Pn x_1 0))) = ∑ x ∈ range ng, ∑ x_1 ∈ range ng, ∑ i ∈ range 24, Zc * kerX x x_1 i
    refine sum_congr rfl fun i a => sum_congr rfl fun j b => sum_congr rfl fun g c => ?_
    --> i : ℕ;  a : i ∈ range ng;  j : ℕ;  b : j ∈ range ng;  g : ℕ;  c : g ∈ range 24
    --> ⊢ strength * ((vb ip) ((Lv offset) (Pn i 0))) ((act (el g)) (Pn j 0)) - 2 * shift * ((vb (wip (dst 0 1))) ((Lv offset) (Pn i 0))) ((act (el g)) (Pn j 0)) + constS * ((vb ip) (Pn i 0)) ((act (el g)) (Pn j 0)) = Zc * kerX i j g
    rw [mem_range] at a b c; /-> a : i < ng;  b : j < ng;  c : g < 24 -/ rw [Pn_act c (pos j b), (ker i a j b g c).2.2.1]
  have eL : vb (wip (dst 0 1)) (stab (Lv offset F)) (stab (Lv offset F)) = 4 * (Zc * (2 * kc)) * sumL := by
    rw [show stab (Lv offset F) = ∑ j ∈ range ng, stab (Lv offset (Pn j 0)) by simp only [stab, eF, map_sum]; /-> ⊢ ∑ x ∈ range 4, ∑ x_1 ∈ range ng, (act (el x)) ((Lv offset) (Pn x_1 0)) = ∑ j ∈ range ng, ∑ g ∈ range 4, (act (el g)) ((Lv offset) (Pn j 0)) -/ exact sum_comm,
      map_sum (vb _), LinearMap.sum_apply]; simp only [map_sum]
    --> ⊢ ∑ x ∈ range ng, ∑ x_1 ∈ range ng, ((vb (wip (dst 0 1))) (stab ((Lv offset) (Pn x 0)))) (stab ((Lv offset) (Pn x_1 0))) = 4 * (Zc * (2 * kc)) * sumL
    refine half_sum (fun i j => vb_comm (wip_comm _) _ _) fun i hi j hj => ?_
    --> i : ℕ;  hi : i < ng;  j : ℕ;  hj : j < ng
    --> ⊢ ((vb (wip (dst 0 1))) (stab ((Lv offset) (Pn i 0)))) (stab ((Lv offset) (Pn j 0))) = 4 * (Zc * (2 * kc)) * ∑ g ∈ range 4, kerL i j g
    rw [stab, vb_sum (fun _ => stab_dst) _ fun _ => stab_fix _, mul_assoc 4, mul_sum _ _ (Zc * _), stab, map_sum]
    --> ⊢ ↑4 * ∑ x ∈ range 4, ((vb (wip (dst 0 1))) ((Lv offset) (Pn i 0))) ((act (el x)) ((Lv offset) (Pn j 0))) = 4 * ∑ i_1 ∈ range 4, Zc * (2 * kc) * kerL i j i_1
    congr 1; refine sum_congr rfl fun g hg => ?_
    --> g : ℕ;  hg : g ∈ range 4  ⊢ … ((act (el g)) ((Lv offset) (Pn j 0))) = Zc * (2 * kc) * kerL i j g
    have c : g < 24 := by rw [mem_range] at hg; /-> hg : g < 4 -/ omega
    rw [← Lv_act, Pn_act c (pos j hj), (ker i hi j hj g c).2.2.2]
  have neg : vb (Ham ehigh strength 0) (symm F) (symm F) < 0 := by
    linarith [mul_lt_mul_of_pos_left up Zc_pos]
  refine ⟨?_, not_energy (by omega) hω hu.first.1 (e := ehigh) (by rw [hu.three, strength, ho] at neg; /-> neg : 3 * ((Ham ehigh (√(2 / frequency)) 0) (symm F 0)) (symm F 0) < 0  ⊢ ((Ham ehigh (√(2 / frequency)) 0) (symm F 0)) (symm F 0) < 0 -/ linarith)
    (le_of_eq (by rw [ehigh, ho]; field_simp; /-> ⊢ (upper - frequency * 6) * 2 + frequency * 3 * ↑4 = upper * 2 -/ ring))⟩
  --> ⊢ EnergyAtLeast 4 (4 / 2) lower
  have main := triplet (e := elow) (e' := ehigh) (lam := strength) (s := shift) (μ := offset) (δ := 472392 * Zc * tolerance ^ 2) rfl θ0 (by rw [elow, ehigh, ho]; /-> ⊢ lower / frequency - 6 ≤ upper / frequency - 6 -/ gcongr)
    hb (Hm (row 4 (dropped 7))) F (fun s k => ?_) (((range (nrows (caseof 7))).image (row 4)).filter (deg · < 5))
    (fun α => by have := row_all facts (f7 7 (by omega)).1; rw [hN] at this; rw [mem_filter, this]; /-> α : Occ 4;  this : ∀ (α : Occ 4), α ∈ image (row 4) (range (nrows (caseof 7))) ↔ deg α < top (caseof 7)  ⊢ deg α < top (caseof 7) ∧ deg α < 5 ↔ deg α < 5 -/ omega)
    (fun f ha ht hp hd => ?_) (fun t α h => eF ▸ leak_small facts t α (mem_filter.1 h).2) neg ?_
  rotate_left
  --> s k : Fin 3  ⊢ (axis 4 k).c (F s) = (-1) ^ ground k • F s
  · simp only [eF, Finset.sum_apply, map_sum, smul_sum]
    --> ⊢ ∑ x ∈ range ng, (axis 4 k).c (Pn x 0 s) = ∑ x ∈ range ng, (-1) ^ ground k • Pn x 0 s
    exact sum_congr rfl fun i hi => prim_par (pos i (mem_range.1 hi) 0 (by omega)) _ k
  --> f : State 4;  ha : Anti f;  ht : (prm Fin.revPerm) f = -f;  hp : Par f ground
  --> hd : (ip (Hm (row 4 (dropped 7)))) f = 0
  --> ⊢ 0 ≤ ((Ham ehigh (strength - reserve) 0) f) f + bonus 7 * ∑ α ∈ image (row 4) (range (nrows (caseof 7))) with deg α < 5, co f α ^ 2
  · obtain ⟨p0, p1, p2, t, sp, -⟩ := sec 7 (by omega)
    --> p0 : parity 7 0 = 7 / 2 % 2;  p1 : parity 7 1 = 7 / 4 % 2;  p2 : parity 7 2 = 7 / 8
    --> t : tau 7 = (-1) ^ (7 % 2);  sp : spring (caseof 7) = 0
    refine (sector' facts hN (s := 7) (by omega) f ha ?_ (fun _ => by simp [t, ht]) fun _ => hd).trans
      (add_le_add (Ham_mono (t := 0) (by simp [reserve]) le_rfl (by simp [sp]) (by simpa) f) le_rfl)
    --> ⊢ Par f fun k => parity 7 ↑k
    convert hp using 1; ext k; fin_cases k; /-> ⊢ parity 7 ↑((fun i => i) ⟨0, ⋯⟩) = ground ((fun i => i) ⟨0, ⋯⟩) -/ exacts [p0, p1, p2]
  --> ⊢ 6 * resid strength shift (symm F) (stab ((Lv offset) F)) + 6804 * (↑(#({x ∈ image (row 4) (range (nrows (caseof 7))) | deg x < 5})) * (472392 * Zc * tolerance ^ 2)) ≤ reserve * ((vb (Ham elow strength 0)) (symm F)) (symm F)
  · have G := dst_good (zero_ne_one : (0 : Fin 4) ≠ 1)
    --> G : Good (dst 0 1)
    have v : vb Vt (symm F) (symm F) = _ := hu.pairs hu (·⁻¹) G.inv
    --> v : ((vb Vt) (symm F)) (symm F) = 6 * ((vb (wip fun x => (dst 0 1 x)⁻¹)) (symm F)) (symm F)
    have r : _ = 6 * vb (wip (dst 0 1)) (symm F) (symm F) := hu.pairs hu id G.wt
    --> r : ((vb (tot id)) (symm F)) (symm F) = 6 * ((vb (wip (dst 0 1))) (symm F)) (symm F)
    have t : vb ip (Lv offset (symm F)) (symm F) = 24 * vb ip (Lv offset F) (symm F) := by
      nth_rw 1 [symm]; rw [map_sum (Lv _)]; simp only [Lv_act]; /-> ⊢ ((vb ip) (∑ x ∈ range 24, (act (el x)) ((Lv offset) F))) (symm F) = 24 * ((vb ip) ((Lv offset) F)) (symm F) -/ exact vb_sum (fun _ _ => Rot.ip _) _ fun _ _ => hu _
    have eS : vb ip (symm F) (symm F) = 24 * vb ip F (symm F) := vb_sum (fun _ _ => Rot.ip _) _ fun _ _ => hu _
    rw [resid, eL, stab, vb_sum (fun _ _ => Rot.ip _) _ fun _ _ => hu _, vb_sum (fun _ => stab_dst) _ fun _ _ => hu _]
    --> ⊢ 6 * (4 * (Zc * (2 * kc)) * sumL + 2 * (strength * (↑4 * ((vb ip) ((Lv offset) F)) (symm F)) - shift * (↑4 * ((vb (wip (dst 0 1))) ((Lv offset) F)) (symm F))) + strength ^ 2 * ((vb (wip fun x => (dst 0 1 x)⁻¹)) (symm F)) (symm F) - 2 * strength * shift * ((vb ip) (symm F)) (symm F) + shift ^ 2 * ((vb (wip (dst 0 1))) (symm F)) (symm F)) + … ≤ …
    rw [vb_Ham _ _ offset, t, v, eS] at eQ ⊢
    --> eQ : 24 * ((vb ip) ((Lv offset) F)) (symm F) - (ehigh + offset + 9 / 2) * (24 * ((vb ip) F) (symm F)) + strength * (6 * ((vb (wip fun x => (dst 0 1 x)⁻¹)) (symm F)) (symm F)) = 24 * Zc * sumQ
    --> ⊢ 6 * (… - 2 * strength * shift * (24 * ((vb ip) F) (symm F)) + …) + … ≤ reserve * (24 * ((vb ip) ((Lv offset) F)) (symm F) - (elow + offset + 9 / 2) * (24 * ((vb ip) F) (symm F)) + strength * (6 * ((vb (wip fun x => (dst 0 1 x)⁻¹)) (symm F)) (symm F)))
    rw [show elow + offset + 9 / 2 = 6 * shift by rw [offset]; /-> ⊢ elow + (6 * shift - elow - 9 / 2) + 9 / 2 = 6 * shift -/ ring]
    --> ⊢ … ≤ reserve * (… - 6 * shift * (24 * ((vb ip) F) (symm F)) + …)
    rw [show ehigh + offset + 9 / 2 = 6 * shift + (ehigh - elow) by rw [offset]; ring] at eQ
    --> eQ : … - (6 * shift + (ehigh - elow)) * (24 * ((vb ip) F) (symm F)) + … = 24 * Zc * sumQ
    rw [r] at eR; rw [show third = kc from rfl] at low; rw [constS] at eX; push_cast
    --> low : 2 * kc * (sumL + shift ^ 2 * sumR) + sumX + (strength - reserve) * sumQ + … ≤ 0
    --> eR : 6 * ((vb (wip (dst 0 1))) (symm F)) (symm F) = 24 * (Zc * (2 * kc)) * sumR
    --> eX : … + ((strength - reserve) * (ehigh - elow) - 6 * shift * strength) * ((vb ip) F) (symm F) = Zc * sumX
    --> ⊢ 6 * (4 * (Zc * (2 * kc)) * sumL + 2 * (strength * (4 * ((vb ip) ((Lv offset) F)) (symm F)) - shift * (4 * …)) + … - … + …) + … ≤ …
    have cd : ((((range (nrows (caseof 7))).image (row 4)).filter (deg · < 5)).card : ℝ) ≤ nrows (caseof 7) :=
      Nat.cast_le.2 ((card_filter_le _ _).trans (card_image_le.trans_eq (card_range _)))
    linarith [mul_le_mul_of_nonneg_left cd (mul_nonneg Zc_pos.le (sq_nonneg tolerance)), mul_le_mul_of_nonneg_left low Zc_pos.le, congrArg ((strength - reserve) * ·) eQ, congrArg (shift ^ 2 * ·) eR]
  --> main : ∀ (f : State 4), Anti f → (prm Fin.revPerm) f = -f → Par f ground → 0 ≤ ((Ham elow strength 0) f) f
  refine energy_of_Ham (by omega) one_pos le_rfl hω (e := elow) ?_ (le_of_eq (by rw [elow, ho]; field_simp; /-> ⊢ lower * 2 = (lower - frequency * 6) * 2 + frequency * 3 * (↑4 - 1) + frequency * 3 -/ ring))
  --> ⊢ ∀ (f : State 4), Anti f → 0 ≤ ((Ham elow (√(2 / (1 * frequency))) ((1 / 1 ^ 2 - 1) / (4 * ↑4))) f) f
  rw [show √(2 / (1 * frequency)) = strength by rw [strength, ho, one_mul], one_pow, div_one, sub_self, zero_div]
  --> ⊢ ∀ (f : State 4), Anti f → 0 ≤ ((Ham elow strength 0) f) f
  refine by_parity fun p hp f ha pa => halves _ (Ham_prm Fin.revPerm _ _ _ f f) fun n hn => ?_
  --> p : Fin 3 → ℕ;  hp : ∀ (k : Fin 3), p k < 2;  f : State 4;  ha : Anti f;  pa : Par f p;  n : ℕ
  --> hn : n < 2
  --> ⊢ 0 ≤ ((Ham elow strength 0) (f + (-1) ^ n • (prm Fin.revPerm) f)) (f + (-1) ^ n • (prm Fin.revPerm) f)
  have ha' : Anti (f + (-1 : ℝ) ^ n • prm Fin.revPerm f) := fun i j a b => by
    --> i j : Fin 4;  a : i ≠ j;  b : ↑i < 4 / 2 ↔ ↑j < 4 / 2
    --> ⊢ (prm (Equiv.swap i j)) (f + (-1) ^ n • (prm Fin.revPerm) f) = -(f + (-1) ^ n • (prm Fin.revPerm) f)
    rw [map_add, map_smul, prm_mul, Equiv.swap_mul_eq_mul_swap, ← prm_mul, ha i j a b, ha _ _ (by simpa using a) (by simp; omega), map_neg]; /-> ⊢ -f + (-1) ^ n • -(prm Fin.revPerm) f = -(f + (-1) ^ n • (prm Fin.revPerm) f) -/ module
  have pa' : Par (f + (-1 : ℝ) ^ n • prm Fin.revPerm f) p := fun k => by rw [map_add, map_smul, axis_prm, pa k, map_smul]; /-> k : Fin 3  ⊢ (-1) ^ p k • f + (-1) ^ n • (-1) ^ p k • (prm Fin.revPerm) f = (-1) ^ p k • … -/ module
  have ht : prm Fin.revPerm (f + (-1 : ℝ) ^ n • prm Fin.revPerm f) = (-1 : ℝ) ^ n • (f + (-1 : ℝ) ^ n • prm Fin.revPerm f) := by
    rw [map_add, map_smul, prm_mul, show (Fin.revPerm * Fin.revPerm : S4) = 1 by decide, prm_one, smul_add, smul_smul, ← mul_pow]; /-> ⊢ (prm Fin.revPerm) f + (-1) ^ n • f = (-1) ^ n • f + (-1 * -1) ^ n • (prm Fin.revPerm) f -/ simp [add_comm]
  generalize f + (-1 : ℝ) ^ n • prm Fin.revPerm f = g at ha' pa' ht ⊢
  --> g : State 4;  ha' : Anti g;  pa' : Par g p;  ht : (prm Fin.revPerm) g = (-1) ^ n • g
  --> ⊢ 0 ≤ ((Ham elow strength 0) g) g
  have := hp 0; have := hp 1; have := hp 2
  --> this✝¹ : p 0 < 2;  this✝ : p 1 < 2;  this : p 2 < 2
  obtain ⟨s, hs⟩ : ∃ s, s = n + 2 * p 0 + 4 * p 1 + 8 * p 2 := ⟨_, rfl⟩
  have rot : ∀ a : Equiv.Perm (Fin 3), n = 1 → (∀ k, p (a.symm k) = ground k) → 0 ≤ Ham elow strength 0 g g := fun a n1 e => by
    --> a : Equiv.Perm (Fin 3);  n1 : n = 1;  e : ∀ (k : Fin 3), p ((Equiv.symm a) k) = ground k
    have c : ∀ σ, prm σ ((relab 1 a).c g) = (relab 1 a).c (prm σ g) := fun _ => rfl
    rw [← Ham_invariant (relab 1 a) 1 fun i j x => congrArg Real.sqrt (Equiv.sum_comp a fun k => (x (i, k) - x (j, k)) ^ 2)]
    --> ⊢ 0 ≤ ((Ham elow strength 0) ((relab 1 a).c g)) ((relab 1 a).c g)
    refine main _ (fun i j u v => by rw [c, ha' i j u v, map_neg]) (by simp [c, ht, n1]) fun k => ?_
    --> k : Fin 3  ⊢ (axis 4 k).c ((relab 1 a).c g) = (-1) ^ ground k • (relab 1 a).c g
    rw [← e, ← map_smul, ← pa']; ext x; simp only [Rot.c_apply]; congr 1; ext q; /-> x : Ix 4 → ℝ;  q : Ix 4  ⊢ (relab 1 a).f ((axis 4 k).f x) q = (axis 4 ((Equiv.symm a) k)).f ((relab 1 a).f x) q -/ simp [axis_apply, Equiv.symm_apply_eq]
  obtain ⟨p0, p1, p2, t, sp, cp, el, d | d | d | ⟨bo, d⟩⟩ := sec s (by omega)
  --> p0 : parity s 0 = s / 2 % 2;  p1 : parity s 1 = s / 4 % 2;  p2 : parity s 2 = s / 8
  --> t : tau s = (-1) ^ (s % 2);  sp : spring (caseof s) = 0;  cp : coupling (caseof s) ≤ strength
  --> el : elow ≤ target (caseof s);  d : s = 7
  · exact rot (.refl _) (by omega) fun k => by fin_cases k <;> simp [ground] <;> omega
  --> p0 : parity s 0 = s / 2 % 2;  p1 : parity s 1 = s / 4 % 2;  p2 : parity s 2 = s / 8
  --> t : tau s = (-1) ^ (s % 2);  sp : spring (caseof s) = 0;  cp : coupling (caseof s) ≤ strength
  --> el : elow ≤ target (caseof s);  d : s = 11
  · exact rot (Equiv.swap 1 2) (by omega) fun k => by fin_cases k <;> simp [ground, Equiv.swap_apply_def] <;> omega
  --> p0 : parity s 0 = s / 2 % 2;  p1 : parity s 1 = s / 4 % 2;  p2 : parity s 2 = s / 8
  --> t : tau s = (-1) ^ (s % 2);  sp : spring (caseof s) = 0;  cp : coupling (caseof s) ≤ strength
  --> el : elow ≤ target (caseof s);  d : s = 13
  · exact rot (Equiv.swap 0 2) (by omega) fun k => by fin_cases k <;> simp [ground, Equiv.swap_apply_def] <;> omega
  --> p0 : parity s 0 = s / 2 % 2;  p1 : parity s 1 = s / 4 % 2;  p2 : parity s 2 = s / 8
  --> t : tau s = (-1) ^ (s % 2);  sp : spring (caseof s) = 0;  cp : coupling (caseof s) ≤ strength
  --> el : elow ≤ target (caseof s);  bo : bonus s = 0;  d : nrows (caseof s) ≤ dropped s
  refine (sector facts hN (s := s) (by omega) bo g ha' ?_ (fun _ => by rw [t, ht, show s % 2 = n by omega]) (by omega)).trans
    (Ham_mono (t := 0) cp le_rfl (by simp [sp]) (by simpa) g)
  --> ⊢ Par g fun k => parity s ↑k
  convert pa' using 1; ext k; /-> k : Fin 3  ⊢ parity s ↑k = p k -/ fin_cases k <;> simp <;> omega

end HP
end

theorem main : Facts → Claim (6.34882960849530719) ∧ ¬Claim (6.34882960849586760) :=
  fun facts => HP.fine facts rfl (by norm_num [frequency]) (by norm_num [frequency, Numerics.omega])
```
